# HeNH⁺: Rydberg level: bounds proved in Lean

## Problem

I want rigorous lower and upper bounds on the binding energy, in hartree, of a Rydberg level of the cluster HeNH⁺. It is the ground-state energy with one electron fewer, minus the 100th lowest level among states with total spin 1/2. Levels are counted with their spatial degeneracy, and each spin multiplet counts once. The Hamiltonian is the nonrelativistic Coulomb one, with fixed point nuclei, and the energy includes their repulsion. The Lean file below gives their positions in bohr.

## Result

The exact value is between -0.140082 and 0.928867.

## The claim in Lean 4

```lean
import Mathlib

open MeasureTheory

abbrev Space := EuclideanSpace ℝ (Fin 3)

/-- `N` quantum particles: their masses, their potential energy, and a condition on their wave function. -/
structure Particles (N : ℕ) where
  mass : Fin N → ℝ
  potential : (Fin N → Space) → ℝ
  Allowed : ((Fin N → Space) → ℝ) → Prop

def Particles.IsState {N : ℕ} (S : Particles N) (ψ : (Fin N → Space) → ℝ) : Prop :=
  ContDiff ℝ (⊤ : ℕ∞) ψ ∧ HasCompactSupport ψ ∧ S.Allowed ψ ∧ ∫ x, ψ x ^ 2 = 1

noncomputable def kinetic {N : ℕ} (mass : Fin N → ℝ) (ψ : (Fin N → Space) → ℝ)
    (x : Fin N → Space) : ℝ :=
  ∑ i, ∑ k, fderiv ℝ ψ x (Pi.single i (EuclideanSpace.single k 1)) ^ 2 / (2 * mass i)

noncomputable def Particles.energy {N : ℕ} (S : Particles N) (ψ : (Fin N → Space) → ℝ) : ℝ :=
  ∫ x, (kinetic S.mass ψ x + S.potential x * ψ x ^ 2)

noncomputable def Particles.groundEnergy {N : ℕ} (S : Particles N) : ℝ :=
  sInf (S.energy '' {ψ | S.IsState ψ})

/-- The Pauli principle for electrons, of which the first `up` have spin up and the rest spin down. -/
def Pauli {N : ℕ} (up : ℕ) (ψ : (Fin N → Space) → ℝ) : Prop :=
  ∀ i j : Fin N, i ≠ j → (i.val < up ↔ j.val < up) → ∀ x, ψ (x ∘ Equiv.swap i j) = -ψ x

/-- The Coulomb energy of electrons at `x`, among nuclei given as (charge, position). -/
noncomputable def coulomb {N : ℕ} (nuclei : List (ℝ × Space)) (x : Fin N → Space) : ℝ :=
  ∑ i, ((∑ j ∈ Finset.Iio i, 1 / ‖x i - x j‖) - (nuclei.map fun n => n.1 / ‖x i - n.2‖).sum)

/-- The Coulomb repulsion of the nuclei, with each pair counted once. -/
noncomputable def nuclearRepulsion : List (ℝ × Space) → ℝ
  | [] => 0
  | n :: rest => (rest.map fun m => n.1 * m.1 / ‖n.2 - m.2‖).sum + nuclearRepulsion rest

/-- `N` electrons, `up` of them with spin up, among fixed nuclei. -/
noncomputable def molecule (N up : ℕ) (nuclei : List (ℝ × Space)) : Particles N where
  mass _ := 1
  potential x := coulomb nuclei x + nuclearRepulsion nuclei
  Allowed := Pauli up

/-- The same particles, with a further condition on their wave function. -/
def Particles.restrict {N : ℕ} (S : Particles N) (P : ((Fin N → Space) → ℝ) → Prop) : Particles N :=
  { S with Allowed := fun ψ => S.Allowed ψ ∧ P ψ }

/-- The same particles, with `V` added to their potential energy. -/
def Particles.perturb {N : ℕ} (S : Particles N) (V : (Fin N → Space) → ℝ) : Particles N :=
  { S with potential := fun x => S.potential x + V x }

/-- The energy levels, by the min-max principle. They are counted from 0, with multiplicity. -/
noncomputable def Particles.level {N : ℕ} (S : Particles N) (k : ℕ) : ℝ :=
  sInf {E | ∃ ψ : Fin (k + 1) → (Fin N → Space) → ℝ, ∀ c : Fin (k + 1) → ℝ, ∑ a, c a ^ 2 = 1 →
    S.IsState (∑ a, c a • ψ a) ∧ S.energy (∑ a, c a • ψ a) ≤ E}

noncomputable def mean {N : ℕ} (f ψ : (Fin N → Space) → ℝ) : ℝ :=
  ∫ x, f x * ψ x ^ 2

/-- The value of `A` in the ground state, or its least value if there are several: the lower limit of
`A ψ` as the energy of `ψ` tends to the lowest. -/
noncomputable def Particles.groundValue {N : ℕ} (S : Particles N) (A : ((Fin N → Space) → ℝ) → ℝ) : ℝ :=
  sSup {a | ∃ ε > 0, ∀ ψ, S.IsState ψ → S.energy ψ ≤ S.groundEnergy + ε → a ≤ A ψ}

/-- Fock's condition that the spin can't be raised. With `Pauli up`, it makes the total spin exactly `up - N / 2`. -/
def PureSpin {N : ℕ} (up : ℕ) (ψ : (Fin N → Space) → ℝ) : Prop :=
  ∀ j : Fin N, up ≤ j.val → ∀ x, ψ x = ∑ i : Fin N with i.val < up, ψ (x ∘ Equiv.swap i j)

noncomputable def nuclei : List (ℝ × Space) :=
  [(7, !₂[-0.536, -0.272, 0]), (1, !₂[-0.794, 1.746, 0]), (2, !₂[2.274, 0.08, 0])]

noncomputable def states : Particles 9 :=
  (molecule 9 5 nuclei).restrict fun ψ =>
    PureSpin 5 ψ

noncomputable def quantity : ℝ :=
  (molecule 8 4 nuclei).groundEnergy - states.level 99

def Claim (bound : ℝ) : Prop :=
  bound ≤ quantity
```

## Numerical facts

These assertions were checked in ball arithmetic. The proof assumes them, as the proposition `Facts` about exact real numbers, with their definitions in the namespace `Numerics`. A body of `...` stands for an array in the certificate.

```python
# Left out here: 112 repetitive lines, which define qm_gauss_derivative, qm_gauss_coefficient, qm_boys_down, qm_hermite_coulomb, qm_expansion, qm_product, qm_overlap, qm_slopes, qm_triple, qm_cell, qm_below_gaussian, qm_below_shell and more.

def dlt(a: Nat, b: Nat) -> Real:
    return real(1) if a == b else real(0)

thePi = pi

def ovl(p: Real) -> Real:
    t = thePi / p
    return t * sqrt(t)

def ovl2(a: Real, b: Real, r: Real) -> Real:
    return exp(-(a * b / (a + b)) * r) * ovl(a + b)

def kin2(a: Real, b: Real, r: Real) -> Real:
    return a * b / (a + b) * (3 - 2 * (a * b / (a + b)) * r) * ovl2(a, b, r)

def nsoft(m: Real, r: Real) -> Real:
    return 2 * sqrt(m) / sqrt(pi) * boys(0, m * r) if r < 0.00000000001234 else erf(sqrt(m) * sqrt(r)) / sqrt(r)

def cou2(a: Real, b: Real, r: Real) -> Real:
    return ovl(a) * ovl(b) * nsoft(a * b / (a + b), r)

def tri(a: Nat, b: Nat) -> Nat:
    return max(a, b) * (max(a, b) + 1) // 2 + min(a, b)

@table(6000)
def tri1(m: Nat) -> Nat:
    return 0 if m == 0 else tri1(m - 1) + 1 if (tri1(m - 1) + 1) * (tri1(m - 1) + 1 + 1) // 2 <= m else tri1(m - 1)

@table(6000)
def tri2(m: Nat) -> Nat:
    return m - tri1(m) * (tri1(m) + 1) // 2

# Sums of Gaussians: 0 is U, 1 is above 1/U, 2 is W, 3 is above 1/W.
def gsN(l: Nat) -> Nat: ...
def gsC(l: Nat, j: Nat) -> Real: ...
def gsEd(l: Nat, j: Nat) -> Real: ...
@table(4, 64)
def gsE(l: Nat, j: Nat) -> Real:
    return abs(gsEd(l, j))
def prm(k: Nat) -> Real: ...
cShift = prm(0)
epsH = prm(1)
delH = prm(2)
kapB = prm(3)
etaB = prm(4)
def kerN() -> Nat: ...
def kerC(j: Nat) -> Real: ...
def kerT(j: Nat) -> Real: ...
def refQ(i: Nat) -> Real: ...
def refS(i: Nat) -> Real: ...
def kerW(j: Nat, s: Real, t: Real) -> Real:
    return (kerT(j) + abs(s)) + (kerT(j) + abs(t))
def kerF(s: Real, t: Real, r: Real) -> Real:
    return sum(kerC(j) / sqrt(kerW(j, s, t)) ** 3 * exp(-(1 / kerW(j, s, t)) * r) for j in range(kerN()))
def nucZ(a: Nat) -> Real:
    return real(7) if a == 0 else real(1) if a == 1 else real(2)
def nucX(a: Nat, k: Nat) -> Real:
    return (-0.536 if a == 0 else -0.794 if a == 1 else 2.274) if k == 0 else (-0.272 if a == 0 else 1.746 if a == 1 else 0.08) if k == 1 else real(0)
eNuc = sum(nucZ(a) * nucZ(b) / sqrt(sum((nucX(a, k) - nucX(b, k)) ** 2 for k in range(3))) for a in range(3) for b in range(a))
eRef = sum(nucZ(a) / 10 * refQ(i) * kerF(refS(i), refS(j), dsq(nucX(a, 0) - nucX(b, 0), nucX(a, 1) - nucX(b, 1), nucX(a, 2) - nucX(b, 2))) * (nucZ(b) / 10 * refQ(j)) for a in range(3) for i in range(2) for b in range(3) for j in range(2))
def eZero(n: Nat) -> Real:
    return eNuc - eRef / 2 - n * (kerF(0, 0, 0) / 2 + delH) - n * (real(n) - 1) / 2 * cShift
def mesh(i: Nat) -> Real: ...
def meshN() -> Nat: ...
assert 0 < epsH and 0 < kapB and 0 < etaB and 0 < 1 - 8 * epsH - kapB
assert all(0 <= kerC(j) and 0 < kerT(j) for j in range(kerN()))
assert 0 < meshN() and mesh(0) == 0 and mesh(meshN()) == 0
def belowG(c: Real, a: Real, r: Real, R: Real, k: Nat) -> Real:
    return (c if k == 0 else real(0)) if a == 0 else qm_below_gaussian(c, a, 9, r, R, k)
def belowGs(l: Nat, c: Real, e: Real, r: Real, R: Real, k: Nat) -> Real:
    return sum(belowG(c * gsC(l, j), e + gsE(l, j), r, R, k) for j in range(gsN(l)))
def belowK(c: Real, t: Real, r: Real, R: Real, k: Nat) -> Real:
    return sum(qm_below_gaussian(c * (kerC(j) / sqrt(kerW(j, 0, t)) ** 3), 1 / kerW(j, 0, t), 9, r, R, k) for j in range(kerN()))
def belowP(w: Nat, r: Real, R: Real, k: Nat) -> Real:
    return (qm_below_poles(epsH, -10, 9, r, R, k) + belowGs(0, 1, 0, r, R, k) + sum(belowK(refQ(i), refS(i), r, R, k) for i in range(2)) if w == 0
        else qm_below_poles(0, 1, 9, r, R, k) + belowGs(2, -1, 0, r, R, k) + belowK(-1, 0, r, R, k) if w == 1
        else belowGs(0, 1, 0, r, R, k) if w == 2
        else belowGs(2, 1, 0, r, R, k) if w == 3
        else sum(belowGs(0, gsC(1, j), gsE(1, j), r, R, k) for j in range(gsN(1))) if w == 4
        else sum(belowGs(2, gsC(3, j), gsE(3, j), r, R, k) for j in range(gsN(3))))
def belowB(w: Nat) -> Real:
    return -cShift if w == 1 else real(0) if w < 4 else real(1)
assert all(belowB(w) <= belowP(w, mesh(i), mesh(i + 1), 0) + sum(min(0, belowP(w, mesh(i), mesh(i + 1), k + 1)) for k in range(9)) for w in range(6) for i in range(meshN()))

def ricL() -> Nat: ...
def ricN() -> Nat: ...
def ricR(i: Nat) -> Real: ...
def ricG(l: Nat, i: Nat) -> Real: ...
def ricF(l: Nat, i: Nat) -> Nat: ...
@table(ricN())
def ricV(i: Nat) -> Real:
    return (delH - (1 + etaB) * sum(max(gsC(0, j) * exp(-gsE(0, j) * ricR(i) ** 2), gsC(0, j) * exp(-gsE(0, j) * ricR(i + 1) ** 2)) for j in range(gsN(0)))) / kapB
def ricC(a: Real, b: Real, g: Real, h: Real) -> Real:
    return max(g + g * g, h + h * h) + max(a * ((h - g) / (b - a)), b * ((h - g) / (b - a)))
assert ricR(0) == 0 and all(0 <= ricR(i) and ricR(i) < ricR(i + 1) and ricF(ricL(), i) == 0 for i in range(ricN())) and 0 <= ricR(ricN())
assert all(0 <= ricG(l, ricN()) and all(ricC(ricR(i), ricR(i + 1), ricG(l, i) if ricF(l, i) == 0 else real(300), ricG(l, i + 1)) <= real(l) * (real(l) + 1) + 2 * min(ricR(i) ** 2 * ricV(i), ricR(i + 1) ** 2 * ricV(i)) for i in range(ricN())) for l in range(ricL() + 1))
assert (1 + etaB) * sum(max(gsC(0, j) * exp(-gsE(0, j) * ricR(ricN()) ** 2), 0) for j in range(gsN(0))) <= delH
ricCount = sum((2 * l + 1) * sum(0 if ricF(l, i) == 0 else 1 for i in range(ricN())) for l in range(ricL()))

def obN(b: Nat) -> Nat: ...
def obP(b: Nat) -> Nat: ...
def obM(b: Nat) -> Nat: ...
def obB(b: Nat, i: Nat, k: Nat) -> Real: ...
def obU(a: Nat, b: Nat, i: Nat, m: Nat) -> Real: ...
def obY(a: Nat, b: Nat, i: Nat, m: Nat) -> Real: ...
def obC(b: Nat, i: Nat, m: Nat) -> Real: ...
def obL(b: Nat, i: Nat, m: Nat) -> Real: ...
def obH(b: Nat, m: Nat, n: Nat) -> Real: ...
def potK(l: Nat, c: Nat, a: Real, x: Real, y: Real, z: Real, b: Real, u: Real, v: Real, w: Real) -> Real:
    p = a + b
    r = dsq((a * x + b * u) / p - nucX(c, 0), (a * y + b * v) / p - nucX(c, 1), (a * z + b * w) / p - 0)
    return exp(-(a * b / p) * dsq(x - u, y - v, z - w)) * sum(gsC(l, j) * ovl2(p, gsE(l, j), r) for j in range(gsN(l)))
def obK(t: Nat, a: Real, x: Real, y: Real, z: Real, b: Real, u: Real, v: Real, w: Real) -> Real:
    r = dsq(x - u, y - v, z - w)
    return potK(t // 3, t % 3, a, x, y, z, b, u, v, w) if t < 6 else ovl2(a, b, r) if t == 6 else kin2(a, b, r) if t == 7 else cou2(a, b, r) / (2 * pi)
def obK2(t: Nat, b: Nat, m: Nat, n: Nat, w: Real) -> Real:
    return obK(t, obB(b, m, 0), obB(b, m, 1), obB(b, m, 2), obB(b, m, 3), obB(b, n, 0), obB(b, n, 1), obB(b, n, 2), w)
@table(9, 2, obN(0), obN(0))
def obMat0(t: Nat, b: Nat, m: Nat, n: Nat) -> Real:
    return (2 * (1 + sgn(b)) * obK2(t, b, m, n, obB(b, n, 3)) if obB(b, m, 3) == 0 or obB(b, n, 3) == 0 else 2 * (obK2(t, b, m, n, obB(b, n, 3)) + sgn(b) * obK2(t, b, m, n, -obB(b, n, 3)))) if m < obN(b) and n <= m else real(0)
@table(9, 2, obN(0), obN(0))
def obMat(t: Nat, b: Nat, m: Nat, n: Nat) -> Real:
    return obMat0(t, b, max(m, n), min(m, n))
def obUm(b: Nat, i: Nat, m: Nat) -> Real:
    return sum(nucZ(a) / 10 * obU(a, b, i, m) for a in range(3))
@table(8, 2, obM(0), obN(0))
def obD(d: Nat, b: Nat, i: Nat, m: Nat) -> Real:
    return obU(d, b, i, m) if d < 3 else obY(d - 3, b, i, m) if d < 6 else obUm(b, i, m) if d == 6 else (obL(b, i, m) if m < obP(b) else real(0)) - delH * obUm(b, i, m) - sum(nucZ(a) / 10 * obY(a, b, i, m) for a in range(3))
def obSand0(t: Nat, e: Nat, b: Nat, j: Nat, m: Nat) -> Real:
    return sum(obMat(t, b, m, n) * obD(e, b, j, n) for n in range(obN(b)))
@table(9, 8, 2, obM(0), obN(0))
def obMD(t: Nat, e: Nat, b: Nat, j: Nat, m: Nat) -> Real:
    return obSand0(t, e, b, j, m) if j < obM(b) and m < obN(b) and (t < 6 and e == t or t == 6 and e < 3 or t == 7 and e < 3 or t == 8 and e == 7 or t == 6 and e == 6 or t == 7 and e == 6) else real(0)
def obSand(t: Nat, d: Nat, e: Nat, b: Nat, i: Nat, j: Nat) -> Real:
    return sum(obD(d, b, i, m) * obMD(t, e, b, j, m) for m in range(obN(b)))
@table(2, obM(0), obP(0))
def obHC(b: Nat, j: Nat, m: Nat) -> Real:
    return sum(obH(b, m, n) * obC(b, j, n) for n in range(obP(b)))
etaT = 1 - 8 * epsH - kapB
def obZ(b: Nat, i: Nat, j: Nat) -> Real:
    return (1 / etaT * (2 * kapB * obSand(6, 7, 6, b, i, j) - obSand(8, 7, 7, b, i, j) - kapB ** 2 * obSand(7, 6, 6, b, i, j))
        - sum(nucZ(a) / 10 * (1 / etaB * ((1 + etaB) * (obSand(a, a, a, b, i, j) + 2 * obSand(6, a + 3, a, b, i, j)) + obSand(a + 3, a + 3, a + 3, b, i, j))
            + kapB * obSand(7, a, a, b, i, j) + delH * obSand(6, a, a, b, i, j)) for a in range(3))
        + 2 * sum(obL(b, i, m) * obC(b, j, m) for m in range(obP(b))) - sum(obC(b, i, m) * obHC(b, j, m) for m in range(obP(b))))
assert all(obP(b) <= obN(b) and all(0 < obB(b, m, 0) for m in range(obN(b))) for b in range(2))
assert 3 * ricCount + (obP(0) + obP(1)) <= obM(0) + obM(1)
assert all(psd(obM(b), lambda i, j: obZ(b, i, j) - (0.0000000001 if i == j else real(0))) for b in range(2))

def acF0(t: Nat) -> Real: ...
def acK(t: Nat, x: Nat) -> Real: ...
def acGd(t: Nat, x: Nat, y: Nat) -> Real: ...
def acEps(t: Nat, g: Nat) -> Real: ...
def acVd(g: Nat, j: Nat, i: Nat, k: Nat) -> Real: ...
def acNd(g: Nat, j: Nat) -> Nat: ...
def acGr(r: Nat) -> Nat: ...
def acSz(a: Nat) -> Nat: ...
def acEl(a: Nat, i: Nat) -> Nat: ...
def acPos(S: Nat) -> Nat: ...
def acRn() -> Nat: ...
def acRm() -> Nat: ...
def acRd(r: Nat, p: Nat) -> Real: ...
def acR(r: Nat, p: Nat) -> Real:
    return real(0) if p < 7 else acRd(r, p)
def acRR(p: Nat, q: Nat) -> Real:
    return sum(acR(r, p) * acR(r, q) for r in range(acRn()))
def acG(t: Nat, x: Nat, y: Nat) -> Real:
    return acGd(t, max(x, y), min(x, y))
def acPop(k: Nat, S: Nat) -> Nat:
    return 0 if k == 0 else acPop(k - 1, S // 2) + S % 2
@table(8, 7, 128, 128)
def acAm(k: Nat, p: Nat, S: Nat, T: Nat) -> Real:
    return real(0) if k == 0 else (dlt(S // 2, T // 2) if S % 2 == 0 and T % 2 == 1 else real(0)) if p == k - 1 else (sgn(S % 2) * acAm(k - 1, p, S // 2, T // 2) if S % 2 == T % 2 else real(0))
@table(128, 128, 49)
def acE(S: Nat, T: Nat, x: Nat) -> Real:
    return sum(acAm(7, x // 7, U, S) * acAm(7, x % 7, U, T) for U in range(128))
@table(2, 128, 128, 49)
def acB(t: Nat, S: Nat, T: Nat, y: Nat) -> Real:
    return sum(acG(t, x, y) * acE(S, T, x) for x in range(49))
@table(2, 128, 128)
def acA(t: Nat, S: Nat, T: Nat) -> Real:
    return sum(acK(t, y) * acE(S, T, y) + sum(acB(t, S, U, y) * acE(U, T, y) for U in range(128)) for y in range(49))
def acF(t: Nat, S: Nat, T: Nat, U: Nat, V: Nat) -> Real:
    return acF0(t) * dlt(S, U) * dlt(T, V) + acA(t, S, U) * dlt(T, V) + dlt(S, U) * acA(t, T, V) + 2 * sum(acB(t, S, U, y) * acE(T, V, y) for y in range(49))
@table(128, 128)
def acNz(T: Nat, V: Nat) -> Nat:
    return sum(0 if acE(T, V, y) == 0 else 1 for y in range(49))
def acFf(t: Nat, S: Nat, T: Nat, U: Nat, V: Nat) -> Real:
    return real(0) if acNz(T, V) == 0 and not S == U and not T == V else acF(t, S, T, U, V)
def acSp(S: Nat, T: Nat, U: Nat, V: Nat) -> Real:
    return sum(dlt(S, U) * acE(T, V, 7 * p + p) - sum(acE(S, U, 7 * p + q) * acE(T, V, 7 * q + p) for q in range(7)) for p in range(7))
def acJ(a: Nat, b: Nat) -> Nat:
    return 1 if a == 4 else 2 if b == 3 else 0
def acN(t: Nat, g: Nat, a: Nat, b: Nat) -> Nat:
    return acNd(g, acJ(a, b)) if t == 0 and 8 <= a + b else 0
def acBl(t: Nat, a: Nat, b: Nat, i: Nat, j: Nat) -> Real:
    return acFf(t, acEl(a, i // acSz(b)), acEl(b, i % acSz(b)), acEl(a, j // acSz(b)), acEl(b, j % acSz(b)))
def acSl(a: Nat, b: Nat, i: Nat, j: Nat) -> Real:
    return acSp(acEl(a, i // acSz(b)), acEl(b, i % acSz(b)), acEl(a, j // acSz(b)), acEl(b, j % acSz(b))) if a + b == 9 else real(0)
def acUp(S: Nat, T: Nat, U: Nat, V: Nat) -> Real:
    return sum(acAm(7, p, U, S) * acAm(7, p, T, V) for p in range(7))
@table(acSz(4) * acSz(4), acSz(5) * acSz(3))
def acUb(j: Nat, i: Nat) -> Real:
    return acUp(acEl(5, i // acSz(3)), acEl(3, i % acSz(3)), acEl(4, j // acSz(4)), acEl(4, j % acSz(4)))
@table(3, 3, 1225, 45)
def acV(g: Nat, j: Nat, i: Nat, k: Nat) -> Real:
    return sum(acVd(g, 2, l, k) * acUb(i, l) for l in range(acSz(5) * acSz(3))) if j == 1 and k < acNd(g, 2) else acVd(g, j, i, k)
assert all(acPos(S) < acSz(acPop(7, S)) and acEl(acPop(7, S), acPos(S)) == S and acPop(7, S) < 8 for S in range(128))
assert all(acEl(a, i) < 128 and acPop(7, acEl(a, i)) == a and acPos(acEl(a, i)) == i for a in range(8) for i in range(acSz(a)))
assert acNd(0, 0) + sum(acNd(acGr(r), 1) for r in range(acRn())) <= 99 and all(0 <= acEps(t, 0) for t in range(2)) and all(acGr(r) < 3 and acNd(acGr(r), 2) <= acNd(acGr(r), 1) and all(acEps(t, acGr(r)) <= acEps(t, 0) for t in range(2)) for r in range(acRn()))
assert all(all(psd(acSz(a) * acSz(b), lambda i, j: acBl(t, a, b, i, j) - acEps(t, g) * (9 - real(t) - a - b) * dlt(i, j) + 1000000 * (acSl(a, b, i, j) + sum(acV(g, acJ(a, b), i, k) * acV(g, acJ(a, b), j, k) for k in range(acN(t, g, a, b))))) for g in range(3 if t == 0 and a + b == 8 else 1)) and (not (t == 0 and a + b == 8) or psd(acSz(a) * acSz(b), lambda i, j: acBl(t, a, b, i, j))) for t in range(2) for a in range(6 + t) for b in range(5 - 2 * t))
assert psd(acRm(), lambda p, q: dlt(p, q) - acRR(p, q))

def pmAdd(b: Nat, x: Real, y: Real) -> Real:
    return x + y if b == 0 else x - y
def wKer(g: Real, a: Real, b: Real, r: Real) -> Real:
    m = a * b / (a + b)
    return ovl(a + b) * sum(gsC(3, j) * ovl2(m, gsE(3, j) + g, r) for j in range(gsN(3)))
@table(64)
def wInv(j: Nat) -> Real:
    return gsE(3, j) / thePi
def pbKer(a: Real, b: Real, r: Real) -> Real:
    m = a * b / (a + b)
    x = -(m * r)
    def term(j: Nat) -> Real:
        t = thePi / (m + gsE(3, j))
        return exp(x * wInv(j) * t) * (t * sqrt(t))
    return ovl(a + b) * sum(gsC(3, j) * term(j) for j in range(gsN(3)))
def ubKer(a: Real, b: Real, r: Real) -> Real:
    return cou2(a, b, r)

def pbB(m: Nat, k: Nat) -> Real: ...
def pbN(b: Nat) -> Nat: ...
def pbPd(p: Nat) -> Nat: ...
def pbIdx(p: Nat) -> Nat: ...
def pbC(b: Nat, i: Nat, m: Nat) -> Real: ...
pbN0 = pbN(0)
pbM = pbN0 + pbN(1)
pbT = pbM * (pbM + 1) // 2
def pbPar(p: Nat) -> Nat:
    return pbPd(p) % 2
def pbAp(a: Nat) -> Nat:
    return 0 if a < pbN0 else 1
def pbAi(a: Nat) -> Nat:
    return a if a < pbN0 else a - pbN0
@table(pbM, 4)
def pbG(m: Nat, k: Nat) -> Real:
    return pbB(m, k) if m < pbN0 else -pbB(m - pbN0, k) if k == 3 else pbB(m - pbN0, k)
@table(pbN0)
def pbRef(m: Nat) -> Nat:
    return m if pbB(m, 3) == 0 else m + pbN0
def pbDis(m: Nat, n: Nat) -> Real:
    return dsq(pbG(m, 1) - pbG(n, 1), pbG(m, 2) - pbG(n, 2), pbG(m, 3) - pbG(n, 3))
@table(pbT)
def pbE(m: Nat) -> Real:
    return pbG(tri1(m), 0) + pbG(tri2(m), 0)
@table(pbT)
def pbK(m: Nat) -> Real:
    return exp(-(pbG(tri1(m), 0) * pbG(tri2(m), 0) / pbE(m)) * pbDis(tri1(m), tri2(m)))
@table(pbT, 4)
def pbX(m: Nat, k: Nat) -> Real:
    return (pbG(tri1(m), 0) * pbG(tri1(m), k) + pbG(tri2(m), 0) * pbG(tri2(m), k)) / pbE(m)
def pbS0(m: Nat) -> Real:
    return pbK(m) * ovl(pbE(m))
def pbS1(a: Nat, b: Nat) -> Real:
    return pbS0(tri(pbAi(a), pbAi(b))) + sgn(pbAp(b)) * pbS0(tri(pbAi(a), pbRef(pbAi(b)))) + sgn(pbAp(a)) * (pbS0(tri(pbRef(pbAi(a)), pbAi(b))) + sgn(pbAp(b)) * pbS0(tri(pbRef(pbAi(a)), pbRef(pbAi(b)))))
@table(2, pbN0, pbN0)
def pbS(b: Nat, m: Nat, n: Nat) -> Real:
    return pbS1(b * pbN0 + m, b * pbN0 + n) if m < pbN(b) and n < pbN(b) else real(0)
@table(2, pbN0, pbN0)
def pbSC(b: Nat, i: Nat, p: Nat) -> Real:
    return sum(pbS(b, p, q) * pbC(b, i, q) for q in range(pbN(b)))
@table(2, pbN0, pbN0)
def pbW(b: Nat, i: Nat, j: Nat) -> Real:
    return sum(pbC(b, j, p) * pbSC(b, i, p) for p in range(pbN(b))) - sum(pbW(b, k, j) * pbW(b, k, i) / pbW(b, k, k) for k in range(i))
@table(2, pbN0, pbN0)
def pbU(b: Nat, i: Nat, p: Nat) -> Real:
    return (pbC(b, i, p) - sum(pbW(b, k, i) / sqrt(pbW(b, k, k)) * pbU(b, k, p) for k in range(i))) / sqrt(pbW(b, i, i))
assert pbN(1) <= pbN0 and all(0 < pbB(m, 0) and pbRef(m) < pbM for m in range(pbN0))
assert all(0 < pbW(b, i, i) for b in range(2) for i in range(pbN(b)))
assert all(pbIdx(p) < pbN(pbPar(p)) and all(p == q or not pbPar(p) == pbPar(q) or not pbIdx(p) == pbIdx(q) for q in range(pbM)) for p in range(pbM))
@table(pbM, pbN0)
def pbO(p: Nat, k: Nat) -> Real:
    return pbU(pbPar(p), pbIdx(p), k)
def pbRf(m: Nat) -> Nat:
    return pbRef(m) if m < pbN0 else m - pbN0
@table(pbT)
def pbMm(m: Nat) -> Nat:
    return tri(pbRf(tri1(m)), pbRf(tri2(m)))
assert all(pbRf(m) < pbM and pbG(pbRf(m), 3) == -pbG(m, 3) and all(pbG(pbRf(m), k) == pbG(m, k) for k in range(3)) for m in range(pbM)) and all(pbMm(pbMm(m)) == m for m in range(pbT))
@table(pbT, pbT)
def pbI0(m: Nat, n: Nat) -> Real:
    return pbK(m) * pbK(n) * pbKer(pbE(m), pbE(n), dsq(pbX(m, 1) - pbX(n, 1), pbX(m, 2) - pbX(n, 2), pbX(m, 3) - pbX(n, 3))) if n <= m and m + n <= pbMm(m) + pbMm(n) else real(0)
def pbI1(m: Nat, n: Nat) -> Real:
    return pbI0(max(m, n), min(m, n)) if m + n <= pbMm(m) + pbMm(n) else pbI0(max(pbMm(m), pbMm(n)), min(pbMm(m), pbMm(n)))
def pbI2(m: Nat, a: Nat, b: Nat) -> Real:
    return pmAdd(pbAp(a), pmAdd(pbAp(b), pbI1(m, tri(pbAi(a), pbAi(b))), pbI1(m, tri(pbAi(a), pbRef(pbAi(b))))), pmAdd(pbAp(b), pbI1(m, tri(pbRef(pbAi(a)), pbAi(b))), pbI1(m, tri(pbRef(pbAi(a)), pbRef(pbAi(b))))))
def pbI3(a: Nat, b: Nat, c: Nat, d: Nat) -> Real:
    return pmAdd(pbAp(a), pmAdd(pbAp(b), pbI2(tri(pbAi(a), pbAi(b)), c, d), pbI2(tri(pbAi(a), pbRef(pbAi(b))), c, d)), pmAdd(pbAp(b), pbI2(tri(pbRef(pbAi(a)), pbAi(b)), c, d), pbI2(tri(pbRef(pbAi(a)), pbRef(pbAi(b))), c, d)))
@table(pbT, pbT)
def pbQ0(m: Nat, n: Nat) -> Real:
    return pbI3(tri1(m), tri2(m), tri1(n), tri2(n)) if (pbAp(tri1(m)) + pbAp(tri2(m)) + (pbAp(tri1(n)) + pbAp(tri2(n)))) % 2 == 0 else real(0)
@table(pbT, pbM, pbM)
def pbQ1(m: Nat, s: Nat, c: Nat) -> Real:
    lo = pbPar(s) * pbN0
    return sum(pbO(s, k) * pbQ0(m, tri(c, lo + k)) for k in range(pbN(pbPar(s)))) if (pbAp(tri1(m)) + pbAp(tri2(m)) + (pbAp(c) + pbPar(s))) % 2 == 0 else real(0)
@table(pbT, pbT)
def pbQ2(n: Nat, m: Nat) -> Real:
    r = tri1(n)
    s = tri2(n)
    lo = pbPar(r) * pbN0
    return sum(pbO(r, k) * pbQ1(m, s, lo + k) for k in range(pbN(pbPar(r)))) if (pbAp(tri1(m)) + pbAp(tri2(m)) + (pbPar(r) + pbPar(s))) % 2 == 0 else real(0)
@table(pbT, pbM, pbM)
def pbQ3(n: Nat, q: Nat, a: Nat) -> Real:
    lo = pbPar(q) * pbN0
    return sum(pbO(q, k) * pbQ2(n, tri(a, lo + k)) for k in range(pbN(pbPar(q)))) if q <= tri1(n) and (pbAp(a) + pbPar(q) + (pbPar(tri1(n)) + pbPar(tri2(n)))) % 2 == 0 else real(0)
@table(pbT, pbT)
def pbQ4(n: Nat, m: Nat) -> Real:
    p = tri1(m)
    q = tri2(m)
    lo = pbPar(p) * pbN0
    return sum(pbO(p, k) * pbQ3(n, q, lo + k) for k in range(pbN(pbPar(p)))) if p <= tri1(n) and (pbPar(p) + pbPar(q) + (pbPar(tri1(n)) + pbPar(tri2(n)))) % 2 == 0 else real(0)
def pbEri(p: Nat, q: Nat, r: Nat, s: Nat) -> Real:
    return pbQ4(tri(r, s), tri(p, q)) if max(p, q) <= max(r, s) else pbQ4(tri(p, q), tri(r, s))
@table(pbM, pbM)
def pbUf(p: Nat, m: Nat) -> Real:
    return sum(pbO(p, k) * (dlt(pbAi(pbPar(p) * pbN0 + k), m) + sgn(pbAp(pbPar(p) * pbN0 + k)) * dlt(pbRef(pbAi(pbPar(p) * pbN0 + k)), m)) for k in range(pbN(pbPar(p))))

def zD0(g: Nat, p: Nat, q: Nat, k: Nat) -> Nat: ...
def zD1(g: Nat, p: Nat, q: Nat, k: Nat) -> Nat: ...
def zS(g: Nat, p: Nat, q: Nat) -> Real: ...
def zR(g: Nat, b: Nat) -> Nat: ...
def zRmax() -> Nat: ...
def zX0(t: Nat, k: Nat) -> Real: ...
def zX2d(t: Nat, p: Nat, k: Nat) -> Real: ...
def zX3(t: Nat) -> Real: ...
def gemR(p: Nat) -> Real: ...
def zH(p: Nat, q: Nat) -> Real: ...
@table(pbM, pbM)
def zP(p: Nat, q: Nat) -> Nat:
    return (pbPar(p) + pbPar(q)) % 2
@table(6, pbM, pbM, zRmax())
def zD(g: Nat, p: Nat, q: Nat, k: Nat) -> Nat:
    return zD0(g, p, q, k) + 256 * zD1(g, p, q, k)
@table(6, pbM, pbM)
def zSum(g: Nat, p: Nat, q: Nat) -> Nat:
    return sum(zD(g, p, q, k) for k in range(zR(g, zP(p, q))))
@table(6, pbM, pbM, pbM, pbM)
def zDot(g: Nat, p: Nat, q: Nat, r: Nat, s: Nat) -> Nat:
    return sum(zD(g, p, q, k) * zD(g, r, s, k) for k in range(zR(g, zP(p, q)))) if r <= p and zP(p, q) == zP(r, s) else 0
def zZ(g: Nat, p: Nat, q: Nat, r: Nat, s: Nat) -> Real:
    return zS(g, p, q) * zS(g, r, s) * (real((zDot(g, p, q, r, s) if r <= p else zDot(g, r, s, p, q)) + zR(g, zP(p, q)) * (1048704 * 1048704)) - 1048704 * (zSum(g, p, q) + zSum(g, r, s))) if zP(p, q) == zP(r, s) else real(0)
def zL(g: Nat, b: Nat, k: Nat, p: Nat, q: Nat) -> Real:
    return zS(g, p, q) * (real(zD(g, p, q, k)) - 1048704) if zP(p, q) == b else real(0)
def zB(t: Nat, p: Nat, q: Nat) -> Real:
    return sum(dlt(b, 0) * zX0(t, k) * zL(3 * t, b, k, p, q) for b in range(2) for k in range(zR(3 * t, b)))
@table(2, pbM, pbM)
def zX2(t: Nat, p: Nat, q: Nat) -> Real:
    return sum(zX2d(t, p, k) * zX2d(t, q, k) for k in range(pbM))
def zTr(t: Nat) -> Real:
    return 2 * sum(zX2(t, p, p) for p in range(pbM)) + (8 - real(t)) * abs(zX3(t))
def zRy(t: Nat, p: Nat, q: Nat) -> Real:
    return sum(acEps(t, acGr(r)) * (acR(r, p) * acR(r, q)) for r in range(acRn()))
def zF1(t: Nat, p: Nat, q: Nat) -> Real:
    return acK(t, 7 * p + q) + sum(acG(t, 7 * p + r, 7 * r + q) for r in range(7)) if p < 7 and q < 7 else real(0)
def zF2(t: Nat, p: Nat, q: Nat, r: Nat, s: Nat) -> Real:
    return acG(t, 7 * p + r, 7 * q + s) if p < 7 and q < 7 and r < 7 and s < 7 else real(0)
@table(2, pbM, pbM)
def zX(t: Nat, p: Nat, q: Nat) -> Real:
    return (zH(p, q) + 1.01 * (gemR(p) * gemR(q)) - 2 * zB(t, p, q) - sum(zZ(3 * t, p, r, q, r) for r in range(pbM)) - 3 * sum(zZ(3 * t + 1, p, r, q, r) for r in range(pbM))
        + 2 * sum(zZ(3 * t + 2, p, r, q, r) for r in range(pbM)) + 2 * sum(zZ(3 * t + 2, r, p, r, q) for r in range(pbM)) - sum(zZ(3 * t + 2, r, p, q, r) for r in range(pbM)) - sum(zZ(3 * t + 2, p, r, r, q) for r in range(pbM))
        + zTr(t) * dlt(p, q) - zF1(t, p, q) + zRy(t, p, q)) / (8 - real(t))
def zW(t: Nat, a: Nat, b: Nat, c: Nat, d: Nat) -> Real:
    return zZ(3 * t, a, c, d, b) - zZ(3 * t + 1, a, c, d, b) - 2 * zZ(3 * t + 1, a, d, c, b) + zZ(3 * t + 2, a, b, c, d) - (zX(t, a, c) if b == d else real(0)) + zF2(t, a, b, c, d)
def zC(t: Nat) -> Real:
    return sum((dlt(b, 0) * zX0(t, k)) ** 2 for b in range(2) for k in range(zR(3 * t, b))) + sum(4 * zZ(3 * t + 2, p, q, p, q) - 2 * zZ(3 * t + 2, p, q, q, p) for p in range(pbM) for q in range(pbM)) + (9 - real(t)) * zTr(t) + acF0(t)
assert 16 <= pbM and all(psd(pbM, lambda p, q: zX(t, p, q) + zX2(t, p, q) + abs(zX3(t)) * dlt(p, q)) for t in range(2))
assert acRm() == pbM

def gemN() -> Nat: ...
def gemC(k: Nat) -> Real: ...
def gemA(k: Nat) -> Real: ...
def gemG(k: Nat) -> Real: ...
def gemZd(p: Nat, q: Nat) -> Real: ...
def gemZ(p: Nat, q: Nat) -> Real:
    return gemZd(max(p, q), min(p, q))
assert all(0 < gemA(k) and 0 < gemG(k) for k in range(gemN())) and all(pbPar(p) == pbPar(q) or gemZ(p, q) == 0 for p in range(pbM) for q in range(pbM)) and 0 < pbM
def gemKer(e: Nat, g: Real, a: Real, b: Real, r: Real) -> Real:
    return ovl(a + b) * ovl2(a * b / (a + b), g, r) if e == 0 else wKer(g, a, b, r)
def gemE(k: Nat, m: Nat) -> Real:
    return pbG(m, 0) + gemA(k)
@table(gemN(), pbM)
def gemK(k: Nat, m: Nat) -> Real:
    return exp(-(pbG(m, 0) * gemA(k) / gemE(k, m)) * dsq(pbG(m, 1) - nucX(0, 0), pbG(m, 2) - nucX(0, 1), pbG(m, 3) - nucX(0, 2)))
@table(gemN(), pbM, 3)
def gemX(k: Nat, m: Nat, d: Nat) -> Real:
    return (pbG(m, 0) * pbG(m, d + 1) + gemA(k) * nucX(0, d)) / gemE(k, m)
@table(2, pbM, pbM)
def gemP(e: Nat, m: Nat, n: Nat) -> Real:
    return sum(gemC(k) * (gemK(k, m) * gemK(k, n) * gemKer(e, gemG(k), gemE(k, m), gemE(k, n), dsq(gemX(k, m, 0) - gemX(k, n, 0), gemX(k, m, 1) - gemX(k, n, 1), gemX(k, m, 2) - gemX(k, n, 2)))) for k in range(gemN()))
@table(2, pbM, pbM)
def gemP1(e: Nat, m: Nat, q: Nat) -> Real:
    return sum(pbUf(q, n) * gemP(e, m, n) for n in range(pbM))
@table(2, pbM, pbM)
def gemO(e: Nat, p: Nat, q: Nat) -> Real:
    return sum(pbUf(p, m) * gemP1(e, m, q) for m in range(pbM))
@table(2, pbM, pbM)
def gemF(e: Nat, p: Nat, q: Nat) -> Real:
    return gemO(e, p, q) + (gemZ(p, q) if e == 0 else sum(gemZ(r, s) * pbEri(p, r, q, s) for r in range(pbM) for s in range(pbM)))
@table(2)
def gemS(e: Nat) -> Real:
    return sum(gemC(k) * gemKer(e, gemG(k) + gemG(l), gemA(k) + gemA(l), gemA(k) + gemA(l), 0) * gemC(l) for k in range(gemN()) for l in range(gemN())) + sum(gemZ(p, q) * (gemO(e, p, q) + gemF(e, p, q)) for p in range(pbM) for q in range(pbM))
def gemMu(k: Nat, m: Nat) -> Real:
    return gemE(k, m) * gemG(k) / (gemE(k, m) + gemG(k))
@table(gemN(), pbM)
def gemRc(k: Nat, m: Nat) -> Real:
    return gemC(k) * pbUf(0, m) * gemK(k, m) * ovl(gemE(k, m) + gemG(k)) * exp(-(gemMu(k, m) * gemA(k) / (gemMu(k, m) + gemA(k))) * dsq(gemX(k, m, 0) - nucX(0, 0), gemX(k, m, 1) - nucX(0, 1), gemX(k, m, 2) - nucX(0, 2)))
@table(gemN(), pbM, 3)
def gemRx(k: Nat, m: Nat, d: Nat) -> Real:
    return (gemMu(k, m) * gemX(k, m, d) + gemA(k) * nucX(0, d)) / (gemMu(k, m) + gemA(k))
gemRR = sum(gemRc(k, m) * ovl2(gemMu(k, m) + gemA(k), gemMu(l, n) + gemA(l), dsq(gemRx(k, m, 0) - gemRx(l, n, 0), gemRx(k, m, 1) - gemRx(l, n, 1), gemRx(k, m, 2) - gemRx(l, n, 2))) * gemRc(l, n) for k in range(gemN()) for m in range(pbM) for l in range(gemN()) for n in range(pbM)) + sum(gemZ(0, q) * (gemO(0, 0, q) + gemF(0, 0, q)) for q in range(pbM))

def bzN(b: Nat) -> Nat: ...
def bzI(b: Nat, i: Nat) -> Nat: ...
def bzJ(b: Nat, i: Nat) -> Nat: ...
def bzPos(p: Nat, q: Nat) -> Nat: ...
def bzS(b: Nat, i: Nat) -> Real: ...
def bzOff(b: Nat) -> Nat: ...
def bzD0(i: Nat) -> Nat: ...
def bzD1(i: Nat) -> Nat: ...
def bzLam() -> Real: ...
bzMax = bzN(0) + 1
def bzDim(b: Nat) -> Nat:
    return bzN(b % 2) + 1
assert all(bzPos(p, q) < bzN((pbPar(p) + pbPar(q)) % 2) and bzI((pbPar(p) + pbPar(q)) % 2, bzPos(p, q)) == p and bzJ((pbPar(p) + pbPar(q)) % 2, bzPos(p, q)) == q for p in range(pbM) for q in range(p + 1))
assert all(bzI(b, i) < pbM and bzJ(b, i) < bzI(b, i) + 1 and (pbPar(bzI(b, i)) + pbPar(bzJ(b, i))) % 2 == b and bzPos(bzI(b, i), bzJ(b, i)) == i for b in range(2) for i in range(bzN(b)))
def bzEdge(b: Nat, i: Nat) -> Real:
    return dlt(b, 0) * (pmAdd(b // 2, gemF(1, bzI(b % 2, i), bzJ(b % 2, i)), gemF(1, bzJ(b % 2, i), bzI(b % 2, i))) if i < bzN(b % 2) else dlt(b, 0) * gemS(1))
def bzR(b: Nat, i: Nat, j: Nat) -> Real:
    return (2 * pmAdd(b // 2, pbEri(bzI(b % 2, i), bzI(b % 2, j), bzJ(b % 2, i), bzJ(b % 2, j)), pbEri(bzI(b % 2, i), bzJ(b % 2, j), bzJ(b % 2, i), bzI(b % 2, j))) if i < bzN(b % 2) else bzEdge(b, j)) if j < bzN(b % 2) else bzEdge(b, i)
def bzRnd(x: Real, lo: Nat, step: Nat) -> Nat:
    return lo if step == 0 else bzRnd(x, lo + step if lo + step < x else lo, step // 2)
@table(4, bzMax, bzMax)
def bzR0(b: Nat, i: Nat, j: Nat) -> Nat:
    return bzRnd(bzLam() * (bzS(b, i) * bzS(b, j) * bzR(b, i, j)) + (1073741864.5 if i == j else 1073741824.5), 0, 1073741824) if j <= i and i < bzDim(b) else 0
@table(4, bzMax, bzMax)
def bzRt(b: Nat, i: Nat, j: Nat) -> Nat:
    return bzR0(b, max(i, j), min(i, j))
assert all(psd(bzDim(b), lambda i, j: real(bzRt(b, i, j)) - 1073741824 - bzLam() * (bzS(b, i) * bzS(b, j) * bzR(b, i, j))) for b in range(4))
@table(4, bzMax, bzMax)
def bzL(b: Nat, k: Nat, i: Nat) -> Nat:
    return bzD0(bzOff(b) + tri(k, i)) + 256 * bzD1(bzOff(b) + tri(k, i)) if i <= k and k < bzDim(b) else 1048704
@table(4, bzMax)
def bzLs(b: Nat, k: Nat) -> Nat:
    return sum(bzL(b, k, i) for i in range(k + 1))
@table(4, bzMax, bzMax + 1)
def bzRs(b: Nat, j: Nat, k: Nat) -> Nat:
    return 0 if k == 0 else bzRs(b, j, k - 1) + bzRt(b, j, k - 1)
@table(4, bzMax, bzMax)
def bzX(b: Nat, k: Nat, j: Nat) -> Nat:
    return sum(bzL(b, k, i) * bzRt(b, j, i) for i in range(k + 1)) + (k + 1) * (1048704 * 1073741824) + 35184372088832 - (1048704 * bzRs(b, j, k + 1) + 1073741824 * bzLs(b, k)) if j <= k and k < bzDim(b) else 0
assert all(0 < bzX(b, k, j) for b in range(4) for k in range(bzDim(b)) for j in range(k + 1))
@table(4, bzMax, bzMax + 1)
def bzXs(b: Nat, k: Nat, j: Nat) -> Nat:
    return 0 if j == 0 else bzXs(b, k, j - 1) + bzX(b, k, j - 1)
@table(4, bzMax, bzMax)
def bzG(b: Nat, k: Nat, l: Nat) -> Real:
    return 8388608 * real(sum(bzL(b, l, j) * (bzX(b, k, j) // 8388608) for j in range(l + 1))) + real(sum(bzL(b, l, j) * (bzX(b, k, j) % 8388608) for j in range(l + 1))) + real(l + 1) * (real(1048704) * 35184372088832) - 1048704 * real(bzXs(b, k, l + 1)) - 35184372088832 * real(bzLs(b, l)) if l <= k and k < bzDim(b) else real(0)
assert 0 < bzLam() and all(psd(bzDim(b), lambda k, l: (bzLam() if k == l else real(0)) - bzG(b, max(k, l), min(k, l))) for b in range(4))
@table(4, bzMax, bzMax)
def bzLt(b: Nat, i: Nat, k: Nat) -> Nat:
    return bzL(b, bzDim(b) - 1 - k, i)
@table(4, bzMax, bzMax + 1)
def bzLts(b: Nat, i: Nat, k: Nat) -> Nat:
    return 0 if k == 0 else bzLts(b, i, k - 1) + bzLt(b, i, k - 1)
@table(4, bzMax, bzMax)
def bzY0(b: Nat, i: Nat, j: Nat) -> Real:
    return bzS(b, i) * bzS(b, j) * (real(sum(bzLt(b, i, k) * bzLt(b, j, k) for k in range(bzDim(b) - i)) + (bzDim(b) - i) * (1048704 * 1048704)) - real(1048704 * (bzLts(b, i, bzDim(b) - i) + bzLts(b, j, bzDim(b) - i)))) if j <= i and i < bzDim(b) else real(0)
def bzY(b: Nat, i: Nat, j: Nat) -> Real:
    return bzY0(b, max(i, j), min(i, j))
def bzM(b: Nat, i: Nat) -> Real:
    return 0.5 if bzI(b, i) == bzJ(b, i) else real(1)

def loO(b: Nat, p: Nat, k: Nat) -> Real:
    return pbO(p, k) if pbPar(p) == b else real(0)
@table(2, pbM, pbN0)
def loHO(b: Nat, p: Nat, n: Nat) -> Real:
    return sum(zH(p, q) * loO(b, q, n) for q in range(pbM))
assert all(obP(b) == pbN(b) and all(obB(b, m, k) == pbB(m, k) for m in range(pbN(b)) for k in range(4)) and psd(pbN(b), lambda m, n: obH(b, m, n) - sum(loO(b, p, m) * loHO(b, p, n) for p in range(pbM))) for b in range(2))
assert all(pbPar(p) == pbPar(q) or zH(p, q) == 0 and all(zX(t, p, q) == 0 for t in range(2)) for p in range(pbM) for q in range(pbM))
assert all(zP(p, q) == zP(r, s) or acG(t, 7 * p + r, 7 * q + s) == 0 for t in range(2) for p in range(7) for q in range(7) for r in range(7) for s in range(7))
def loW(t: Nat, p: Nat, q: Nat, r: Nat, s: Nat) -> Real:
    return zW(t, p, q, r, s) + zW(t, q, p, s, r)
def loB(t: Nat, b: Nat, i: Nat, j: Nat) -> Real:
    return 0.5 * (bzM(b % 2, i) * bzM(b % 2, j)) * pmAdd(b // 2, loW(t, bzI(b % 2, i), bzJ(b % 2, i), bzI(b % 2, j), bzJ(b % 2, j)), loW(t, bzI(b % 2, i), bzJ(b % 2, i), bzJ(b % 2, j), bzI(b % 2, j))) if i < bzN(b % 2) and j < bzN(b % 2) else dlt(b, 0) * dlt(i, j)
assert all(psd(bzDim(b), lambda i, j: bzY(b, i, j) - loB(t, b, i, j)) for t in range(2) for b in range(4))
def loE(t: Nat) -> Real:
    return eZero(9 - t) - zC(t) - gemS(0) - 2 * (100 * gemRR - 202 * sum(gemR(p) * gemF(0, 0, p) for p in range(pbM)) + 102.01 * sum(gemR(p) * gemR(p) for p in range(pbM)))

def ubB(m: Nat, k: Nat) -> Real: ...
def ubN(b: Nat) -> Nat: ...
def ubPd(p: Nat) -> Nat: ...
def ubIdx(p: Nat) -> Nat: ...
def ubC(b: Nat, i: Nat, m: Nat) -> Real: ...
ubN0 = ubN(0)
ubM = ubN0 + ubN(1)
ubT = ubM * (ubM + 1) // 2
def ubPar(p: Nat) -> Nat:
    return ubPd(p) % 2
def ubAp(a: Nat) -> Nat:
    return 0 if a < ubN0 else 1
def ubAi(a: Nat) -> Nat:
    return a if a < ubN0 else a - ubN0
@table(ubM, 4)
def ubG(m: Nat, k: Nat) -> Real:
    return ubB(m, k) if m < ubN0 else -ubB(m - ubN0, k) if k == 3 else ubB(m - ubN0, k)
@table(ubN0)
def ubRef(m: Nat) -> Nat:
    return m if ubB(m, 3) == 0 else m + ubN0
def ubDis(m: Nat, n: Nat) -> Real:
    return dsq(ubG(m, 1) - ubG(n, 1), ubG(m, 2) - ubG(n, 2), ubG(m, 3) - ubG(n, 3))
@table(ubT)
def ubE(m: Nat) -> Real:
    return ubG(tri1(m), 0) + ubG(tri2(m), 0)
@table(ubT)
def ubK(m: Nat) -> Real:
    return exp(-(ubG(tri1(m), 0) * ubG(tri2(m), 0) / ubE(m)) * ubDis(tri1(m), tri2(m)))
@table(ubT, 4)
def ubX(m: Nat, k: Nat) -> Real:
    return (ubG(tri1(m), 0) * ubG(tri1(m), k) + ubG(tri2(m), 0) * ubG(tri2(m), k)) / ubE(m)
def ubS0(m: Nat) -> Real:
    return ubK(m) * ovl(ubE(m))
def ubS1(a: Nat, b: Nat) -> Real:
    return ubS0(tri(ubAi(a), ubAi(b))) + sgn(ubAp(b)) * ubS0(tri(ubAi(a), ubRef(ubAi(b)))) + sgn(ubAp(a)) * (ubS0(tri(ubRef(ubAi(a)), ubAi(b))) + sgn(ubAp(b)) * ubS0(tri(ubRef(ubAi(a)), ubRef(ubAi(b)))))
@table(2, ubN0, ubN0)
def ubS(b: Nat, m: Nat, n: Nat) -> Real:
    return ubS1(b * ubN0 + m, b * ubN0 + n) if m < ubN(b) and n < ubN(b) else real(0)
@table(2, ubN0, ubN0)
def ubSC(b: Nat, i: Nat, p: Nat) -> Real:
    return sum(ubS(b, p, q) * ubC(b, i, q) for q in range(ubN(b)))
@table(2, ubN0, ubN0)
def ubW(b: Nat, i: Nat, j: Nat) -> Real:
    return sum(ubC(b, j, p) * ubSC(b, i, p) for p in range(ubN(b))) - sum(ubW(b, k, j) * ubW(b, k, i) / ubW(b, k, k) for k in range(i))
@table(2, ubN0, ubN0)
def ubU(b: Nat, i: Nat, p: Nat) -> Real:
    return (ubC(b, i, p) - sum(ubW(b, k, i) / sqrt(ubW(b, k, k)) * ubU(b, k, p) for k in range(i))) / sqrt(ubW(b, i, i))
assert ubN(1) <= ubN0 and all(0 < ubB(m, 0) and ubRef(m) < ubM for m in range(ubN0))
assert all(0 < ubW(b, i, i) for b in range(2) for i in range(ubN(b)))
assert all(ubIdx(p) < ubN(ubPar(p)) and all(p == q or not ubPar(p) == ubPar(q) or not ubIdx(p) == ubIdx(q) for q in range(ubM)) for p in range(ubM))
@table(ubM, ubN0)
def ubO(p: Nat, k: Nat) -> Real:
    return ubU(ubPar(p), ubIdx(p), k)
def ubRf(m: Nat) -> Nat:
    return ubRef(m) if m < ubN0 else m - ubN0
@table(ubT)
def ubMm(m: Nat) -> Nat:
    return tri(ubRf(tri1(m)), ubRf(tri2(m)))
assert all(ubRf(m) < ubM and ubG(ubRf(m), 3) == -ubG(m, 3) and all(ubG(ubRf(m), k) == ubG(m, k) for k in range(3)) for m in range(ubM)) and all(ubMm(ubMm(m)) == m for m in range(ubT))
@table(ubT, ubT)
def ubI0(m: Nat, n: Nat) -> Real:
    return ubK(m) * ubK(n) * ubKer(ubE(m), ubE(n), dsq(ubX(m, 1) - ubX(n, 1), ubX(m, 2) - ubX(n, 2), ubX(m, 3) - ubX(n, 3))) if n <= m and m + n <= ubMm(m) + ubMm(n) else real(0)
def ubI1(m: Nat, n: Nat) -> Real:
    return ubI0(max(m, n), min(m, n)) if m + n <= ubMm(m) + ubMm(n) else ubI0(max(ubMm(m), ubMm(n)), min(ubMm(m), ubMm(n)))
def ubI2(m: Nat, a: Nat, b: Nat) -> Real:
    return pmAdd(ubAp(a), pmAdd(ubAp(b), ubI1(m, tri(ubAi(a), ubAi(b))), ubI1(m, tri(ubAi(a), ubRef(ubAi(b))))), pmAdd(ubAp(b), ubI1(m, tri(ubRef(ubAi(a)), ubAi(b))), ubI1(m, tri(ubRef(ubAi(a)), ubRef(ubAi(b))))))
def ubI3(a: Nat, b: Nat, c: Nat, d: Nat) -> Real:
    return pmAdd(ubAp(a), pmAdd(ubAp(b), ubI2(tri(ubAi(a), ubAi(b)), c, d), ubI2(tri(ubAi(a), ubRef(ubAi(b))), c, d)), pmAdd(ubAp(b), ubI2(tri(ubRef(ubAi(a)), ubAi(b)), c, d), ubI2(tri(ubRef(ubAi(a)), ubRef(ubAi(b))), c, d)))
@table(ubT, ubT)
def ubQ0(m: Nat, n: Nat) -> Real:
    return ubI3(tri1(m), tri2(m), tri1(n), tri2(n)) if (ubAp(tri1(m)) + ubAp(tri2(m)) + (ubAp(tri1(n)) + ubAp(tri2(n)))) % 2 == 0 else real(0)
@table(ubT, ubM, ubM)
def ubQ1(m: Nat, s: Nat, c: Nat) -> Real:
    lo = ubPar(s) * ubN0
    return sum(ubO(s, k) * ubQ0(m, tri(c, lo + k)) for k in range(ubN(ubPar(s)))) if (ubAp(tri1(m)) + ubAp(tri2(m)) + (ubAp(c) + ubPar(s))) % 2 == 0 else real(0)
@table(ubT, ubT)
def ubQ2(n: Nat, m: Nat) -> Real:
    r = tri1(n)
    s = tri2(n)
    lo = ubPar(r) * ubN0
    return sum(ubO(r, k) * ubQ1(m, s, lo + k) for k in range(ubN(ubPar(r)))) if (ubAp(tri1(m)) + ubAp(tri2(m)) + (ubPar(r) + ubPar(s))) % 2 == 0 else real(0)
@table(ubT, ubM, ubM)
def ubQ3(n: Nat, q: Nat, a: Nat) -> Real:
    lo = ubPar(q) * ubN0
    return sum(ubO(q, k) * ubQ2(n, tri(a, lo + k)) for k in range(ubN(ubPar(q)))) if q <= tri1(n) and (ubAp(a) + ubPar(q) + (ubPar(tri1(n)) + ubPar(tri2(n)))) % 2 == 0 else real(0)
@table(ubT, ubT)
def ubQ4(n: Nat, m: Nat) -> Real:
    p = tri1(m)
    q = tri2(m)
    lo = ubPar(p) * ubN0
    return sum(ubO(p, k) * ubQ3(n, q, lo + k) for k in range(ubN(ubPar(p)))) if p <= tri1(n) and (ubPar(p) + ubPar(q) + (ubPar(tri1(n)) + ubPar(tri2(n)))) % 2 == 0 else real(0)
def ubEri(p: Nat, q: Nat, r: Nat, s: Nat) -> Real:
    return ubQ4(tri(r, s), tri(p, q)) if max(p, q) <= max(r, s) else ubQ4(tri(p, q), tri(r, s))
@table(ubM, ubM)
def ubUf(p: Nat, m: Nat) -> Real:
    return sum(ubO(p, k) * (dlt(ubAi(ubPar(p) * ubN0 + k), m) + sgn(ubAp(ubPar(p) * ubN0 + k)) * dlt(ubRef(ubAi(ubPar(p) * ubN0 + k)), m)) for k in range(ubN(ubPar(p))))

def ciT(a: Nat, b: Nat, i: Nat, j: Nat) -> Real: ...
ciV = ubM - 4
assert 4 <= ubM
@table(ubM, ubM)
def ciHp(m: Nat, n: Nat) -> Real:
    return kin2(ubG(m, 0), ubG(n, 0), ubDis(m, n)) - sum(nucZ(a) * (ubK(tri(m, n)) * (ovl(ubE(tri(m, n))) * nsoft(ubE(tri(m, n)), dsq(ubX(tri(m, n), 1) - nucX(a, 0), ubX(tri(m, n), 2) - nucX(a, 1), ubX(tri(m, n), 3) - nucX(a, 2))))) for a in range(3))
@table(ubM, ubM)
def ciH(p: Nat, q: Nat) -> Real:
    return sum(ubUf(p, m) * ciHp(m, n) * ubUf(q, n) for m in range(ubM) for n in range(ubM)) - sum(ubEri(p, r, r, q) for r in range(ubM)) / 2
@table(ciV, ciV, 4, 4)
def ciA(a: Nat, b: Nat, i: Nat, j: Nat) -> Real:
    return 4 * ciT(a, b, i, j) + 4 * ciT(b, a, j, i) - 2 * ciT(a, b, j, i) - 2 * ciT(b, a, i, j)
@table(ciV, ciV)
def ciG(a: Nat, y: Nat) -> Real:
    return sum(ubEri(4 + a, 4 + x, 4 + x, 4 + y) for x in range(ciV))
def ciS1(a: Nat, b: Nat, i: Nat, j: Nat) -> Real:
    return (sum(ciH(x, x) * (2 * ciA(a, b, i, j)) for x in range(4)) - sum(ciH(x, i) * ciA(a, b, x, j) for x in range(4)) - sum(ciH(x, j) * ciA(a, b, i, x) for x in range(4))
        + sum(ciH(4 + a, 4 + x) * ciA(x, b, i, j) for x in range(ciV)) + sum(ciH(4 + b, 4 + x) * ciA(a, x, i, j) for x in range(ciV)))
def ciS2(a: Nat, b: Nat, i: Nat, j: Nat) -> Real:
    return (4 * ubEri(4 + a, i, 4 + b, j) + 4 * ubEri(4 + b, j, 4 + a, i) - 2 * ubEri(4 + b, i, 4 + a, j) - 2 * ubEri(4 + a, j, 4 + b, i)
        + sum(ubEri(x, x, y, y) * (2 * (2 * ciA(a, b, i, j))) for x in range(4) for y in range(4))
        - sum(ubEri(x, x, y, i) * (2 * ciA(a, b, y, j)) for x in range(4) for y in range(4))
        - sum(ubEri(x, i, y, y) * (2 * ciA(a, b, x, j)) for x in range(4) for y in range(4))
        + sum(ubEri(x, i, y, x) * ciA(a, b, y, j) for x in range(4) for y in range(4))
        - sum(ubEri(x, x, y, j) * (2 * ciA(a, b, i, y)) for x in range(4) for y in range(4))
        + sum(ubEri(x, i, y, j) * ciA(a, b, x, y) for x in range(4) for y in range(4))
        - sum(ubEri(x, j, y, y) * (2 * ciA(a, b, i, x)) for x in range(4) for y in range(4))
        + sum(ubEri(x, j, y, i) * ciA(a, b, y, x) for x in range(4) for y in range(4))
        + sum(ubEri(x, j, y, x) * ciA(a, b, i, y) for x in range(4) for y in range(4))
        + sum(ubEri(4 + a, 4 + x, y, y) * (2 * ciA(x, b, i, j)) for x in range(ciV) for y in range(4))
        - sum(ubEri(4 + a, 4 + x, y, i) * ciA(x, b, y, j) for x in range(ciV) for y in range(4))
        - sum(ubEri(4 + a, 4 + x, y, j) * ciA(x, b, i, y) for x in range(ciV) for y in range(4))
        + sum(ubEri(4 + b, 4 + x, y, y) * (2 * ciA(a, x, i, j)) for x in range(ciV) for y in range(4))
        - sum(ubEri(4 + b, 4 + x, y, i) * ciA(a, x, y, j) for x in range(ciV) for y in range(4))
        - sum(ubEri(4 + b, 4 + x, y, j) * ciA(a, x, i, y) for x in range(ciV) for y in range(4))
        + sum(ubEri(x, 4 + y, 4 + a, i) * (2 * ciA(b, y, j, x)) for x in range(4) for y in range(ciV))
        + sum(ubEri(x, 4 + y, 4 + b, j) * (2 * ciA(a, y, i, x)) for x in range(4) for y in range(ciV))
        - sum(ubEri(x, 4 + y, 4 + b, i) * ciA(a, y, j, x) for x in range(4) for y in range(ciV))
        - sum(ubEri(x, 4 + y, 4 + a, j) * ciA(b, y, i, x) for x in range(4) for y in range(ciV))
        + sum(ubEri(x, 4 + y, 4 + y, x) * (2 * ciA(a, b, i, j)) for x in range(4) for y in range(ciV))
        - sum(ubEri(x, 4 + y, 4 + y, i) * ciA(a, b, x, j) for x in range(4) for y in range(ciV))
        - sum(ubEri(x, 4 + y, 4 + y, j) * ciA(a, b, i, x) for x in range(4) for y in range(ciV))
        - sum(ubEri(x, 4 + y, 4 + a, x) * ciA(y, b, i, j) for x in range(4) for y in range(ciV))
        - sum(ubEri(x, 4 + y, 4 + b, x) * ciA(a, y, i, j) for x in range(4) for y in range(ciV))
        + sum(ubEri(4 + a, i, x, 4 + y) * (2 * ciA(b, y, j, x)) for x in range(4) for y in range(ciV))
        + sum(ubEri(4 + b, j, x, 4 + y) * (2 * ciA(a, y, i, x)) for x in range(4) for y in range(ciV))
        - sum(ubEri(4 + b, i, x, 4 + y) * ciA(a, y, j, x) for x in range(4) for y in range(ciV))
        - sum(ubEri(4 + a, j, x, 4 + y) * ciA(b, y, i, x) for x in range(4) for y in range(ciV))
        + sum(ubEri(x, x, 4 + a, 4 + y) * (2 * ciA(y, b, i, j)) for x in range(4) for y in range(ciV))
        - sum(ubEri(x, i, 4 + a, 4 + y) * ciA(y, b, x, j) for x in range(4) for y in range(ciV))
        + sum(ubEri(x, x, 4 + b, 4 + y) * (2 * ciA(a, y, i, j)) for x in range(4) for y in range(ciV))
        - sum(ubEri(x, i, 4 + b, 4 + y) * ciA(a, y, x, j) for x in range(4) for y in range(ciV))
        - sum(ubEri(x, j, 4 + a, 4 + y) * ciA(y, b, i, x) for x in range(4) for y in range(ciV))
        - sum(ubEri(x, j, 4 + b, 4 + y) * ciA(a, y, i, x) for x in range(4) for y in range(ciV))
        + sum(ciG(a, y) * ciA(y, b, i, j) for y in range(ciV)) + sum(ciG(b, y) * ciA(a, y, i, j) for y in range(ciV))
        + sum(ubEri(4 + a, 4 + x, 4 + b, 4 + y) * ciA(x, y, i, j) for x in range(ciV) for y in range(ciV))
        + sum(ubEri(4 + b, 4 + x, 4 + a, 4 + y) * ciA(y, x, i, j) for x in range(ciV) for y in range(ciV)))
ciNorm = 1 + sum(ciT(a, b, i, j) * ciA(a, b, i, j) for a in range(ciV) for b in range(ciV) for i in range(4) for j in range(4))
ciE0 = sum(ciH(x, x) * 2 for x in range(4)) + (sum(ubEri(x, x, y, y) * (real(2) * 2) for x in range(4) for y in range(4)) + sum(ubEri(x, 4 + y, 4 + y, x) * 2 for x in range(4) for y in range(ciV)) + sum(ubEri(i, 4 + a, j, 4 + b) * ciA(a, b, i, j) for i in range(4) for a in range(ciV) for j in range(4) for b in range(ciV))) / 2
ciE = eNuc * ciNorm + (ciE0 + sum(real(0) if ciT(a, b, i, j) == 0 else ciT(a, b, i, j) * (ciS1(a, b, i, j) + ciS2(a, b, i, j) / 2) for a in range(ciV) for b in range(ciV) for i in range(4) for j in range(4)))

assert show(ciE / ciNorm) < 0 and ciE < -56.659524 * ciNorm and -57.588391 < show(loE(0)) and -56.799606 < show(loE(1)) and loE(0) < 0
```

## Proof

Comments that start with `-->` or `/->` are Lean's own output: what is new in the first goal and its hypotheses before the next tactic, apart from very long entries. In them, … is a subterm that hasn't changed since that goal or hypothesis was last shown.

```lean
-- Left out here: 1453 repetitive declarations (Config, unit, unitOf, …, molecule_potential_comp).
section
noncomputable section
namespace HN
open QM Finset Numerics Real

def sg (a : ℝ) (A : Space) (x : Space) : ℝ := exp (-a * ‖x - A‖ ^ 2)
variable {a b c : ℝ} {A B C : Space}

theorem sg_gto : sg a A = gto a A 0 := by ext x; simp [sg, gto]
theorem sg_herm (x) : hermiteGauss a 0 (A - x) = sg a A x := by
  rw [hermiteGauss_zero, norm_sub_rev, sg]
@[fun_prop] theorem sg_trial (h : 0 < a) : Trial (sg a A) := sg_gto ▸ trial_gto h
@[fun_prop] theorem sg_rapid (h : 0 < a) : Rapid (sg a A) := (sg_trial h).rapid
@[fun_prop] theorem sg_slow (h : 0 ≤ a) : Slow (sg a A) := sg_gto ▸ (tempered_gto h).slow

theorem dist_sq (A B : Space) : ‖A - B‖ ^ 2 = dsq (A 0 - B 0) (A 1 - B 1) (A 2 - B 2) := by
  rw [EuclideanSpace.norm_sq_eq]; simp [Fin.sum_univ_three, dsq]; ring

theorem pc_apply (k) : productCentre a A b B k = (a * A k + b * B k) / (a + b) := rfl

theorem sg_mul (h : 0 < a + b) (x) : sg a A x * sg b B x =
    exp (-(a * b / (a + b)) * ‖A - B‖ ^ 2) * sg (a + b) (productCentre a A b B) x := by
  simp only [sg, ← exp_add, dist_sq, dsq, pc_apply]
  congr 1; field_simp; ring

theorem ovl_eq (h : 0 < a) : ovl a = √(π / a) ^ 3 := by
  rw [pow_succ, sq_sqrt (by positivity)]; rfl

theorem int_sg2 (ha : 0 < a) (hb : 0 ≤ b) : ∫ x, sg a A x * sg b B x = ovl2 a b (‖A - B‖ ^ 2) := by
  have := hermiteGauss_overlap (l := 0) (m := 0) (P := A) (Q := B) ha hb
  --> this : ∫ (x : Space), hermiteGauss a 0 (A - x) * hermiteGauss b 0 (B - x) = (-1) ^ (0 0 + 0 1 + 0 2) * √(π / (a + b)) ^ 3 * hermiteGauss (a * b / (a + b)) (0 + 0) (A - B)
  simp only [sg_herm] at this
  --> this : ∫ (x : Space), sg a A x * sg b B x = …
  rw [this, ovl2, ovl_eq (by positivity)]; simp [hermiteGauss_zero]; /-> ⊢ √(π / (a + b)) ^ 3 * rexp (-(a * b / (a + b) * ‖A - B‖ ^ 2)) = rexp (-(a * b / (a + b) * ‖A - B‖ ^ 2)) * √(π / (a + b)) ^ 3 -/ ring

theorem kin_sg (ha : 0 < a) (hb : 0 < b) :
    form₁ (fun _ => 0) (sg a A) (sg b B) = kin2 a b (‖A - B‖ ^ 2) := by
  have hp : 0 < a + b := by positivity
  have o (x y) : qm_overlap a x 0 b y 0 = exp (-(a * b / (a + b)) * (x - y) ^ 2) * √(π / (a + b)) := by
    simp [qm_overlap, qm_product, qm_expansion]
  have s (x y) : qm_slopes a x 0 b y 0 = (2 * (a * b / (a + b)) - 4 * (a * b / (a + b)) ^ 2 * (x - y) ^ 2) *
      (exp (-(a * b / (a + b)) * (x - y) ^ 2) * √(π / (a + b))) := by
    simp [qm_slopes, qm_overlap, qm_product, qm_expansion]
    --> ⊢ 2 * a * (2 * b * (rexp (-(a * b / (a + b) * (x - y) ^ 2)) * (b * (y - x) / (a + b) * (a * (x - y) / (a + b)) + (a + b)⁻¹ * 2⁻¹) * √(π / (a + b)))) = … * (rexp (-(a * b / (a + b) * (x - y) ^ 2)) * √(π / (a + b)))
    field_simp; /-> ⊢ 2 * (2 * a * b * (x - y) * (y - x) + (a + b)) = 2 * (a + b) - a * b * (x - y) ^ 2 * 4 -/ ring
  rw [form₁_eq (by fun_prop) (sg_trial ha) (sg_trial hb), kin2, ovl2, ovl_eq hp]
  --> ⊢ ∑ k, (∫ (x : Space), pd (unit k) (sg a A) x * pd (unit k) (sg b B) x) / 2 + ∫ (x : Space), 0 * (sg a A x * sg b B x) = a * b / (a + b) * (3 - 2 * (a * b / (a + b)) * ‖A - B‖ ^ 2) * (rexp (-(a * b / (a + b)) * ‖A - B‖ ^ 2) * √(π / (a + b)) ^ 3)
  simp only [sg_gto, gto_slopes hp, Pi.zero_apply, o, s, dist_sq, dsq, ← sq, mul_add (-(a * b / (a + b))), exp_add]
  simp [Fin.sum_univ_three, Fin.prod_univ_three]
  ring

theorem nsoft_eq {r : ℝ} (ha : 0 ≤ a) (hr : 0 ≤ r) : nsoft a (r ^ 2) = softCoulomb √a r := by
  unfold nsoft
  --> ⊢ (if r ^ 2 < 1234e-14 then 2 * √a / √π * boys 0 (a * r ^ 2) else erf (√a * √(r ^ 2)) / √(r ^ 2)) = softCoulomb (√a) r
  split_ifs with h
  --> h : r ^ 2 < 1234e-14  ⊢ 2 * √a / √π * boys 0 (a * r ^ 2) = softCoulomb (√a) r
  · rw [softCoulomb_eq_boys, sq_sqrt ha]
  --> h : ¬r ^ 2 < 1234e-14  ⊢ erf (√a * √(r ^ 2)) / √(r ^ 2) = softCoulomb (√a) r
  · rw [sqrt_sq hr, softCoulomb_eq_erf]; rintro rfl; /-> hr : 0 ≤ 0;  h : ¬0 ^ 2 < 1234e-14  ⊢ False -/ norm_num at h

theorem nuc_sg (ha : 0 < a) : ∫ x, 1 / ‖x - C‖ * sg a A x = ovl a * nsoft a (‖A - C‖ ^ 2) := by
  have := hermiteGauss_coulomb (l := 0) (P := A) (C := C) ha
  --> this : ∫ (x : Space), 1 / ‖x - C‖ * hermiteGauss a 0 (A - x) = 2 * π / a * hermiteCoulomb 0 a 0 (A - C)
  simp only [sg_herm] at this
  --> this : ∫ (x : Space), 1 / ‖x - C‖ * sg a A x = 2 * π / a * hermiteCoulomb 0 a 0 (A - C)
  have z : (0 : Fin 3 → ℕ) = ![0, 0, 0] := by ext i; /-> i : Fin 3  ⊢ 0 i = ![0, 0, 0] i -/ fin_cases i <;> rfl
  rw [this, z, hermiteCoulomb_zero, nsoft_eq ha.le (norm_nonneg _), softCoulomb_eq_boys, sq_sqrt ha.le]
  --> ⊢ 2 * π / a * ((-2 * a) ^ 0 * boys 0 (a * ((A - C).ofLp 0 ^ 2 + (A - C).ofLp 1 ^ 2 + (A - C).ofLp 2 ^ 2))) = ovl a * (2 * √a / √π * boys 0 (a * ‖A - C‖ ^ 2))
  simp only [dist_sq, dsq, ← sq, ovl, thePi, PiLp.sub_apply, sqrt_div pi_pos.le]
  --> ⊢ 2 * π / a * ((-2 * a) ^ 0 * boys 0 (a * ((A.ofLp 0 - C.ofLp 0) ^ 2 + (A.ofLp 1 - C.ofLp 1) ^ 2 + (A.ofLp 2 - C.ofLp 2) ^ 2))) = π / a * (√π / √a) * (2 * √a / √π * boys 0 (a * ((A.ofLp 0 - C.ofLp 0) ^ 2 + (A.ofLp 1 - C.ofLp 1) ^ 2 + (A.ofLp 2 - C.ofLp 2) ^ 2)))
  have := sqrt_pos.2 ha
  --> this : 0 < √a
  field_simp

theorem inter_sg {K : Space → ℝ} (hK : Weight K) (ha : 0 < a) (hb : 0 < b) :
    ∫ x, ∫ y, sg a A x * sg b B y * K (x - y) = ovl (a + b) * ∫ x, K (x - B) * sg (a * b / (a + b)) A x := by
  have := hermiteGauss_interaction (l := 0) (m := 0) (P := A) (Q := B) ha hb hK
  --> this : ∫ (x : Space) (y : Space), hermiteGauss a 0 (A - x) * hermiteGauss b 0 (B - y) * K (x - y) = (-1) ^ (0 0 + 0 1 + 0 2) * √(π / (a + b)) ^ 3 * ∫ (x : Space), K (x - B) * hermiteGauss (a * b / (a + b)) (0 + 0) (A - x)
  rw [ovl_eq (by positivity)]
  --> ⊢ … = √(π / (a + b)) ^ 3 * …
  simpa [sg_herm] using this

theorem lap_sg (x) : lap (sg a A) x = (4 * a ^ 2 * ‖x - A‖ ^ 2 - 6 * a) * sg a A x := by
  rw [sg_gto, lap_gto]
  simp [gto, Fin.sum_univ_three, Fin.prod_univ_three]
  generalize rexp _ = e
  rw [dist_sq, dsq]; ring

/-- The mirror. -/
def mir : Space ≃ₗᵢ[ℝ] Space :=
  LinearIsometryEquiv.piLpCongrRight 2 fun k => if k = 2 then .neg ℝ else .refl ℝ ℝ
theorem mir_apply (x : Space) (k) : mir x k = if k = 2 then -x k else x k := by
  simp [mir]; split <;> simp
theorem sg_mir (u v w : ℝ) (x) : sg a !₂[u, v, w] (mir x) = sg a !₂[u, v, -w] x := by
  simp [sg, dist_sq, dsq, mir_apply]; left; /-> ⊢ (-x.ofLp 2 - w) * (-x.ofLp 2 - w) = (x.ofLp 2 + w) * (x.ofLp 2 + w) -/ ring
theorem int_mir (f : Space → ℝ) : ∫ x, f (mir x) = ∫ x, f x :=
  mir.measurePreserving.integral_comp mir.toHomeomorph.measurableEmbedding f

/-- An even or odd pair of Gaussians. -/
def pairG (β : ℕ) (d : ℕ → ℝ) (x : Space) : ℝ :=
  sg (d 0) !₂[d 1, d 2, d 3] x + sgn β * sg (d 0) !₂[d 1, d 2, -d 3] x
theorem sgn_sq (β) : sgn β * sgn β = 1 := by unfold sgn; split <;> simp
theorem pairG_mir (β d x) : pairG β d (mir x) = sgn β * pairG β d x := by
  simp only [pairG, sg_mir, neg_neg, mul_add, ← mul_assoc, sgn_sq]; /-> ⊢ sg (d 0) !₂[d 1, d 2, -d 3] x + sgn β * sg (d 0) !₂[d 1, d 2, d 3] x = sgn β * sg (d 0) !₂[d 1, d 2, d 3] x + 1 * sg (d 0) !₂[d 1, d 2, -d 3] x -/ ring
theorem pairG_trial (β) {d : ℕ → ℝ} (h : 0 < d 0) : Trial (pairG β d) :=
  (sg_trial h).add ((sg_trial h).const_mul _)

theorem tri_step (t : ℕ) : (t + 1) * (t + 1 + 1) / 2 = t * (t + 1) / 2 + t + 1 := by
  have : (t + 1) * (t + 1 + 1) = t * (t + 1) + 2 * (t + 1) := by ring
  omega
theorem tri1_spec (m) : tri1 m * (tri1 m + 1) / 2 ≤ m ∧ m ≤ tri1 m * (tri1 m + 1) / 2 + tri1 m := by
  induction m with
  --> ⊢ tri1 0 * (tri1 0 + 1) / 2 ≤ 0 ∧ 0 ≤ tri1 0 * (tri1 0 + 1) / 2 + tri1 0
  | zero => rw [tri1]; simp
  | succ m ih =>
    --> ih : tri1 m * (tri1 m + 1) / 2 ≤ m ∧ m ≤ tri1 m * (tri1 m + 1) / 2 + tri1 m
    --> ⊢ tri1 (m + 1) * (tri1 (m + 1) + 1) / 2 ≤ m + 1 ∧ m + 1 ≤ tri1 (m + 1) * (tri1 (m + 1) + 1) / 2 + tri1 (m + 1)
    rw [tri1]; simp only [Nat.succ_ne_zero, if_false, Nat.add_sub_cancel]
    have := tri_step (tri1 m)
    --> this : (tri1 m + 1) * (tri1 m + 1 + 1) / 2 = tri1 m * (tri1 m + 1) / 2 + tri1 m + 1  ⊢ (long)
    split_ifs <;> omega
theorem tri1_tri (a b) : tri1 (tri a b) = max a b := by
  have h := tri1_spec (tri a b)
  --> h : tri1 (tri a b) * (tri1 (tri a b) + 1) / 2 ≤ tri a b ∧ tri a b ≤ tri1 (tri a b) * (tri1 (tri a b) + 1) / 2 + tri1 (tri a b)
  generalize tri1 (tri a b) = t at *
  --> t : ℕ;  h : t * (t + 1) / 2 ≤ tri a b ∧ tri a b ≤ t * (t + 1) / 2 + t  ⊢ t = max a b
  have mono (s t : ℕ) (h : s < t) : s * (s + 1) / 2 + s + 1 ≤ t * (t + 1) / 2 := by
    rw [← tri_step]; /-> ⊢ (s + 1) * (s + 1 + 1) / 2 ≤ t * (t + 1) / 2 -/ exact Nat.div_le_div_right (Nat.mul_le_mul h (by omega))
  have := mono t (max a b); have := mono (max a b) t
  --> this✝ : t < max a b → t * (t + 1) / 2 + t + 1 ≤ max a b * (max a b + 1) / 2
  --> this : max a b < t → max a b * (max a b + 1) / 2 + max a b + 1 ≤ t * (t + 1) / 2
  unfold tri at h; /-> h : t * (t + 1) / 2 ≤ max a b * (max a b + 1) / 2 + min a b ∧ max a b * (max a b + 1) / 2 + min a b ≤ t * (t + 1) / 2 + t -/ omega
theorem tri2_tri (a b) : tri2 (tri a b) = min a b := by rw [tri2, tri1_tri, tri]; /-> ⊢ max a b * (max a b + 1) / 2 + min a b - max a b * (max a b + 1) / 2 = min a b -/ omega
theorem tri2_le (m) : tri2 m ≤ tri1 m := by have := tri1_spec m; unfold tri2; /-> this : tri1 m * (tri1 m + 1) / 2 ≤ m ∧ m ≤ tri1 m * (tri1 m + 1) / 2 + tri1 m  ⊢ m - tri1 m * (tri1 m + 1) / 2 ≤ tri1 m -/ omega
theorem tri_mul {R : Type*} [CommMagma R] (f : ℕ → R) (a b) : f (tri1 (tri a b)) * f (tri2 (tri a b)) = f a * f b := by
  rw [tri1_tri, tri2_tri]; /-> ⊢ f (max a b) * f (min a b) = f a * f b -/ rcases le_total a b with h | h <;> simp [h, mul_comm]
theorem tri_add (f : ℕ → ℕ) (a b) : f (tri1 (tri a b)) + f (tri2 (tri a b)) = f a + f b := by
  rw [tri1_tri, tri2_tri]; /-> ⊢ f (max a b) + f (min a b) = f a + f b -/ rcases le_total a b with h | h <;> simp [h, add_comm]

theorem dlt_eq (a b) : dlt a b = if a = b then 1 else 0 := rfl

theorem sumr {M : Type*} [AddCommMonoid M] {n : ℕ} {f g : ℕ → M} (h : ∀ i < n, f i = g i) :
    ∑ i ∈ range n, f i = ∑ i ∈ range n, g i := sum_congr rfl fun i hi => h i (mem_range.1 hi)

end HN
end
end

-- Module Kern
def Kern.Facts : Prop :=
  (((0 : ℝ) < Numerics.«epsH») ∧ (((0 : ℝ) < Numerics.«kapB») ∧ (((0 : ℝ) < Numerics.«etaB») ∧ ((0 : ℝ) < (((1 : ℝ) - ((8 : ℝ) * Numerics.«epsH»)) - Numerics.«kapB»))))) ∧
  (∀ «j» : ℕ, «j» < (Numerics.«kerN») → (((0 : ℝ) ≤ (Numerics.«kerC» «j»)) ∧ ((0 : ℝ) < (Numerics.«kerT» «j»)))) ∧
  (((0 : ℕ) < (Numerics.«meshN»)) ∧ (((Numerics.«mesh» (0 : ℕ)) = (0 : ℝ)) ∧ ((Numerics.«mesh» (Numerics.«meshN»)) = (0 : ℝ)))) ∧
  (∀ «w» : ℕ, «w» < (6 : ℕ) → (∀ «i» : ℕ, «i» < (Numerics.«meshN») → ((Numerics.«belowB» «w») ≤ ((Numerics.«belowP» «w» (Numerics.«mesh» «i») (Numerics.«mesh» («i» + (1 : ℕ))) (0 : ℕ)) + (∑ «k» ∈ Finset.range (9 : ℕ), (min (0 : ℝ) (Numerics.«belowP» «w» (Numerics.«mesh» «i») (Numerics.«mesh» («i» + (1 : ℕ))) («k» + (1 : ℕ))))))))) ∧
  True
section
noncomputable section
namespace HN
open QM Finset Numerics Real

def gsF (l : ℕ) (r : ℝ) : ℝ := ∑ j ∈ range (gsN l), gsC l j * exp (-gsE l j * r ^ 2)
theorem gsE_nonneg (l j) : 0 ≤ gsE l j := abs_nonneg _
@[fun_prop] theorem gsF_cont (l) : Continuous (gsF l) := by unfold gsF; /-> ⊢ Continuous fun r => ∑ j ∈ range (gsN l), gsC l j * rexp (-gsE l j * r ^ 2) -/ fun_prop
theorem slow_gauss {a : ℝ} (h : 0 ≤ a) : Slow fun r : ℝ => exp (-a * r ^ 2) :=
  .of_bounded (by fun_prop) 1 fun r => by simp; positivity
theorem gsF_slow' (l) : Slow (gsF l) := .sum _ fun j _ => (slow_gauss (gsE_nonneg l j)).const_mul _
@[fun_prop] theorem gsF_slow {E : Type*} [NormedAddCommGroup E] [NormedSpace ℝ E] [MeasurableSpace E] [BorelSpace E]
    (l) {f : E → ℝ} (h : Slow f) : Slow fun x => gsF l (f x) := (gsF_slow' l).comp_real h
def nucR (a : ℕ) : Space := !₂[nucX a 0, nucX a 1, nucX a 2]
theorem nuclei_eq : nuclei = nucleiOf 3 nucZ nucX := rfl
theorem eNuc_eq : nuclearRepulsion nuclei = eNuc := by rw [nuclei_eq, nuclearRepulsion_nucleiOf]; rfl

theorem minorant_G {r₀ a : ℝ} (c : ℝ) (ha : 0 ≤ a) : Minorant r₀ 9 (fun x => c * exp (-a * x ^ 2)) (belowG c a) := by
  unfold belowG
  --> ⊢ Minorant r₀ 9 (fun x => c * rexp (-a * x ^ 2)) fun r R k => if a = 0 then if k = 0 then c else 0 else qm_below_gaussian c a 9 r R k
  by_cases h : a = 0
  --> h : a = 0
  · intro r R x _ _ _ _ _; simp only [h, if_true, ite_mul, zero_mul, sum_ite_eq']; /-> r R x : ℝ;  a✝⁴ : 0 ≤ r₀;  a✝³ : r₀ ≤ r;  a✝² : 0 < x;  a✝¹ : r ≤ x;  a✝ : r < R → x ≤ R  ⊢ (if 0 ∈ range (9 + 1) then c * (if r < R then (x ^ 2 - r ^ 2) / (R ^ 2 - r ^ 2) else 0) ^ 0 else 0) ≤ c * rexp (-0 * x ^ 2) -/ simp
  --> h : ¬a = 0
  · simp only [h, if_false]; /-> ⊢ Minorant r₀ 9 (fun x => c * rexp (-a * x ^ 2)) fun r R k => qm_below_gaussian c a 9 r R k -/ exact minorant_gaussian c ha

theorem pointwise (h : Kern.Facts) {r : ℝ} (hr : 0 < r) :
    10 / r ≤ epsH / r ^ 2 + gsF 0 r + ∑ i ∈ range 2, refQ i * kerF 0 (refS i) (r ^ 2) ∧
    gsF 2 r + kerF 0 0 (r ^ 2) - cShift ≤ 1 / r ∧ 0 ≤ gsF 0 r ∧ 0 ≤ gsF 2 r ∧
    1 ≤ gsF 1 r * gsF 0 r ∧ 1 ≤ gsF 3 r * gsF 2 r := by
  obtain ⟨⟨he, -⟩, hk, ⟨hm, m0, m1⟩, chk, -⟩ := h
  --> he : 0 < epsH;  hk : ∀ j < kerN, 0 ≤ kerC j ∧ 0 < kerT j;  hm : 0 < meshN;  m0 : mesh 0 = 0
  --> m1 : mesh meshN = 0
  --> chk : ∀ w < 6, ∀ i < meshN, belowB w ≤ belowP w (mesh i) (mesh (i + 1)) 0 + ∑ k ∈ range 9, min 0 (belowP w (mesh i) (mesh (i + 1)) (k + 1))
  have G (l c e) (he : 0 ≤ e) : Minorant (mesh 0) 9 (fun r => c * exp (-e * r ^ 2) * gsF l r) (belowGs l c e) := by
    have := Minorant.sum (J := gsN l) fun j _ => minorant_G (r₀ := mesh 0) (c * gsC l j) (add_nonneg he (gsE_nonneg l j))
    --> this : Minorant (mesh 0) 9 (fun x => ∑ j ∈ range (gsN l), c * gsC l j * rexp (-(e + gsE l j) * x ^ 2)) fun r R k => ∑ j ∈ range (gsN l), belowG (c * gsC l j) (e + gsE l j) r R k
    convert this using 1
    --> ⊢ … = fun x => ∑ j ∈ range (gsN l), c * gsC l j * rexp (-(e + gsE l j) * x ^ 2)
    · ext r; rw [gsF, mul_sum]; refine sumr fun j _ => ?_; rw [neg_add, add_mul, exp_add]; /-> hr : 0 < r✝;  j : ℕ;  x✝ : j < gsN l  ⊢ c * rexp (-e * r ^ 2) * (gsC l j * rexp (-gsE l j * r ^ 2)) = c * gsC l j * (rexp (-e * r ^ 2) * rexp (-gsE l j * r ^ 2)) -/ ring
    --> ⊢ belowGs l c e = fun r R k => ∑ j ∈ range (gsN l), belowG (c * gsC l j) (e + gsE l j) r R k
    · rfl
  have K (c t) : Minorant (mesh 0) 9 (fun r => c * kerF 0 t (r ^ 2)) (belowK c t) := by
    have := Minorant.sum (J := kerN) fun j hj => minorant_gaussian (r₀ := mesh 0) (n := 9) (a := 1 / kerW j 0 t)
      (c * (kerC j / √(kerW j 0 t) ^ 3)) (by have := (hk j hj).2; unfold kerW; /-> j : ℕ;  hj : j < kerN;  this : 0 < kerT j  ⊢ 0 ≤ 1 / (kerT j + |0| + (kerT j + |t|)) -/ positivity)
    --> this : Minorant (mesh 0) 9 (fun x => ∑ j ∈ range kerN, c * (kerC j / √(kerW j 0 t) ^ 3) * rexp (-(1 / kerW j 0 t) * x ^ 2)) fun r R k => ∑ j ∈ range kerN, qm_below_gaussian (c * (kerC j / √(kerW j 0 t) ^ 3)) (1 / kerW j 0 t) 9 r R k
    convert this using 1
    --> ⊢ (fun r => c * kerF 0 t (r ^ 2)) = fun x => ∑ j ∈ range kerN, c * (kerC j / √(kerW j 0 t) ^ 3) * rexp (-(1 / kerW j 0 t) * x ^ 2)
    · ext r; rw [kerF, mul_sum]; /-> hr : 0 < r✝  ⊢ ∑ i ∈ range kerN, c * (kerC i / √(kerW i 0 t) ^ 3 * rexp (-(1 / kerW i 0 t) * r ^ 2)) = ∑ j ∈ range kerN, c * (kerC j / √(kerW j 0 t) ^ 3) * rexp (-(1 / kerW j 0 t) * r ^ 2) -/ simp only [mul_assoc]
    --> ⊢ belowK c t = fun r R k => ∑ j ∈ range kerN, qm_below_gaussian (c * (kerC j / √(kerW j 0 t) ^ 3)) (1 / kerW j 0 t) 9 r R k
    · rfl
  have go (w) (hw : w < 6) {f} (m : Minorant (mesh 0) 9 f (belowP w)) : belowB w ≤ f r :=
    m.le (chk w hw) hm m0.ge hr (by linarith) (.inl m1)
  have h0 := go 0 (by omega) (((minorant_poles epsH (-10) (.inl he)).add (G 0 1 0 le_rfl)).add (.sum (J := 2) fun i _ => K (refQ i) (refS i)))
  --> h0 : belowB 0 ≤ epsH / r ^ 2 + -10 / r + 1 * rexp (-0 * r ^ 2) * gsF 0 r + ∑ j ∈ range 2, refQ j * kerF 0 (refS j) (r ^ 2)
  have h1 := go 1 (by omega) (((minorant_poles 0 1 (by simp)).add (G 2 (-1) 0 le_rfl)).add (K (-1) 0))
  --> h1 : belowB 1 ≤ 0 / r ^ 2 + 1 / r + -1 * rexp (-0 * r ^ 2) * gsF 2 r + -1 * kerF 0 0 (r ^ 2)
  have h2 := go 2 (by omega) (G 0 1 0 le_rfl)
  --> h2 : belowB 2 ≤ 1 * rexp (-0 * r ^ 2) * gsF 0 r
  have h3 := go 3 (by omega) (G 2 1 0 le_rfl)
  --> h3 : belowB 3 ≤ 1 * rexp (-0 * r ^ 2) * gsF 2 r
  have h4 := go 4 (by omega) (.sum (J := gsN 1) fun j _ => G 0 (gsC 1 j) _ (gsE_nonneg 1 j))
  --> h4 : belowB 4 ≤ ∑ j ∈ range (gsN 1), gsC 1 j * rexp (-gsE 1 j * r ^ 2) * gsF 0 r
  have h5 := go 5 (by omega) (.sum (J := gsN 3) fun j _ => G 2 (gsC 3 j) _ (gsE_nonneg 3 j))
  --> h5 : belowB 5 ≤ ∑ j ∈ range (gsN 3), gsC 3 j * rexp (-gsE 3 j * r ^ 2) * gsF 2 r
  rw [← sum_mul] at h4 h5
  --> h4 : belowB 4 ≤ (∑ i ∈ range (gsN 1), gsC 1 i * rexp (-gsE 1 i * r ^ 2)) * gsF 0 r
  --> h5 : belowB 5 ≤ (∑ i ∈ range (gsN 3), gsC 3 i * rexp (-gsE 3 i * r ^ 2)) * gsF 2 r
  simp [belowB, neg_div] at h0 h1 h2 h3
  --> h0 : 0 ≤ epsH / r ^ 2 + -(10 / r) + gsF 0 r + ∑ j ∈ range 2, refQ j * kerF 0 (refS j) (r ^ 2)
  --> h1 : -cShift + kerF 0 0 (r ^ 2) + gsF 2 r ≤ r⁻¹;  h2 : 0 ≤ gsF 0 r;  h3 : 0 ≤ gsF 2 r
  exact ⟨by linarith, by rw [one_div]; linarith, h2, h3, h4, h5⟩

theorem young {w W : ℝ} (h0 : 0 ≤ W) (h : 1 ≤ w * W) (y u : ℝ) : 2 * (y * u) ≤ W * (u * u) + w * (y * y) := by
  have : 0 < W := h0.lt_of_ne (by rintro rfl; /-> h0 : 0 ≤ 0;  h : 1 ≤ w * 0  ⊢ False -/ linarith)
  refine le_of_mul_le_mul_left ?_ this
  --> ⊢ W * (2 * (y * u)) ≤ W * (W * (u * u) + w * (y * y))
  nlinarith [sq_nonneg (W * u - y), mul_le_mul_of_nonneg_right h (mul_self_nonneg y)]

def oneV (y : Space) : ℝ := delH - ∑ a ∈ range 3, nucZ a / 10 * (epsH * (1 / ‖y - nucR a‖ ^ 2) + gsF 0 ‖y - nucR a‖)
@[fun_prop] theorem oneV_weight : Weight oneV := by unfold oneV; /-> ⊢ Weight fun y => delH - ∑ a ∈ range 3, nucZ a / 10 * (epsH * (1 / ‖y - nucR a‖ ^ 2) + gsF 0 ‖y - nucR a‖) -/ fun_prop

theorem onsager_ae (h : Kern.Facts) (N : ℕ) : ∀ᵐ x : Config N,
    eZero N + ∑ i, oneV (x i) + ∑ i, ∑ j ∈ Iio i, gsF 2 ‖x i - x j‖ ≤ coulomb nuclei x + nuclearRepulsion nuclei := by
  have hk := h.2.1
  --> hk : ∀ j < kerN, 0 ≤ kerC j ∧ 0 < kerT j
  have pk : PosKernel fun p q : Space × ℝ => kerF p.2 q.2 (‖p.1 - q.1‖ ^ 2) := by
    refine PosKernel.sum fun j hj => ?_
    --> j : ℕ;  hj : j ∈ range kerN
    --> ⊢ PosKernel fun p q => kerC j / √(kerW j p.2 q.2) ^ 3 * rexp (-(1 / kerW j p.2 q.2) * ‖p.1 - q.1‖ ^ 2)
    obtain ⟨c, t⟩ := hk j (mem_range.1 hj)
    --> c : 0 ≤ kerC j;  t : 0 < kerT j
    refine ((posKernel_cloud_overlap (X := Space × ℝ) Prod.fst (s := fun p => kerT j + |p.2|) fun _ => by positivity).const_mul c).congr fun p q => ?_
    --> p q : Space × ℝ
    --> ⊢ kerC j * (rexp (-‖p.1 - q.1‖ ^ 2 / (kerT j + |p.2| + (kerT j + |q.2|))) / √(kerT j + |p.2| + (kerT j + |q.2|)) ^ 3) = …
    unfold kerW; rw [neg_mul, one_div_mul_eq_div, neg_div]; /-> ⊢ kerC j * (rexp (-(‖p.1 - q.1‖ ^ 2 / (kerT j + |p.2| + (kerT j + |q.2|)))) / …) = kerC j / √(kerT j + |p.2| + (kerT j + |q.2|)) ^ 3 * rexp (-(‖p.1 - q.1‖ ^ 2 / (kerT j + |p.2| + (kerT j + |q.2|)))) -/ ring
  have off : ∀ᵐ x : Config N, ∀ i a, x i ≠ nucR a :=
    ae_all_iff.2 fun i => ae_all_iff.2 fun a => ae_particle (volume.ae_ne (nucR a)) i
  filter_upwards [off, ae_distinct] with x h1 h2
  --> x : Config N;  h1 : ∀ (i : Fin N) (a : ℕ), x i ≠ nucR a;  h2 : ∀ (i j : Fin N), i ≠ j → x i ≠ x j
  have o := pk.onsager (fun i => (x i, 0)) (range 3 ×ˢ range 2) (fun p => nucZ p.1 / 10 * refQ p.2) fun p => (nucR p.1, refS p.2)
  simp only [sum_product] at o
  --> o : ∑ x_1, (∑ x_2 ∈ range 3, ∑ x_3 ∈ range 2, nucZ x_2 / 10 * refQ x_3 * kerF 0 (refS x_3) (‖x x_1 - nucR x_2‖ ^ 2) - kerF 0 0 (‖x x_1 - x x_1‖ ^ 2) / 2) - (∑ x ∈ range 3, ∑ x_1 ∈ range 2, ∑ x_2 ∈ range 3, ∑ x_3 ∈ range 2, nucZ x / 10 * refQ x_1 * kerF (refS x_1) (refS x_3) (‖nucR x - nucR x_2‖ ^ 2) * (nucZ x_2 / 10 * refQ x_3)) / 2 ≤ ∑ x_1, ∑ x_2 < x_1, kerF 0 0 (‖x x_1 - x x_2‖ ^ 2)
  have e : ∑ a ∈ range 3, ∑ i ∈ range 2, ∑ b ∈ range 3, ∑ j ∈ range 2, nucZ a / 10 * refQ i * kerF (refS i) (refS j) (‖nucR a - nucR b‖ ^ 2) * (nucZ b / 10 * refQ j) = eRef := by
    simp only [dist_sq]; /-> ⊢ ∑ x ∈ range 3, ∑ x_1 ∈ range 2, ∑ x_2 ∈ range 3, ∑ x_3 ∈ range 2, nucZ x / 10 * refQ x_1 * kerF (refS x_1) (refS x_3) (dsq ((nucR x).ofLp 0 - (nucR x_2).ofLp 0) ((nucR x).ofLp 1 - (nucR x_2).ofLp 1) ((nucR x).ofLp 2 - (nucR x_2).ofLp 2)) * (nucZ x_2 / 10 * refQ x_3) = eRef -/ rfl
  rw [e] at o
  --> o : … - eRef / 2 ≤ …
  have p2 := sum_le_sum (s := univ) fun i _ => sum_le_sum (s := Iio i) fun j hj =>
    (pointwise h (norm_sub_pos_iff.2 (h2 i j (mem_Iio.1 hj).ne'))).2.1
  --> p2 : ∑ i, ∑ i_1 < i, (gsF 2 ‖x i - x i_1‖ + kerF 0 0 (‖x i - x i_1‖ ^ 2) - cShift) ≤ ∑ i, ∑ i_1 < i, 1 / ‖x i - x i_1‖
  have cnt := Kernel.sum_pairs (N := N) (fun _ _ => cShift) (by simp)
  --> cnt : ∑ i, ∑ j, cShift = 2 * ∑ i, ∑ j < i, cShift + ∑ i, cShift
  have p1 : ∑ i, oneV (x i) ≤ ∑ i, (delH + ∑ a ∈ range 3, ∑ k ∈ range 2, nucZ a / 10 * refQ k * kerF 0 (refS k) (‖x i - nucR a‖ ^ 2) -
      (nuclei.map fun n => n.1 / ‖x i - n.2‖).sum) := sum_le_sum fun i _ => by
    --> i : Fin N;  x✝ : i ∈ univ
    --> ⊢ oneV (x i) ≤ delH + ∑ a ∈ range 3, ∑ k ∈ range 2, nucZ a / 10 * refQ k * kerF 0 (refS k) (‖x i - nucR a‖ ^ 2) - (List.map (fun n => n.1 / ‖x i - n.2‖) nuclei).sum
    rw [nuclei_eq, sum_nucleiOf]
    --> ⊢ oneV (x i) ≤ … - ∑ a ∈ range 3, (nucZ a, !₂[nucX a 0, nucX a 1, nucX a 2]).1 / ‖x i - (nucZ a, !₂[nucX a 0, nucX a 1, nucX a 2]).2‖
    change _ ≤ _ - ∑ a ∈ range 3, nucZ a / ‖x i - nucR a‖
    --> ⊢ oneV (x i) ≤ … - ∑ a ∈ range 3, nucZ a / ‖x i - nucR a‖
    have q (a) := (pointwise h (norm_sub_pos_iff.2 (h1 i a))).1
    --> q : ∀ (a : ℕ), 10 / ‖x i - nucR a‖ ≤ epsH / ‖x i - nucR a‖ ^ 2 + gsF 0 ‖x i - nucR a‖ + ∑ i_1 ∈ range 2, refQ i_1 * kerF 0 (refS i_1) (‖x i - nucR a‖ ^ 2)
    simp only [oneV, sum_range_succ, sum_range_zero, div_eq_mul_inv] at q ⊢
    --> q : ∀ (a : ℕ), 10 * ‖x i - nucR a‖⁻¹ ≤ epsH * (‖x i - nucR a‖ ^ 2)⁻¹ + gsF 0 ‖x i - nucR a‖ + (0 + refQ 0 * kerF 0 (refS 0) (‖x i - nucR a‖ ^ 2) + refQ 1 * kerF 0 (refS 1) (‖x i - nucR a‖ ^ 2))
    --> ⊢ (long)
    rw [show nucZ 0 = 7 from rfl, show nucZ 1 = 1 from rfl, show nucZ 2 = 2 from rfl]
    linarith [q 0, q 1, q 2]
  rw [eNuc_eq, coulomb, eZero]
  --> ⊢ eNuc - eRef / 2 - ↑N * (kerF 0 0 0 / 2 + delH) - ↑N * (↑N - 1) / 2 * cShift + ∑ i, oneV (x i) + ∑ i, ∑ j < i, gsF 2 ‖x i - x j‖ ≤ ∑ i, (∑ j < i, 1 / ‖x i - x j‖ - (List.map (fun n => n.1 / ‖x i - n.2‖) nuclei).sum) + eNuc
  simp only [sum_add_distrib, sum_sub_distrib, sub_self, norm_zero, zero_pow two_ne_zero] at o p1 p2 ⊢
  --> o : ∑ x_1, … - ∑ x, kerF 0 0 0 / 2 - eRef / 2 ≤ …
  --> p1 : ∑ i, oneV (x i) ≤ ∑ x, delH + ∑ x_1, ∑ a ∈ range 3, ∑ k ∈ range 2, nucZ a / 10 * refQ k * kerF 0 (refS k) (‖x x_1 - nucR a‖ ^ 2) - ∑ x_1, (List.map (fun n => n.1 / ‖x x_1 - n.2‖) nuclei).sum
  --> p2 : ∑ x_1, ∑ x_2 < x_1, gsF 2 ‖x x_1 - x x_2‖ + ∑ x_1, ∑ x_2 < x_1, kerF 0 0 (‖x x_1 - x x_2‖ ^ 2) - ∑ x, ∑ x < x, cShift ≤ ∑ i, ∑ i_1 < i, 1 / ‖x i - x i_1‖
  --> ⊢ … ≤ ∑ x_1, ∑ j < x_1, 1 / ‖x x_1 - x j‖ - ∑ x_1, (List.map (fun n => n.1 / ‖x x_1 - n.2‖) nuclei).sum + eNuc
  generalize ∑ i : Fin N, ∑ j ∈ Iio i, cShift = t at *
  --> t : ℝ;  cnt : ∑ i, ∑ j, cShift = 2 * t + ∑ i, cShift;  p2 : … - t ≤ ∑ i, ∑ i_1 < i, 1 / ‖x i - x i_1‖
  simp only [sum_const, card_univ, Fintype.card_fin, nsmul_eq_mul] at o p1 cnt
  --> o : … - ↑N * (kerF 0 0 0 / 2) - eRef / 2 ≤ …;  p1 : ∑ i, oneV (x i) ≤ ↑N * delH + … - …
  --> cnt : ↑N * (↑N * cShift) = 2 * t + ↑N * cShift
  linarith

end HN
end
end

-- Module Count
def Count.Facts : Prop :=
  (((Numerics.«ricR» (0 : ℕ)) = (0 : ℝ)) ∧ ((∀ «i» : ℕ, «i» < (Numerics.«ricN») → (((0 : ℝ) ≤ (Numerics.«ricR» «i»)) ∧ (((Numerics.«ricR» «i») < (Numerics.«ricR» («i» + (1 : ℕ)))) ∧ ((Numerics.«ricF» (Numerics.«ricL») «i») = (0 : ℕ))))) ∧ ((0 : ℝ) ≤ (Numerics.«ricR» … (the rest restates the numerics in Lean)
section
noncomputable section
namespace HN
open QM Finset Numerics Real

def baseV (r : ℝ) : ℝ := (delH - (1 + etaB) * gsF 0 r) / kapB
@[fun_prop] theorem baseV_cont : Continuous baseV := by unfold baseV; /-> ⊢ Continuous fun r => (delH - (1 + etaB) * gsF 0 r) / kapB -/ fun_prop

theorem mul_le_max {c x y z : ℝ} (h1 : x ≤ y) (h2 : y ≤ z) : c * y ≤ max (c * z) (c * x) := by
  rcases le_total 0 c with h | h
  --> h : 0 ≤ c
  · exact le_max_of_le_left (by nlinarith)
  --> h : c ≤ 0
  · exact le_max_of_le_right (by nlinarith)

theorem ric_cell {R q : ℝ → ℝ} (hR : Test R) (hq : Continuous q) {a b g h : ℝ} (hab : a < b)
    (H : ∀ r ∈ Set.Icc a b, ricC a b g h ≤ q r) :
    b * h * R b ^ 2 - a * g * R a ^ 2 ≤ ∫ r in a..b, r ^ 2 * deriv R r ^ 2 + q r * R r ^ 2 := by
  have c0 := hR.continuous
  --> c0 : Continuous R
  have c1 : Continuous (deriv R) := hR.smooth.continuous_deriv (by simp)
  unfold ricC at H
  --> H : ∀ r ∈ Set.Icc a b, max (g + g * g) (h + h * h) + max (a * ((h - g) / (b - a))) (b * ((h - g) / (b - a))) ≤ q r
  have e : h = g + (h - g) / (b - a) * (b - a) := by have := sub_pos.2 hab; field_simp; /-> this : 0 < b - a  ⊢ h = g + (h - g) -/ ring
  generalize (h - g) / (b - a) = s at *
  --> s : ℝ;  H : ∀ r ∈ Set.Icc a b, max (g + g * g) (h + h * h) + max (a * s) (b * s) ≤ q r
  --> e : h = g + s * (b - a)
  have := intervalIntegral.sub_le_integral_of_hasDeriv_right_of_le (g := fun r => r * (g + s * (r - a)) * R r ^ 2)
    (φ := fun r => r ^ 2 * deriv R r ^ 2 + q r * R r ^ 2) hab.le (Continuous.continuousOn (by fun_prop))
    (fun r _ => (((hasDerivAt_id' r).fun_mul ((((hasDerivAt_id' r).sub_const a).const_mul s).const_add g)).fun_mul
      ((hR.differentiable r).hasDerivAt.fun_pow 2)).hasDerivWithinAt) (Continuous.integrableOn_Icc (by fun_prop)) (fun r hr => by
      --> r : ℝ;  hr : r ∈ Set.Ioo a b
      --> ⊢ (1 * (g + s * (r - a)) + r * (s * 1)) * R r ^ 2 + r * (g + s * (r - a)) * (↑2 * R r ^ (2 - 1) * deriv R r) ≤ …
      have h1 := H r ⟨hr.1.le, hr.2.le⟩
      --> h1 : max (g + g * g) (h + h * h) + max (a * s) (b * s) ≤ q r
      have h2 := mul_le_max (c := s) hr.1.le hr.2.le
      --> h2 : s * r ≤ max (s * b) (s * a)
      rw [max_comm, mul_comm s a, mul_comm s b] at h2
      --> h2 : s * r ≤ max (a * s) (b * s)
      have bt : (g + s * (r - a) - g) * (g + s * (r - a) - h) ≤ 0 := by
        rw [e]; /-> ⊢ (g + s * (r - a) - g) * (g + s * (r - a) - (g + s * (b - a))) ≤ 0 -/ nlinarith [mul_nonneg (sq_nonneg s) (mul_nonneg (sub_nonneg.2 hr.1.le) (sub_nonneg.2 hr.2.le))]
      generalize g + s * (r - a) = y at *
      --> y : ℝ;  bt : (y - g) * (y - h) ≤ 0
      --> ⊢ (1 * y + r * (s * 1)) * R r ^ 2 + r * y * (↑2 * R r ^ (2 - 1) * deriv R r) ≤ …
      have h3 : y + y * y ≤ max (g + g * g) (h + h * h) := by
        rcases mul_nonpos_iff.1 bt with ⟨u, v⟩ | ⟨u, v⟩ <;> rcases le_total (-1/2) y with w | w
        --> u : 0 ≤ y - g;  v : y - h ≤ 0;  w : -1 / 2 ≤ y
        · exact le_max_of_le_right (by clear e; /-> ⊢ y + y * y ≤ h + h * h -/ nlinarith)
        --> u : 0 ≤ y - g;  v : y - h ≤ 0;  w : y ≤ -1 / 2
        · exact le_max_of_le_left (by clear e; /-> ⊢ y + y * y ≤ g + g * g -/ nlinarith)
        --> u : y - g ≤ 0;  v : 0 ≤ y - h;  w : -1 / 2 ≤ y
        · exact le_max_of_le_left (by clear e; nlinarith)
        --> u : y - g ≤ 0;  v : 0 ≤ y - h;  w : y ≤ -1 / 2
        · exact le_max_of_le_right (by clear e; nlinarith)
      have h4 := mul_le_mul_of_nonneg_right (show y + y * y + s * r ≤ q r by linarith) (sq_nonneg (R r))
      --> h4 : (y + y * y + s * r) * R r ^ 2 ≤ q r * R r ^ 2
      norm_num
      --> ⊢ (y + r * s) * R r ^ 2 + r * y * (2 * R r * deriv R r) ≤ r ^ 2 * deriv R r ^ 2 + q r * R r ^ 2
      linarith [sq_nonneg (r * deriv R r - y * R r)])
  --> this : b * (g + s * (b - a)) * R b ^ 2 - a * (g + s * (a - a)) * R a ^ 2 ≤ ∫ (y : ℝ) in a..b, y ^ 2 * deriv R y ^ 2 + q y * R y ^ 2
  simpa [← e] using this

theorem ric_nonneg (hk : Kern.Facts) (h : Count.Facts) {l} (hl : l < ricL + 1) {R : ℝ → ℝ} (hR : Test R)
    (nodes : ∀ i < ricN, ricF l i ≠ 0 → R (ricR i) = 0) : 0 ≤ radialEnergy (fun _ => 1) baseV l R := by
  obtain ⟨⟨r0, mono, rn⟩, cells, tail, -⟩ := h
  --> r0 : ricR 0 = 0;  mono : ∀ i < ricN, 0 ≤ ricR i ∧ ricR i < ricR (i + 1) ∧ ricF ricL i = 0
  --> rn : 0 ≤ ricR ricN
  --> cells : ∀ l < ricL + 1, 0 ≤ ricG l ricN ∧ ∀ i < ricN, ricC (ricR i) (ricR (i + 1)) (if ricF l i = 0 then ricG l i else 300) (ricG l (i + 1)) ≤ ↑l * (↑l + 1) + 2 * min (ricR i ^ 2 * ricV i) (ricR (i + 1) ^ 2 * ricV i)
  --> tail : (1 + etaB) * ∑ j ∈ range (gsN 0), max (gsC 0 j * rexp (-gsE 0 j * ricR ricN ^ 2)) 0 ≤ delH
  obtain ⟨-, k0, e0, -⟩ := hk.1
  --> k0 : 0 < kapB;  e0 : 0 < etaB
  have c0 := hR.continuous
  --> c0 : Continuous R
  have c1 : Continuous (deriv R) := hR.smooth.continuous_deriv (by simp)
  let q r := (l : ℝ) * (l + 1) + 2 * (r ^ 2 * baseV r)
  have hq : Continuous q := by fun_prop
  let e r := r ^ 2 * deriv R r ^ 2 + q r * R r ^ 2
  have ie : Integrable e := (show Continuous e by fun_prop).integrable_of_hasCompactSupport <| by
    --> ⊢ HasCompactSupport e
    simp only [e, sq]
    --> ⊢ HasCompactSupport fun r => r * r * (deriv R r * deriv R r) + q r * (R r * R r)
    exact hR.compact.deriv.mul_left.mul_left.add hR.compact.mul_left.mul_left
  have ind : ∀ i ≤ ricN, ricR i * ricG l i * R (ricR i) ^ 2 ≤ ∫ r in 0..ricR i, e r := by
    intro i
    --> i : ℕ  ⊢ i ≤ ricN → ricR i * ricG l i * R (ricR i) ^ 2 ≤ ∫ (r : ℝ) in 0..ricR i, e r
    induction i with
    --> ⊢ 0 ≤ ricN → ricR 0 * ricG l 0 * R (ricR 0) ^ 2 ≤ ∫ (r : ℝ) in 0..ricR 0, e r
    | zero => simp [r0]
    | succ i ih =>
      --> ih : i ≤ ricN → ricR i * ricG l i * R (ricR i) ^ 2 ≤ ∫ (r : ℝ) in 0..ricR i, e r
      --> ⊢ i + 1 ≤ ricN → ricR (i + 1) * ricG l (i + 1) * R (ricR (i + 1)) ^ 2 ≤ ∫ (r : ℝ) in 0..ricR (i + 1), e r
      intro hi
      --> hi : i + 1 ≤ ricN
      obtain ⟨a0, ab, -⟩ := mono i hi
      --> a0 : 0 ≤ ricR i;  ab : ricR i < ricR (i + 1)
      have := ric_cell hR hq ab fun r hr => ((cells l hl).2 i hi).trans <| by
        --> r : ℝ;  hr : r ∈ Set.Icc (ricR i) (ricR (i + 1))
        --> ⊢ ↑l * (↑l + 1) + 2 * min (ricR i ^ 2 * ricV i) (ricR (i + 1) ^ 2 * ricV i) ≤ q r
        have s1 : ricR i ^ 2 ≤ r ^ 2 := by gcongr; /-> ⊢ ricR i ≤ r -/ exact hr.1
        have s2 : r ^ 2 ≤ ricR (i + 1) ^ 2 := pow_le_pow_left₀ (a0.trans hr.1) hr.2 2
        have v : ricV i ≤ baseV r := by
          unfold ricV baseV gsF
          --> ⊢ (delH - (1 + etaB) * ∑ j ∈ range (gsN 0), max (gsC 0 j * rexp (-gsE 0 j * ricR i ^ 2)) (gsC 0 j * rexp (-gsE 0 j * ricR (i + 1) ^ 2))) / kapB ≤ (delH - (1 + etaB) * ∑ j ∈ range (gsN 0), gsC 0 j * rexp (-gsE 0 j * r ^ 2)) / kapB
          gcongr with j
          --> j : ℕ;  a✝ : j ∈ range (gsN 0)  ⊢ gsC 0 j * rexp (-gsE 0 j * r ^ 2) ≤ …
          have := gsE_nonneg 0 j
          --> this : 0 ≤ gsE 0 j
          exact mul_le_max (exp_le_exp.2 (by nlinarith)) (exp_le_exp.2 (by nlinarith))
        have : min (ricR i ^ 2 * ricV i) (ricR (i + 1) ^ 2 * ricV i) ≤ r ^ 2 * ricV i := by
          rcases le_total 0 (ricV i) with h | h
          --> h : 0 ≤ ricV i
          · exact min_le_of_left_le (by nlinarith)
          --> h : ricV i ≤ 0
          · exact min_le_of_right_le (by nlinarith)
        simp only [q]; /-> ⊢ … ≤ ↑l * (↑l + 1) + 2 * (r ^ 2 * baseV r) -/ linarith [mul_le_mul_of_nonneg_left v (sq_nonneg r)]
      --> this : ricR (i + 1) * ricG l (i + 1) * R (ricR (i + 1)) ^ 2 - (ricR i * if ricF l i = 0 then ricG l i else 300) * R (ricR i) ^ 2 ≤ ∫ (r : ℝ) in ricR i..ricR (i + 1), r ^ 2 * deriv R r ^ 2 + q r * R r ^ 2
      rw [← intervalIntegral.integral_add_adjacent_intervals (b := ricR i) ie.intervalIntegrable ie.intervalIntegrable]
      --> ⊢ … ≤ (∫ (x : ℝ) in 0..ricR i, e x) + ∫ (x : ℝ) in ricR i..ricR (i + 1), e x
      have ih := ih (by omega)
      --> ih : ricR i * ricG l i * R (ricR i) ^ 2 ≤ ∫ (r : ℝ) in 0..ricR i, e r
      split_ifs at this with hf
      --> hf : ricF l i = 0;  this : … - ricR i * ricG l i * R (ricR i) ^ 2 ≤ …
      · linarith
      --> hf : ¬ricF l i = 0;  this : … - ricR i * 300 * R (ricR i) ^ 2 ≤ …
      · rw [nodes i hi hf] at this ih; /-> ih : ricR i * ricG l i * 0 ^ 2 ≤ ∫ (r : ℝ) in 0..ricR i, e r;  this : … - ricR i * 300 * 0 ^ 2 ≤ … -/ linarith
  have t : 0 ≤ ∫ r in Set.Ioi (ricR ricN), e r := setIntegral_nonneg measurableSet_Ioi fun r hr => by
    --> r : ℝ;  hr : r ∈ Set.Ioi (ricR ricN)  ⊢ 0 ≤ e r
    have s1 : ricR ricN ^ 2 ≤ r ^ 2 := by gcongr; /-> ⊢ ricR ricN ≤ r -/ exact le_of_lt hr
    have : 0 ≤ baseV r := div_nonneg (sub_nonneg.2 (le_trans (by
      --> ⊢ (1 + etaB) * gsF 0 r ≤ (1 + etaB) * ∑ j ∈ range (gsN 0), max (gsC 0 j * rexp (-gsE 0 j * ricR ricN ^ 2)) 0
      unfold gsF; gcongr with j
      --> j : ℕ;  a✝ : j ∈ range (gsN 0)
      --> ⊢ gsC 0 j * rexp (-gsE 0 j * r ^ 2) ≤ max (gsC 0 j * rexp (-gsE 0 j * ricR ricN ^ 2)) 0
      have := gsE_nonneg 0 j
      --> this : 0 ≤ gsE 0 j
      simpa only [mul_zero] using mul_le_max (c := gsC 0 j) (exp_nonneg (-gsE 0 j * r ^ 2)) (exp_le_exp.2 (show _ ≤ -gsE 0 j * ricR ricN ^ 2 by nlinarith))) tail)) k0.le
    simp only [e, q]; /-> ⊢ 0 ≤ r ^ 2 * deriv R r ^ 2 + (↑l * (↑l + 1) + 2 * (r ^ 2 * baseV r)) * R r ^ 2 -/ positivity
  have : radialEnergy (fun _ => 1) baseV l R = (∫ r in Set.Ioi 0, e r) / 2 := by
    rw [radialEnergy, ← integral_div]; congr 1; ext r; simp only [e, q]; /-> r : ℝ  ⊢ 1 * ((r ^ 2 * deriv R r ^ 2 + ↑l * (↑l + 1) * R r ^ 2) / 2) + r ^ 2 * baseV r * R r ^ 2 = (r ^ 2 * deriv R r ^ 2 + (↑l * (↑l + 1) + 2 * (r ^ 2 * baseV r)) * R r ^ 2) / 2 -/ ring
  --> this : radialEnergy (fun x => 1) baseV l R = (∫ (r : ℝ) in Set.Ioi 0, e r) / 2
  rw [this, ← intervalIntegral.integral_interval_add_Ioi (b := ricR ricN) ie.integrableOn ie.integrableOn]
  --> ⊢ 0 ≤ ((∫ (x : ℝ) in 0..ricR ricN, e x) + ∫ (x : ℝ) in Set.Ioi (ricR ricN), e x ∂volume) / 2
  linarith [ind _ le_rfl, mul_nonneg (mul_nonneg rn (cells l hl).1) (sq_nonneg (R (ricR ricN)))]

theorem base_count (hk : Kern.Facts) (h : Count.Facts) (c : Space) :
    FewBelow Trial (form₁ fun x => baseV ‖x - c‖) 0 ricCount := by
  have W : Weight fun x => baseV ‖x - c‖ := by unfold baseV; /-> ⊢ Weight fun x => (delH - (1 + etaB) * gsF 0 ‖x - c‖) / kapB -/ fun_prop
  refine fewBelow_trial W (IndexLE.of_conditions (isL2Form_form₁ W).test.toIsSubspace
    ((range ricL).sigma fun l => Icc (-l : ℤ) l ×ˢ {i ∈ range ricN | ricF l i ≠ 0})
    (fun p f => partialWave c p.1 p.2.1 f (ricR p.2.2)) (fun p _ t f g hf hg => ?_) ?_ fun f hf H => ?_)
  --> p : (_ : ℕ) × ℤ × ℕ
  --> x✝ : p ∈ (range ricL).sigma fun l => Icc (-↑l) ↑l ×ˢ {i ∈ range ricN | ricF l i ≠ 0};  t : ℝ
  --> f g : Space → ℝ;  hf : Test f;  hg : Test g
  --> ⊢ (fun f => partialWave c p.fst p.snd.1 f (ricR p.snd.2)) (t • f + g) = t * (fun f => partialWave c p.fst p.snd.1 f (ricR p.snd.2)) f + (fun f => partialWave c p.fst p.snd.1 f (ricR p.snd.2)) g
  · have := hf.continuous; have := hg.continuous
    --> this✝ : Continuous f;  this : Continuous g
    simp only [partialWave]
    --> ⊢ ∫ (ω : Space), solidHarmonic p.fst p.snd.1 ω * (t • f + g) (c + ricR p.snd.2 • ω) ∂solidAngle = t * ∫ (ω : Space), solidHarmonic p.fst p.snd.1 ω * f (c + ricR p.snd.2 • ω) ∂solidAngle + ∫ (ω : Space), solidHarmonic p.fst p.snd.1 ω * g (c + ricR p.snd.2 • ω) ∂solidAngle
    rw [← integral_const_mul, ← integral_add (integrable_solidAngle (by fun_prop)) (integrable_solidAngle (by fun_prop))]
    --> ⊢ … = ∫ (a : Space), t * (solidHarmonic p.fst p.snd.1 a * f (c + ricR p.snd.2 • a)) + solidHarmonic p.fst p.snd.1 a * g (c + ricR p.snd.2 • a) ∂solidAngle
    congr 1; ext; simp; /-> ⊢ solidHarmonic p.fst p.snd.1 x✝ * (t * f (c + ricR p.snd.2 • x✝) + g (c + ricR p.snd.2 • x✝)) = t * (solidHarmonic p.fst p.snd.1 x✝ * f (c + ricR p.snd.2 • x✝)) + solidHarmonic p.fst p.snd.1 x✝ * g (c + ricR p.snd.2 • x✝) -/ ring
  --> ⊢ #((range ricL).sigma fun l => Icc (-↑l) ↑l ×ˢ {i ∈ range ricN | ricF l i ≠ 0}) ≤ ricCount
  · rw [card_sigma, ricCount]
    --> ⊢ ∑ a ∈ range ricL, #(Icc (-↑a) ↑a ×ˢ {i ∈ range ricN | ricF a i ≠ 0}) ≤ ∑ l ∈ range ricL, (2 * l + 1) * ∑ i ∈ range ricN, if ricF l i = 0 then 0 else 1
    refine (sumr fun l _ => ?_).le
    --> l : ℕ;  x✝ : l < ricL  ⊢ #(Icc (-↑l) ↑l ×ˢ {i ∈ range ricN | ricF l i ≠ 0}) = …
    rw [card_product, card_filter]; congr 1
    --> ⊢ #(Icc (-↑l) ↑l) = 2 * l + 1
    · simp; /-> ⊢ (↑l + 1 + ↑l).toNat = 2 * l + 1 -/ omega
    --> ⊢ (∑ i ∈ range ricN, if ricF l i ≠ 0 then 1 else 0) = ∑ i ∈ range ricN, if ricF l i = 0 then 0 else 1
    · simp only [ite_not]
  --> f : Space → ℝ;  hf : Test f
  --> H : ∀ a ∈ (range ricL).sigma fun l => Icc (-↑l) ↑l ×ˢ {i ∈ range ricN | ricF l i ≠ 0}, partialWave c a.fst a.snd.1 f (ricR a.snd.2) = 0
  --> ⊢ 0 ≤ form₁ (fun x => baseV ‖x - c‖) f f - 0 * ∫ (x : Space), f x ^ 2
  · have := sum_radialEnergy_le (w := fun _ => 1) (v := baseV) c ricL hf (by simp) continuous_const.locallyIntegrable
      (Continuous.locallyIntegrable (by fun_prop)) measurable_const baseV_cont.measurable
      fun R hR => ric_nonneg hk h (by omega) hR fun i hi hn => (hn (h.1.2.1 i hi).2.2).elim
    --> this : ∑ l ∈ range ricL, ∑ m ∈ Icc (-↑l) ↑l, radialEnergy (fun x => 1) baseV l (partialWave c l m f) ≤ ∫ (x : Space), 1 * (gradSq f x / 2) + baseV ‖x - c‖ * f x ^ 2
    refine le_trans (le_trans (sum_nonneg fun l hl => sum_nonneg fun m hm => ?_) this) (le_of_eq ?_)
    --> l : ℕ;  hl : l ∈ range ricL;  m : ℤ;  hm : m ∈ Icc (-↑l) ↑l
    --> ⊢ 0 ≤ radialEnergy (fun x => 1) baseV l (partialWave c l m f)
    · exact ric_nonneg hk h (by simp at hl; omega) (test_partialWave hf ..) fun i hi hn =>
        H ⟨l, m, i⟩ (mem_sigma.2 ⟨hl, mem_product.2 ⟨hm, by simp [hi, hn]⟩⟩)
    --> ⊢ ∫ (x : Space), 1 * (gradSq f x / 2) + baseV ‖x - c‖ * f x ^ 2 = …
    · simp [form₁, gradSq, sum_div, sq]

end HN
end
end

-- Module Poisson
section
noncomputable section
namespace HN
open QM Finset Numerics Real

abbrev GradH := PiLp 2 fun _ : Fin 3 => Lp ℝ 2 (volume : Measure Space)

open Classical in
def gradH (f : Space → ℝ) : GradH :=
  if h : Trial f then .toLp 2 fun k => (Rapid.pd h (unit k)).memLp.toLp _ else 0

theorem inner_gradH {f g : Space → ℝ} (hf : Trial f) (hg : Trial g) :
    inner ℝ (gradH f) (gradH g) = 2 * form₁ (fun _ => 0) f g := by
  rw [form₁_eq (by fun_prop) hf hg]
  --> ⊢ inner ℝ (gradH f) (gradH g) = 2 * (∑ k, (∫ (x : Space), pd (unit k) f x * pd (unit k) g x) / 2 + ∫ (x : Space), 0 * (f x * g x))
  simp only [gradH, hf, hg, dite_true, PiLp.inner_apply, L2.inner_def, zero_mul, integral_zero, add_zero, mul_sum]
  --> ⊢ ∑ x, ∫ (a : Space), inner ℝ (↑↑(MemLp.toLp (pd (unit x) f) ⋯) a) (↑↑(MemLp.toLp (pd (unit x) g) ⋯) a) = ∑ i, 2 * ((∫ (x : Space), pd (unit i) f x * pd (unit i) g x) / 2)
  refine sum_congr rfl fun k _ => ?_
  --> k : Fin 3;  x✝ : k ∈ univ
  --> ⊢ ∫ (a : Space), inner ℝ (↑↑(MemLp.toLp (pd (unit k) f) ⋯) a) (↑↑(MemLp.toLp (pd (unit k) g) ⋯) a) = 2 * ((∫ (x : Space), pd (unit k) f x * pd (unit k) g x) / 2)
  rw [mul_div_cancel₀ _ two_ne_zero]
  --> ⊢ … = ∫ (x : Space), pd (unit k) f x * pd (unit k) g x
  apply integral_congr_ae
  --> ⊢ (fun a => …) =ᵐ[volume] fun a => pd (unit k) f a * pd (unit k) g a
  filter_upwards [(Rapid.pd hf (unit k)).memLp.coeFn_toLp (p := 2), (Rapid.pd hg (unit k)).memLp.coeFn_toLp (p := 2)] with x h1 h2
  --> x : Space;  h1 : ↑↑(MemLp.toLp (pd (unit k) f) ⋯) x = pd (unit k) f x
  --> h2 : ↑↑(MemLp.toLp (pd (unit k) g) ⋯) x = pd (unit k) g x
  --> ⊢ inner ℝ (↑↑(MemLp.toLp (pd (unit k) f) ⋯) x) (↑↑(MemLp.toLp (pd (unit k) g) ⋯) x) = pd (unit k) f x * pd (unit k) g x
  rw [h1, h2]; /-> ⊢ inner ℝ (pd (unit k) f x) (pd (unit k) g x) = pd (unit k) f x * pd (unit k) g x -/ simp [mul_comm]

def curveH (A : Space) (t : ℝ) : GradH := gradH (sg (t ^ 2) A)

theorem inner_curveH (A) {s t : ℝ} (hs : 0 < s) (ht : 0 < t) :
    inner ℝ (curveH A s) (curveH A t) = 6 * (s ^ 2 * t ^ 2 / (s ^ 2 + t ^ 2)) * √(π / (s ^ 2 + t ^ 2)) ^ 3 := by
  rw [curveH, curveH, inner_gradH (sg_trial (by positivity)) (sg_trial (by positivity)),
    kin_sg (by positivity) (by positivity), kin2, ovl2, ovl_eq (by positivity)]
  --> ⊢ 2 * (s ^ 2 * t ^ 2 / (s ^ 2 + t ^ 2) * (3 - 2 * (s ^ 2 * t ^ 2 / (s ^ 2 + t ^ 2)) * ‖A - A‖ ^ 2) * (rexp (-(s ^ 2 * t ^ 2 / (s ^ 2 + t ^ 2)) * ‖A - A‖ ^ 2) * √(π / (s ^ 2 + t ^ 2)) ^ 3)) = …
  simp; /-> ⊢ 2 * (s ^ 2 * t ^ 2 / (s ^ 2 + t ^ 2) * 3 * √(π / (s ^ 2 + t ^ 2)) ^ 3) = … -/ ring

theorem curveH_int (A) {μ : ℝ} (hμ : 0 < μ) : IntegrableOn (curveH A) (Set.Ioc 0 μ) := by
  have cont : ContinuousOn (curveH A) (Set.Ioc 0 μ) := by
    intro t ht
    --> t : ℝ;  ht : t ∈ Set.Ioc 0 μ  ⊢ ContinuousWithinAt (curveH A) (Set.Ioc 0 μ) t
    have t0 := ht.1
    --> t0 : 0 < t
    let k (s t : ℝ) := 6 * (s ^ 2 * t ^ 2 / (s ^ 2 + t ^ 2)) * √(π / (s ^ 2 + t ^ 2)) ^ 3
    have c : ContinuousAt (fun s => √(k s s - 2 * k s t + k t t)) t := by
      simp only [k]; /-> ⊢ ContinuousAt (fun s => √(6 * (s ^ 2 * s ^ 2 / (s ^ 2 + s ^ 2)) * √(π / (s ^ 2 + s ^ 2)) ^ 3 - 2 * (6 * (s ^ 2 * t ^ 2 / (s ^ 2 + t ^ 2)) * √(π / (s ^ 2 + t ^ 2)) ^ 3) + 6 * (t ^ 2 * t ^ 2 / (t ^ 2 + t ^ 2)) * √(π / (t ^ 2 + t ^ 2)) ^ 3)) t -/ fun_prop (disch := positivity)
    have c' := c.continuousWithinAt (s := Set.Ioc 0 μ) |>.tendsto
    --> c' : Filter.Tendsto (fun s => √(k s s - 2 * k s t + k t t)) (nhdsWithin t (Set.Ioc 0 μ)) (nhds √(k t t - 2 * k t t + k t t))
    rw [show k t t - 2 * k t t + k t t = 0 by ring, sqrt_zero] at c'
    --> c' : Filter.Tendsto (fun s => √(k s s - 2 * k s t + k t t)) (nhdsWithin t (Set.Ioc 0 μ)) (nhds 0)
    refine tendsto_iff_norm_sub_tendsto_zero.2 (c'.congr' ?_)
    --> ⊢ (fun s => √(k s s - 2 * k s t + k t t)) =ᶠ[nhdsWithin t (Set.Ioc 0 μ)] fun e => ‖curveH A e - curveH A t‖
    filter_upwards [self_mem_nhdsWithin] with s hs
    --> s : ℝ;  hs : s ∈ Set.Ioc 0 μ  ⊢ √(k s s - 2 * k s t + k t t) = ‖curveH A s - curveH A t‖
    rw [norm_eq_sqrt_real_inner, real_inner_sub_sub_self, inner_curveH A hs.1 hs.1, inner_curveH A hs.1 t0,
      inner_curveH A t0 t0]
  refine ((intervalIntegral.intervalIntegrable_rpow' (r := -(1/2)) (a := 0) (b := μ) (by norm_num)).1.const_mul
    √(3 * √(π / 2) ^ 3)).mono' (cont.aestronglyMeasurable measurableSet_Ioc) ?_
  --> ⊢ ∀ᵐ (a : ℝ) ∂volume.restrict (Set.Ioc 0 μ), ‖curveH A a‖ ≤ √(3 * √(π / 2) ^ 3) * a ^ (-(1 / 2))
  filter_upwards [ae_restrict_mem measurableSet_Ioc] with t ht
  --> t : ℝ;  ht : t ∈ Set.Ioc 0 μ  ⊢ ‖curveH A t‖ ≤ √(3 * √(π / 2) ^ 3) * t ^ (-(1 / 2))
  have t0 := ht.1
  --> t0 : 0 < t
  rw [norm_eq_sqrt_real_inner, inner_curveH A t0 t0, rpow_neg t0.le, ← sqrt_eq_rpow, ← sqrt_inv,
    ← sqrt_mul (by positivity), show π / (t ^ 2 + t ^ 2) = π / 2 / t ^ 2 by field_simp; /-> ⊢ 2 = 1 + 1 -/ norm_num,
    sqrt_div (x := π / 2) (by positivity), sqrt_sq t0.le]
  --> ⊢ √(6 * (t ^ 2 * t ^ 2 / (t ^ 2 + t ^ 2)) * (√(π / 2) / t) ^ 3) ≤ √(3 * √(π / 2) ^ 3 * t⁻¹)
  apply le_of_eq; congr 1; field_simp; /-> ⊢ 6 = (1 + 1) * 3 -/ norm_num

def fieldH (A : Space) (μ : ℝ) : GradH := ∫ t in Set.Ioc 0 μ, curveH A t

theorem inner_fieldH (A) {μ : ℝ} (hμ : 0 < μ) {f : Space → ℝ} (hf : Trial f) :
    inner ℝ (fieldH A μ) (gradH f) = 2 * μ ^ 3 * ∫ x, sg (μ ^ 2) A x * f x := by
  let F (t : ℝ) (x : Space) := (6 * t ^ 2 - 4 * t ^ 4 * ‖x - A‖ ^ 2) * sg (t ^ 2) A x * f x
  have h1 : ∀ t ∈ Set.Ioc 0 μ, inner ℝ (gradH f) (curveH A t) = ∫ x, F t x := fun t ht => by
    --> t : ℝ;  ht : t ∈ Set.Ioc 0 μ  ⊢ inner ℝ (gradH f) (curveH A t) = ∫ (x : Space), F t x
    have t0 : 0 < t ^ 2 := pow_pos ht.1 2
    have tr := sg_trial (A := A) t0
    --> tr : Trial (sg (t ^ 2) A)
    rw [real_inner_comm, curveH, inner_gradH tr hf, green₁ (h := fun x => (3 * t ^ 2 - 2 * t ^ 4 * ‖x - A‖ ^ 2) * sg (t ^ 2) A x) [] (by fun_prop) tr hf
      (Weight.mul_slow (by fun_prop) tr.slow) (fun x _ => by rw [sg_gto]; exact contDiff_gto.contDiffAt) (fun x _ => by rw [lap_sg]; ring), ← integral_const_mul]
    --> ⊢ ∫ (a : Space), 2 * ((3 * t ^ 2 - 2 * t ^ 4 * ‖a - A‖ ^ 2) * sg (t ^ 2) A a * f a) = ∫ (x : Space), F t x
    congr 1; ext x; simp only [F]; /-> x : Space  ⊢ 2 * ((3 * t ^ 2 - 2 * t ^ 4 * ‖x - A‖ ^ 2) * sg (t ^ 2) A x * f x) = (6 * t ^ 2 - 4 * t ^ 4 * ‖x - A‖ ^ 2) * sg (t ^ 2) A x * f x -/ ring
  have fc := hf.continuous
  --> fc : Continuous f
  have int : Integrable (Function.uncurry F) ((volume.restrict (Set.Ioc 0 μ)).prod volume) := by
    have i1 : Integrable (fun t : ℝ => 6 * t ^ 2 + 4 * t ^ 4) (volume.restrict (Set.Ioc 0 μ)) :=
      Continuous.integrableOn_Ioc (by fun_prop)
    have i2 : Integrable fun x => (1 + ‖x - A‖ ^ 2) * |f x| := by fun_prop
    refine (i1.mul_prod i2).mono' (Continuous.aestronglyMeasurable (by simp only [F, sg, Function.uncurry_def]; fun_prop)) (.of_forall fun ⟨t, x⟩ => ?_)
    --> x✝ : ℝ × Space;  t : ℝ;  x : Space
    --> ⊢ ‖Function.uncurry F (t, x)‖ ≤ (6 * (t, x).1 ^ 2 + 4 * (t, x).1 ^ 4) * ((1 + ‖(t, x).2 - A‖ ^ 2) * |f (t, x).2|)
    have e : |sg (t ^ 2) A x| ≤ 1 := by simp [sg]; /-> ⊢ 0 ≤ t ^ 2 * ‖x - A‖ ^ 2 -/ positivity
    have e2 : |6 * t ^ 2 - 4 * t ^ 4 * ‖x - A‖ ^ 2| ≤ (6 * t ^ 2 + 4 * t ^ 4) * (1 + ‖x - A‖ ^ 2) := by
      have : 0 ≤ t ^ 4 * ‖x - A‖ ^ 2 := by positivity
      have : 0 ≤ t ^ 2 * ‖x - A‖ ^ 2 := by positivity
      have : 0 ≤ t ^ 4 := by positivity
      rw [abs_le]; /-> ⊢ -((6 * t ^ 2 + 4 * t ^ 4) * (1 + ‖x - A‖ ^ 2)) ≤ 6 * t ^ 2 - 4 * t ^ 4 * ‖x - A‖ ^ 2 ∧ 6 * t ^ 2 - 4 * t ^ 4 * ‖x - A‖ ^ 2 ≤ … -/ constructor <;> linarith [sq_nonneg t]
    simp only [Function.uncurry, F, norm_eq_abs, abs_mul]
    --> ⊢ |6 * t ^ 2 - 4 * t ^ 4 * ‖x - A‖ ^ 2| * |sg (t ^ 2) A x| * |f x| ≤ (6 * t ^ 2 + 4 * t ^ 4) * ((1 + ‖x - A‖ ^ 2) * |f x|)
    grw [e, e2]; apply le_of_eq; /-> ⊢ (6 * t ^ 2 + 4 * t ^ 4) * (1 + ‖x - A‖ ^ 2) * 1 * |f x| = … -/ ring
  rw [real_inner_comm, fieldH, ← integral_inner (curveH_int A hμ), setIntegral_congr_fun measurableSet_Ioc h1,
    integral_integral_swap int, ← integral_const_mul]
  --> ⊢ ∫ (y : Space), ∫ (x : ℝ) in Set.Ioc 0 μ, F x y = ∫ (a : Space), 2 * μ ^ 3 * (sg (μ ^ 2) A a * f a)
  congr 1; ext x
  --> x : Space  ⊢ ∫ (x_1 : ℝ) in Set.Ioc 0 μ, F x_1 x = 2 * μ ^ 3 * (sg (μ ^ 2) A x * f x)
  rw [← intervalIntegral.integral_of_le hμ.le, intervalIntegral.integral_eq_sub_of_hasDerivAt
    (f := fun t => 2 * t ^ 3 * (sg (t ^ 2) A x * f x))]
  --> ⊢ 2 * μ ^ 3 * (sg (μ ^ 2) A x * f x) - 2 * 0 ^ 3 * (sg (0 ^ 2) A x * f x) = 2 * μ ^ 3 * (sg (μ ^ 2) A x * f x)
  · simp
  --> ⊢ ∀ x_1 ∈ Set.uIcc 0 μ, HasDerivAt (fun t => 2 * t ^ 3 * (sg (t ^ 2) A x * f x)) (F x_1 x) x_1
  · intro t _
    --> t : ℝ;  a✝ : t ∈ Set.uIcc 0 μ  ⊢ HasDerivAt (fun t => 2 * t ^ 3 * (sg (t ^ 2) A x * f x)) (F t x) t
    refine (((hasDerivAt_pow 3 t).const_mul 2).mul ((((hasDerivAt_pow 2 t).neg.mul_const (‖x - A‖ ^ 2)).exp).mul_const (f x))).congr_deriv ?_
    --> ⊢ 2 * (↑3 * t ^ (3 - 1)) * (rexp ((-fun x => x ^ 2) t * ‖x - A‖ ^ 2) * f x) + 2 * t ^ 3 * (rexp ((-fun x => x ^ 2) t * ‖x - A‖ ^ 2) * (-(↑2 * t ^ (2 - 1)) * ‖x - A‖ ^ 2) * f x) = F t x
    simp [F, sg]; /-> ⊢ 2 * (3 * t ^ 2) * (rexp (-(t ^ 2 * ‖x - A‖ ^ 2)) * f x) + -(2 * t ^ 3 * (rexp (-(t ^ 2 * ‖x - A‖ ^ 2)) * (2 * t * ‖x - A‖ ^ 2) * f x)) = (6 * t ^ 2 - 4 * t ^ 4 * ‖x - A‖ ^ 2) * rexp (-(t ^ 2 * ‖x - A‖ ^ 2)) * f x -/ ring
  --> ⊢ IntervalIntegrable (fun x_1 => F x_1 x) volume 0 μ
  · apply Continuous.intervalIntegrable; simp only [F, sg]; /-> ⊢ Continuous fun x_1 => (6 * x_1 ^ 2 - 4 * x_1 ^ 4 * ‖x - A‖ ^ 2) * rexp (-x_1 ^ 2 * ‖x - A‖ ^ 2) * f x -/ fun_prop

theorem inner_fieldH2 (A B) {μ ν : ℝ} (hμ : 0 < μ) (hν : 0 < ν) :
    inner ℝ (fieldH A μ) (fieldH B ν) = π ^ 2 * softCoulomb (μ * ν / √(μ ^ 2 + ν ^ 2)) ‖A - B‖ := by
  have h1 : ∀ t ∈ Set.Ioc 0 ν, inner ℝ (fieldH A μ) (curveH B t) = 2 * μ ^ 3 * ovl2 (μ ^ 2) (t ^ 2) (‖A - B‖ ^ 2) := fun t ht => by
    --> t : ℝ;  ht : t ∈ Set.Ioc 0 ν
    --> ⊢ inner ℝ (fieldH A μ) (curveH B t) = 2 * μ ^ 3 * ovl2 (μ ^ 2) (t ^ 2) (‖A - B‖ ^ 2)
    rw [curveH, inner_fieldH A hμ (sg_trial (pow_pos ht.1 2)), int_sg2 (by positivity) (by positivity)]
  rw [fieldH.eq_1 B, ← integral_inner (curveH_int B hν), setIntegral_congr_fun measurableSet_Ioc h1,
    ← intervalIntegral.integral_of_le hν.le, intervalIntegral.integral_eq_sub_of_hasDerivAt
    (f := fun t => π ^ 2 * softCoulomb (μ * t / √(μ ^ 2 + t ^ 2)) ‖A - B‖)]
  --> ⊢ … - π ^ 2 * softCoulomb (μ * 0 / √(μ ^ 2 + 0 ^ 2)) ‖A - B‖ = π ^ 2 * softCoulomb (μ * ν / √(μ ^ 2 + ν ^ 2)) ‖A - B‖
  · simp [softCoulomb]
  --> ⊢ ∀ x ∈ Set.uIcc 0 ν, HasDerivAt (fun t => π ^ 2 * softCoulomb (μ * t / √(μ ^ 2 + t ^ 2)) ‖A - B‖) (2 * μ ^ 3 * ovl2 (μ ^ 2) (x ^ 2) (‖A - B‖ ^ 2)) x
  · intro t _
    --> t : ℝ;  a✝ : t ∈ Set.uIcc 0 ν  ⊢ HasDerivAt … (2 * μ ^ 3 * ovl2 (μ ^ 2) (t ^ 2) (‖A - B‖ ^ 2)) t
    have p : 0 < μ ^ 2 + t ^ 2 := by positivity
    have q := sqrt_pos.2 p
    --> q : 0 < √(μ ^ 2 + t ^ 2)
    have d := ((hasDerivAt_id' t).const_mul μ).fun_div (((hasDerivAt_pow 2 t).const_add (μ ^ 2)).sqrt p.ne') q.ne'
    --> d : HasDerivAt (fun y => μ * y / √(μ ^ 2 + y ^ 2)) ((μ * 1 * √(μ ^ 2 + t ^ 2) - μ * t * (↑2 * t ^ (2 - 1) / (2 * √(μ ^ 2 + t ^ 2)))) / √(μ ^ 2 + t ^ 2) ^ 2) t
    refine (((Kernel.hasDerivAt_soft _ ‖A - B‖).comp t d).const_mul (π ^ 2)).congr_deriv ?_
    --> ⊢ π ^ 2 * (2 / √π * rexp (-(μ * t / √(μ ^ 2 + t ^ 2)) ^ 2 * ‖A - B‖ ^ 2) * ((μ * 1 * √(μ ^ 2 + t ^ 2) - μ * t * (↑2 * t ^ (2 - 1) / (2 * √(μ ^ 2 + t ^ 2)))) / √(μ ^ 2 + t ^ 2) ^ 2)) = 2 * μ ^ 3 * ovl2 (μ ^ 2) (t ^ 2) (‖A - B‖ ^ 2)
    rw [ovl2, ovl_eq p, div_pow, sq_sqrt p.le, mul_pow, sqrt_div pi_pos.le]
    --> ⊢ π ^ 2 * (2 / √π * rexp (-(μ ^ 2 * t ^ 2 / (μ ^ 2 + t ^ 2)) * ‖A - B‖ ^ 2) * (… / (μ ^ 2 + t ^ 2))) = 2 * μ ^ 3 * (rexp (-(μ ^ 2 * t ^ 2 / (μ ^ 2 + t ^ 2)) * ‖A - B‖ ^ 2) * (√π / √(μ ^ 2 + t ^ 2)) ^ 3)
    have e := sq_sqrt p.le
    --> e : √(μ ^ 2 + t ^ 2) ^ 2 = μ ^ 2 + t ^ 2
    have e2 := sq_sqrt pi_pos.le
    --> e2 : √π ^ 2 = π
    have := sqrt_pos.2 pi_pos
    --> this : 0 < √π
    generalize rexp _ = E; generalize √(μ ^ 2 + t ^ 2) = s at *; generalize √π = P at *
    --> E s : ℝ;  q : 0 < s
    --> d : HasDerivAt (fun y => μ * y / √(μ ^ 2 + y ^ 2)) ((μ * 1 * s - μ * t * (↑2 * t ^ (2 - 1) / (2 * s))) / s ^ 2) t
    --> e : s ^ 2 = μ ^ 2 + t ^ 2;  P : ℝ;  e2 : P ^ 2 = π;  this : 0 < P
    --> ⊢ π ^ 2 * (2 / P * E * ((μ * 1 * s - μ * t * (↑2 * t ^ (2 - 1) / (2 * s))) / (μ ^ 2 + t ^ 2))) = 2 * μ ^ 3 * (E * (P / s) ^ 3)
    rw [← e2]; norm_num; field_simp; rw [e]; /-> ⊢ E * (μ ^ 2 + t ^ 2) * (μ ^ 2 + t ^ 2 - t ^ 2) = E * μ ^ 2 * (μ ^ 2 + t ^ 2) -/ ring
  --> ⊢ IntervalIntegrable (fun x => 2 * μ ^ 3 * ovl2 (μ ^ 2) (x ^ 2) (‖A - B‖ ^ 2)) volume 0 ν
  · apply Continuous.intervalIntegrable; simp only [ovl2, ovl]; /-> ⊢ Continuous fun x => 2 * μ ^ 3 * (rexp (-(μ ^ 2 * x ^ 2 / (μ ^ 2 + x ^ 2)) * ‖A - B‖ ^ 2) * (thePi / (μ ^ 2 + x ^ 2) * √(thePi / (μ ^ 2 + x ^ 2)))) -/ fun_prop (disch := intro x; positivity)

theorem poisson {ι : Type*} (s : Finset ι) (c a : ι → ℝ) (A : ι → Space) (ha : ∀ i ∈ s, 0 < a i)
    {f : Space → ℝ} (hf : Trial f) :
    2 * ∫ x, (∑ i ∈ s, c i * sg (a i) (A i) x) * f x ≤ form₁ (fun _ => 0) f f +
      ∑ i ∈ s, ∑ j ∈ s, c i * (cou2 (a i) (a j) (‖A i - A j‖ ^ 2) / (2 * π)) * c j := by
  let e i := (c i / √(a i) ^ 3) • fieldH (A i) √(a i)
  have h1 : inner ℝ (∑ i ∈ s, e i) (gradH f) = 2 * ∫ x, (∑ i ∈ s, c i * sg (a i) (A i) x) * f x := by
    rw [Calculus.integral_sum_mul _ _ fun i hi => by have := sg_trial (A := A i) (ha i hi); fun_prop, sum_inner, mul_sum]
    --> ⊢ ∑ i ∈ s, inner ℝ (e i) (gradH f) = ∑ i ∈ s, 2 * (c i * ∫ (x : Space), sg (a i) (A i) x * f x)
    refine sum_congr rfl fun i hi => ?_
    --> i : ι;  hi : i ∈ s  ⊢ inner ℝ (e i) (gradH f) = 2 * (c i * ∫ (x : Space), sg (a i) (A i) x * f x)
    have := sqrt_pos.2 (ha i hi)
    --> this : 0 < √(a i)
    simp only [e, real_inner_smul_left, inner_fieldH _ this hf, sq_sqrt (ha i hi).le]; /-> ⊢ c i / √(a i) ^ 3 * (2 * √(a i) ^ 3 * …) = 2 * (c i * ∫ (x : Space), sg (a i) (A i) x * f x) -/ field_simp
  have h2 : inner ℝ (∑ i ∈ s, e i) (∑ i ∈ s, e i) =
      2 * ∑ i ∈ s, ∑ j ∈ s, c i * (cou2 (a i) (a j) (‖A i - A j‖ ^ 2) / (2 * π)) * c j := by
    rw [sum_inner]; simp only [inner_sum, mul_sum]
    --> ⊢ ∑ x ∈ s, ∑ i ∈ s, inner ℝ (e x) (e i) = ∑ x ∈ s, ∑ i ∈ s, 2 * (c x * (cou2 (a x) (a i) (‖A x - A i‖ ^ 2) / (2 * π)) * c i)
    refine sum_congr rfl fun i hi => sum_congr rfl fun j hj => ?_
    --> i : ι;  hi : i ∈ s;  j : ι;  hj : j ∈ s
    --> ⊢ inner ℝ (e i) (e j) = 2 * (c i * (cou2 (a i) (a j) (‖A i - A j‖ ^ 2) / (2 * π)) * c j)
    have p := ha i hi; have q := ha j hj
    --> p : 0 < a i;  q : 0 < a j
    have p' := sqrt_pos.2 p; have q' := sqrt_pos.2 q
    --> p' : 0 < √(a i);  q' : 0 < √(a j)
    simp only [e, real_inner_smul_left, real_inner_smul_right, inner_fieldH2 _ _ p' q', sq_sqrt p.le, sq_sqrt q.le]
    --> ⊢ c j / √(a j) ^ 3 * (c i / √(a i) ^ 3 * (π ^ 2 * softCoulomb (√(a i) * √(a j) / √(a i + a j)) ‖A i - A j‖)) = …
    rw [cou2, nsoft_eq (by positivity) (norm_nonneg _), sqrt_div (by positivity), sqrt_mul p.le, ovl_eq p, ovl_eq q]
    --> ⊢ … = 2 * (c i * (√(π / a i) ^ 3 * √(π / a j) ^ 3 * softCoulomb (√(a i) * √(a j) / √(a i + a j)) ‖A i - A j‖ / (2 * π)) * c j)
    simp only [sqrt_div pi_pos.le]
    --> ⊢ … = 2 * (c i * ((√π / √(a i)) ^ 3 * (√π / √(a j)) ^ 3 * … / (2 * π)) * c j)
    have e2 := sq_sqrt pi_pos.le
    --> e2 : √π ^ 2 = π
    have := sqrt_pos.2 pi_pos
    --> this : 0 < √π
    generalize softCoulomb _ _ = E; generalize √π = P at *
    --> E P : ℝ;  e2 : P ^ 2 = π;  this : 0 < P
    --> ⊢ c j / √(a j) ^ 3 * (c i / √(a i) ^ 3 * (π ^ 2 * E)) = 2 * (c i * ((P / √(a i)) ^ 3 * (P / √(a j)) ^ 3 * E / (2 * π)) * c j)
    rw [← e2]; /-> ⊢ c j / √(a j) ^ 3 * (c i / √(a i) ^ 3 * ((P ^ 2) ^ 2 * E)) = 2 * (c i * (… / (2 * P ^ 2)) * c j) -/ field_simp
  have := real_inner_self_nonneg (x := ∑ i ∈ s, e i - gradH f)
  --> this : 0 ≤ inner ℝ (∑ i ∈ s, e i - gradH f) (∑ i ∈ s, e i - gradH f)
  rw [real_inner_sub_sub_self, h1, h2, inner_gradH hf hf] at this
  --> this : 0 ≤ 2 * ∑ i ∈ s, ∑ j ∈ s, c i * (cou2 (a i) (a j) (‖A i - A j‖ ^ 2) / (2 * π)) * c j - 2 * (2 * ∫ (x : Space), (∑ i ∈ s, c i * sg (a i) (A i) x) * f x) + 2 * form₁ (fun x => 0) f f
  linarith

end HN
end
end

-- Module One
def One.Facts : Prop :=
  (∀ «b» : ℕ, «b» < (2 : ℕ) → (((Numerics.«obP» «b») ≤ (Numerics.«obN» «b»)) ∧ (∀ «m» : ℕ, «m» < (Numerics.«obN» «b») → ((0 : ℝ) < (Numerics.«obB» «b» «m» (0 : ℕ)))))) ∧
  ((((3 : ℕ) * Numerics.«ricCount») + ((Numerics.«obP» (0 : ℕ)) + (Numerics.«obP» (1 : ℕ)))) ≤ ((Numerics.«obM» (0 : ℕ)) + (Numerics.«obM» (1 : ℕ)))) ∧
  (∀ «b» : ℕ, «b» < (2 : ℕ) → (Numerics.psd (Numerics.«obM» «b») fun «i» «j» : ℕ => ((Numerics.«obZ» «b» «i» «j») - (if («i» = «j») then (0.0000000001 : ℝ) else ((0 : ℝ)))))) ∧
  True
section
noncomputable section
namespace HN
open QM Finset Numerics Real

theorem exists_solution {ι κ : Type} [DecidableEq ι] (s : Finset ι) (t : Finset κ) (h : #t ≤ #s) (A : κ → ι → ℝ) (b : κ → ℝ) :
    ∃ (τ : ℝ) (x : ι → ℝ), (τ ≠ 0 ∨ ∃ i ∈ s, x i ≠ 0) ∧ ∀ e ∈ t, ∑ i ∈ s, x i * A e i = τ * b e := by
  let M : Matrix t (Option s) ℝ := fun e o => o.elim (-b e) fun i => A e i
  obtain ⟨v, hv, ne⟩ := Submodule.exists_mem_ne_zero_of_ne_bot (M.mulVecLin.ker_ne_bot_of_finrank_lt (by simpa using h))
  --> v : Option ↥s → ℝ;  hv : v ∈ M.mulVecLin.ker;  ne : v ≠ 0
  refine ⟨v none, fun i => if h : i ∈ s then v (some ⟨i, h⟩) else 0, ?_, fun e he => ?_⟩
  --> ⊢ v none ≠ 0 ∨ ∃ i ∈ s, (fun i => if h : i ∈ s then v (some ⟨i, h⟩) else 0) i ≠ 0
  · obtain ⟨_ | i, hi⟩ := Function.ne_iff.1 ne
    --> hi : v none ≠ 0 none
    · exact .inl hi
    --> i : ↥s;  hi : v (some i) ≠ 0 (some i)
    · exact .inr ⟨i, i.2, by simpa using hi⟩
  --> e : κ;  he : e ∈ t
  --> ⊢ ∑ i ∈ s, (fun i => if h : i ∈ s then v (some ⟨i, h⟩) else 0) i * A e i = v none * b e
  · have : ∑ o, M ⟨e, he⟩ o * v o = 0 := congrFun (LinearMap.mem_ker.1 hv) ⟨e, he⟩
    rw [← sum_coe_sort]
    --> ⊢ ∑ i, (fun i => if h : i ∈ s then v (some ⟨i, h⟩) else 0) ↑i * A e ↑i = v none * b e
    simp [Fintype.sum_option, M, mul_comm] at this ⊢
    --> this : -(b e * v none) + ∑ i ∈ s.attach, A e ↑i * v (some i) = 0
    --> ⊢ ∑ i ∈ s.attach, A e ↑i * v (some i) = b e * v none
    linarith

def obF (x : ℕ → ℕ → ℝ) (y : Space) : ℝ := ∑ β ∈ range 2, ∑ m ∈ range (obN β), x β m * pairG β (obB β m) y
def obI : Finset ((_ : ℕ) × ℕ × ℕ) := (range 2).sigma fun β => range (obN β) ×ˢ range 2
def obPos (i : (_ : ℕ) × ℕ × ℕ) : Space := !₂[obB i.1 i.2.1 1, obB i.1 i.2.1 2, if i.2.2 = 0 then obB i.1 i.2.1 3 else -obB i.1 i.2.1 3]
def obCo (x : ℕ → ℕ → ℝ) (i : (_ : ℕ) × ℕ × ℕ) : ℝ := x i.1 i.2.1 * if i.2.2 = 0 then 1 else sgn i.1
theorem obF_eq (x) : obF x = fun y => ∑ i ∈ obI, obCo x i * sg (obB i.1 i.2.1 0) (obPos i) y := by
  ext y; simp only [obI, sum_sigma, sum_product]
  --> y : Space
  --> ⊢ obF x y = ∑ x_1 ∈ range 2, ∑ x_2 ∈ range (obN x_1), ∑ x_3 ∈ range 2, obCo x ⟨x_1, (x_2, x_3)⟩ * sg (obB x_1 x_2 0) (obPos ⟨x_1, (x_2, x_3)⟩) y
  refine sumr fun β _ => sumr fun m _ => ?_
  --> β : ℕ;  x✝¹ : β < 2;  m : ℕ;  x✝ : m < obN β
  --> ⊢ x β m * pairG β (obB β m) y = ∑ x_1 ∈ range 2, obCo x ⟨β, (m, x_1)⟩ * sg (obB β m 0) (obPos ⟨β, (m, x_1)⟩) y
  simp [sum_range_succ, obCo, obPos, pairG]; /-> ⊢ x β m * (sg (obB β m 0) !₂[obB β m 1, obB β m 2, obB β m 3] y + sgn β * sg (obB β m 0) !₂[obB β m 1, obB β m 2, -obB β m 3] y) = x β m * sg (obB β m 0) !₂[obB β m 1, obB β m 2, obB β m 3] y + x β m * sgn β * sg (obB β m 0) !₂[obB β m 1, obB β m 2, -obB β m 3] y -/ ring
def obKS (t : ℕ) (a : ℝ) (A : Space) (b : ℝ) (B : Space) := obK t a (A 0) (A 1) (A 2) b (B 0) (B 1) (B 2)
def obBil (t : ℕ) (x y : ℕ → ℕ → ℝ) := ∑ β ∈ range 2, ∑ m ∈ range (obN β), ∑ n ∈ range (obN β), x β m * obMat t β m n * y β n

theorem obK_neg (t a x y z b u v w) : obK t a x y (-z) b u v w = obK t a x y z b u v (-w) := by
  have e1 (p q) : dsq p q (-z - w) = dsq p q (z - -w) := by unfold dsq; /-> ⊢ p * p + q * q + (-z - w) * (-z - w) = p * p + q * q + (z - -w) * (z - -w) -/ ring
  have e2 (p q) : dsq p q ((a * -z + b * w) / (a + b) - 0) = dsq p q ((a * z + b * -w) / (a + b) - 0) := by unfold dsq; /-> ⊢ p * p + q * q + ((a * -z + b * w) / (a + b) - 0) * ((a * -z + b * w) / (a + b) - 0) = p * p + q * q + ((a * z + b * -w) / (a + b) - 0) * ((a * z + b * -w) / (a + b) - 0) -/ ring
  simp only [obK, potK, e1, e2]

theorem obK_comm (t a x y z b u v w) : obK t a x y z b u v w = obK t b u v w a x y z := by
  have e : dsq (x - u) (y - v) (z - w) = dsq (u - x) (v - y) (w - z) := by unfold dsq; /-> ⊢ (x - u) * (x - u) + (y - v) * (y - v) + (z - w) * (z - w) = (u - x) * (u - x) + (v - y) * (v - y) + (w - z) * (w - z) -/ ring
  simp only [obK, potK, ovl2, kin2, cou2, e, add_comm a b, mul_comm a b, add_comm (a * _) (b * _), mul_comm (ovl a) (ovl b)]

theorem obMat_eq (t) {β m n} (hm : m < obN β) (hn : n < obN β) : obMat t β m n = 2 * (obK2 t β m n (obB β n 3) + sgn β * obK2 t β m n (-obB β n 3)) := by
  wlog le : n ≤ m
  --> this : ∀ (t : ℕ) {β m n : ℕ}, m < obN β → n < obN β → n ≤ m → obMat t β m n = 2 * (obK2 t β m n (obB β n 3) + sgn β * obK2 t β m n (-obB β n 3))
  --> le : ¬n ≤ m
  · rw [obMat, max_comm, min_comm, ← obMat.eq_1, this t hn hm (by omega)]
    --> ⊢ 2 * (obK2 t β n m (obB β m 3) + sgn β * obK2 t β n m (-obB β m 3)) = …
    simp only [obK2, obK_comm t (obB β n 0), obK_neg]
  --> le : n ≤ m
  rw [obMat, max_eq_left le, min_eq_right le, obMat0, if_pos ⟨hm, le⟩]
  --> ⊢ (if obB β m 3 = 0 ∨ obB β n 3 = 0 then 2 * (1 + sgn β) * obK2 t β m n (obB β n 3) else …) = 2 * (obK2 t β m n (obB β n 3) + sgn β * obK2 t β m n (-obB β n 3))
  split_ifs with z; swap; /-> z : ¬(obB β m 3 = 0 ∨ obB β n 3 = 0)  ⊢ 2 * (obK2 t β m n (obB β n 3) + sgn β * obK2 t β m n (-obB β n 3)) = 2 * (obK2 t β m n (obB β n 3) + sgn β * obK2 t β m n (-obB β n 3)) -/ rfl
  --> z : obB β m 3 = 0 ∨ obB β n 3 = 0
  --> ⊢ 2 * (1 + sgn β) * obK2 t β m n (obB β n 3) = 2 * (obK2 t β m n (obB β n 3) + sgn β * obK2 t β m n (-obB β n 3))
  rcases z with z | z
  --> z : obB β m 3 = 0
  · simp only [obK2, ← obK_neg, z, neg_zero]; /-> ⊢ 2 * (1 + sgn β) * obK t (obB β m 0) (obB β m 1) (obB β m 2) 0 (obB β n 0) (obB β n 1) (obB β n 2) (obB β n 3) = 2 * (obK t (obB β m 0) (obB β m 1) (obB β m 2) 0 (obB β n 0) (obB β n 1) (obB β n 2) (obB β n 3) + sgn β * obK t (obB β m 0) (obB β m 1) (obB β m 2) 0 (obB β n 0) (obB β n 1) (obB β n 2) (obB β n 3)) -/ ring
  --> z : obB β n 3 = 0
  · simp only [z, neg_zero]; /-> ⊢ 2 * (1 + sgn β) * obK2 t β m n 0 = 2 * (obK2 t β m n 0 + sgn β * obK2 t β m n 0) -/ ring

theorem obBil_eq (t x y) : ∑ i ∈ obI, ∑ j ∈ obI, obCo x i * obKS t (obB i.1 i.2.1 0) (obPos i) (obB j.1 j.2.1 0) (obPos j) * obCo y j = obBil t x y := by
  simp only [obI, sum_sigma, sum_product]
  --> ⊢ ∑ x_1 ∈ range 2, ∑ x_2 ∈ range (obN x_1), ∑ x_3 ∈ range 2, ∑ x_4 ∈ range 2, ∑ x_5 ∈ range (obN x_4), ∑ x_6 ∈ range 2, obCo x ⟨x_1, (x_2, x_3)⟩ * obKS t (obB x_1 x_2 0) (obPos ⟨x_1, (x_2, x_3)⟩) (obB x_4 x_5 0) (obPos ⟨x_4, (x_5, x_6)⟩) * obCo y ⟨x_4, (x_5, x_6)⟩ = obBil t x y
  refine sumr fun β hβ => sumr fun m hm => ?_
  --> β : ℕ;  hβ : β < 2;  m : ℕ;  hm : m < obN β
  --> ⊢ ∑ x_1 ∈ range 2, ∑ x_2 ∈ range 2, ∑ x_3 ∈ range (obN x_2), ∑ x_4 ∈ range 2, obCo x ⟨β, (m, x_1)⟩ * obKS t (obB β m 0) (obPos ⟨β, (m, x_1)⟩) (obB x_2 x_3 0) (obPos ⟨x_2, (x_3, x_4)⟩) * obCo y ⟨x_2, (x_3, x_4)⟩ = ∑ n ∈ range (obN β), x β m * obMat t β m n * y β n
  rw [sum_comm, sum_eq_single_of_mem β (mem_range.2 hβ)]
  --> ⊢ ∑ x_1 ∈ range 2, ∑ x_2 ∈ range (obN β), ∑ x_3 ∈ range 2, obCo x ⟨β, (m, x_1)⟩ * obKS t (obB β m 0) (obPos ⟨β, (m, x_1)⟩) (obB β x_2 0) (obPos ⟨β, (x_2, x_3)⟩) * obCo y ⟨β, (x_2, x_3)⟩ = …
  · rw [sum_comm]; refine sumr fun n hn => ?_
    --> n : ℕ;  hn : n < obN β
    --> ⊢ ∑ x_1 ∈ range 2, ∑ x_2 ∈ range 2, obCo x ⟨β, (m, x_1)⟩ * obKS t (obB β m 0) (obPos ⟨β, (m, x_1)⟩) (obB β n 0) (obPos ⟨β, (n, x_2)⟩) * obCo y ⟨β, (n, x_2)⟩ = x β m * obMat t β m n * y β n
    simp [sum_range_succ, obCo, obPos, obKS, obK_neg, obMat_eq t hm hn, obK2, sgn]
    split <;> ring
  --> ⊢ ∀ b ∈ range 2, b ≠ β → ∑ x_1 ∈ range 2, ∑ x_2 ∈ range (obN b), ∑ x_3 ∈ range 2, obCo x ⟨β, (m, x_1)⟩ * obKS t (obB β m 0) (obPos ⟨β, (m, x_1)⟩) (obB b x_2 0) (obPos ⟨b, (x_2, x_3)⟩) * obCo y ⟨b, (x_2, x_3)⟩ = 0
  · intro γ hγ ne
    --> γ : ℕ;  hγ : γ ∈ range 2;  ne : γ ≠ β
    --> ⊢ ∑ x_1 ∈ range 2, ∑ x_2 ∈ range (obN γ), ∑ x_3 ∈ range 2, obCo x ⟨β, (m, x_1)⟩ * obKS t (obB β m 0) (obPos ⟨β, (m, x_1)⟩) (obB γ x_2 0) (obPos ⟨γ, (x_2, x_3)⟩) * obCo y ⟨γ, (x_2, x_3)⟩ = 0
    rw [sum_comm]; refine sum_eq_zero fun n _ => ?_
    --> n : ℕ;  x✝ : n ∈ range (obN γ)
    --> ⊢ ∑ x_1 ∈ range 2, ∑ x_2 ∈ range 2, obCo x ⟨β, (m, x_1)⟩ * obKS t (obB β m 0) (obPos ⟨β, (m, x_1)⟩) (obB γ n 0) (obPos ⟨γ, (n, x_2)⟩) * obCo y ⟨γ, (n, x_2)⟩ = 0
    have : sgn γ = -sgn β := by rw [mem_range] at hγ; /-> hγ : γ < 2 -/ interval_cases β <;> interval_cases γ <;> simp [sgn] at ne ⊢
    simp [sum_range_succ, obCo, obPos, obKS, obK_neg, this]
    unfold sgn; split <;> ring

theorem pot_sg {a b : ℝ} (ha : 0 < a) (hb : 0 < b) (A B : Space) (l c) :
    ∫ x, gsF l ‖x - nucR c‖ * (sg a A x * sg b B x) = potK l c a (A 0) (A 1) (A 2) b (B 0) (B 1) (B 2) := by
  have hp : 0 < a + b := by positivity
  simp only [sg_mul hp, mul_left_comm (gsF _ _), integral_const_mul]
  --> ⊢ rexp (-(a * b / (a + b)) * ‖A - B‖ ^ 2) * ∫ (a_1 : Space), gsF l ‖a_1 - nucR c‖ * sg (a + b) (productCentre a A b B) a_1 = …
  change _ * ∫ x, (∑ j ∈ range (gsN l), gsC l j * sg (gsE l j) (nucR c) x) * _ = _
  --> ⊢ … * ∫ (x : Space), (∑ j ∈ range (gsN l), gsC l j * sg (gsE l j) (nucR c) x) * sg (a + b) (productCentre a A b B) x = …
  rw [Calculus.integral_sum_mul _ _ fun j _ => ((sg_rapid hp).slow_mul (sg_slow (gsE_nonneg l j))).integrable]
  --> ⊢ … * ∑ i ∈ range (gsN l), gsC l i * ∫ (x : Space), sg (gsE l i) (nucR c) x * … = …
  simp only [mul_comm (sg (gsE _ _) _ _), int_sg2 hp (gsE_nonneg _ _), dist_sq]; /-> ⊢ rexp (-(a * b / (a + b)) * dsq (A.ofLp 0 - B.ofLp 0) (A.ofLp 1 - B.ofLp 1) (A.ofLp 2 - B.ofLp 2)) * ∑ x ∈ range (gsN l), gsC l x * ovl2 (a + b) (gsE l x) (dsq ((productCentre a A b B).ofLp 0 - (nucR c).ofLp 0) ((productCentre a A b B).ofLp 1 - (nucR c).ofLp 1) ((productCentre a A b B).ofLp 2 - (nucR c).ofLp 2)) = … -/ rfl

def fS (f g : Space → ℝ) := ∫ x, f x * g x
def fT (f g : Space → ℝ) := form₁ (fun _ => 0) f g
def fU (l a : ℕ) (f g : Space → ℝ) := ∫ x, gsF l ‖x - nucR a‖ * (f x * g x)
theorem fS_form : IsForm Trial fS := isForm_overlap.mono isSubspace_trial fun _ h => h.memLp
theorem fT_form : IsForm Trial fT := (isL2Form_form₁ (.const 0)).toIsForm
theorem fU_form (l a) : IsForm Trial (fU l a) := isForm_potential (by fun_prop)

theorem form_two {Q : (Space → ℝ) → (Space → ℝ) → ℝ} (hQ : IsForm Trial Q) {f g y : Space → ℝ} (hf : Trial f) (hg : Trial g) (hy : Trial y) (s t : ℝ) :
    Q y (s • f + t • g) = s * Q y f + t * Q y g := by
  simpa using (hQ.linear y hy).map_sum hQ.toIsSubspace (s := univ) (v := ![f, g]) (by simp [Fin.forall_fin_two, hf, hg]) ![s, t]
theorem trial_two {f g : Space → ℝ} (hf : Trial f) (hg : Trial g) (s t : ℝ) : Trial (s • f + t • g) :=
  (hf.const_mul s).add (hg.const_mul t)
theorem form_sq {Q : (Space → ℝ) → (Space → ℝ) → ℝ} (hQ : IsForm Trial Q) {f g : Space → ℝ} (hf : Trial f) (hg : Trial g) (s t : ℝ) :
    Q (s • f + t • g) (s • f + t • g) = s ^ 2 * Q f f + 2 * s * t * Q g f + t ^ 2 * Q g g := by
  have := trial_two hf hg s t
  --> this : Trial (s • f + t • g)
  rw [form_two hQ hf hg this, hQ.symm _ f this hf, hQ.symm _ g this hg, form_two hQ hf hg hf, form_two hQ hf hg hg, hQ.symm f g hf hg]; /-> ⊢ s * (s * Q f f + t * Q g f) + t * (s * Q g f + t * Q g g) = s ^ 2 * Q f f + 2 * s * t * Q g f + t ^ 2 * Q g g -/ ring

section
variable (h : One.Facts)
include h
theorem obI_pos : ∀ i ∈ obI, 0 < obB i.1 i.2.1 0 := fun i hi => by
  --> ⊢ 0 < obB i.fst i.snd.1 0
  simp only [obI, mem_sigma, mem_product, mem_range] at hi
  --> hi : i.fst < 2 ∧ i.snd.1 < obN i.fst ∧ i.snd.2 < 2
  exact (h.1 _ hi.1).2 _ hi.2.1
theorem obF_trial (x) : Trial (obF x) := obF_eq x ▸ .sum _ fun i hi => (sg_trial (obI_pos h i hi)).const_mul _

theorem obF_form {Q t} (hQ : IsForm Trial Q) (H : ∀ a A b B, 0 < a → 0 < b → Q (sg a A) (sg b B) = obKS t a A b B) (x y) :
    Q (obF x) (obF y) = obBil t x y := by
  have e (x) : obF x = ∑ i ∈ obI, obCo x i • sg (obB i.1 i.2.1 0) (obPos i) := by rw [obF_eq]; ext; /-> x✝ : Space  ⊢ ∑ i ∈ obI, obCo x i * sg (obB i.fst i.snd.1 0) (obPos i) x✝ = (∑ i ∈ obI, …) x✝ -/ simp
  have tr (i) (hi : i ∈ obI) := sg_trial (A := obPos i) (obI_pos h i hi)
  --> tr : ∀ i ∈ obI, Trial (sg (obB i.fst i.snd.1 0) (obPos i))
  rw [← obBil_eq, e x, hQ.sum_left tr (obF_trial h y)]
  --> ⊢ ∑ a ∈ obI, obCo x a * Q (sg (obB a.fst a.snd.1 0) (obPos a)) (obF y) = ∑ i ∈ obI, ∑ j ∈ obI, obCo x i * obKS t (obB i.fst i.snd.1 0) (obPos i) (obB j.fst j.snd.1 0) (obPos j) * obCo y j
  refine sum_congr rfl fun i hi => ?_
  --> i : (_ : ℕ) × ℕ × ℕ;  hi : i ∈ obI  ⊢ obCo x i * Q (sg (obB i.fst i.snd.1 0) (obPos i)) (obF y) = …
  rw [e y, (hQ.linear _ (tr i hi)).map_sum hQ.toIsSubspace tr, mul_sum]
  --> ⊢ ∑ i_1 ∈ obI, obCo x i * (obCo y i_1 * Q … (sg (obB i_1.fst i_1.snd.1 0) (obPos i_1))) = …
  refine sum_congr rfl fun j hj => ?_
  --> j : (_ : ℕ) × ℕ × ℕ;  hj : j ∈ obI
  --> ⊢ obCo x i * (obCo y j * Q … (sg (obB j.fst j.snd.1 0) (obPos j))) = …
  rw [H _ _ _ _ (obI_pos h i hi) (obI_pos h j hj)]; /-> ⊢ obCo x i * (obCo y j * …) = obCo x i * obKS t (obB i.fst i.snd.1 0) (obPos i) (obB j.fst j.snd.1 0) (obPos j) * obCo y j -/ ring

theorem obF_left {Q f} (hQ : IsForm Trial Q) (hf : Trial f) (x) :
    Q (obF x) f = ∑ β ∈ range 2, ∑ m ∈ range (obN β), x β m * Q (pairG β (obB β m)) f := by
  have e : obF x = ∑ i ∈ (range 2).sigma fun β => range (obN β), x i.1 i.2 • pairG i.1 (obB i.1 i.2) := by
    ext; /-> x✝ : Space  ⊢ obF x x✝ = (∑ i ∈ (range 2).sigma fun β => range (obN β), x i.fst i.snd • pairG i.fst (obB i.fst i.snd)) x✝ -/ simp [obF, sum_sigma]
  rw [e, hQ.sum_left (fun i hi => pairG_trial _ (by simp only [mem_sigma, mem_range] at hi; exact (h.1 _ hi.1).2 _ hi.2)) hf, sum_sigma]
end

def obAp (D : ℕ → ℕ → ℕ → ℝ) (x : ℕ → ℕ → ℝ) (β m : ℕ) : ℝ := ∑ i ∈ range (obM β), x β i * D β i m

theorem obSand_eq (t d e : ℕ) (ok : t < 6 ∧ e = t ∨ t = 6 ∧ e < 3 ∨ t = 7 ∧ e < 3 ∨ t = 8 ∧ e = 7 ∨ t = 6 ∧ e = 6 ∨ t = 7 ∧ e = 6) (x : ℕ → ℕ → ℝ) :
    ∑ β ∈ range 2, quad (obM β) (obSand t d e β) (x β) = obBil t (obAp (obD d) x) (obAp (obD e) x) := by
  refine sumr fun β _ => ?_
  --> β : ℕ;  x✝ : β < 2
  --> ⊢ quad (obM β) (obSand t d e β) (x β) = ∑ m ∈ range (obN β), ∑ n ∈ range (obN β), obAp (obD d) x β m * obMat t β m n * obAp (obD e) x β n
  unfold obSand; rw [quad_sum]; refine sumr fun m hm => ?_
  --> m : ℕ;  hm : m < obN β  ⊢ quad (obM β) (fun i j => obD d β i m * obMD t e β j m) (x β) = …
  simp only [quad_outer, mul_assoc, ← mul_sum]; congr 1
  --> ⊢ ∑ i ∈ range (obM β), obD d β i m * x β i = obAp (obD d) x β m
  · simp [obAp, mul_comm]
  --> ⊢ ∑ i ∈ range (obM β), obMD t e β i m * x β i = ∑ i ∈ range (obN β), obMat t β m i * obAp (obD e) x β i
  · simp only [obAp, mul_sum]; rw [sum_comm]; refine sumr fun j hj => ?_
    --> j : ℕ;  hj : j < obM β
    --> ⊢ obMD t e β j m * x β j = ∑ x_1 ∈ range (obN β), obMat t β m x_1 * (x β j * obD e β j x_1)
    rw [obMD, if_pos ⟨hj, hm, ok⟩, obSand0, sum_mul]; /-> ⊢ ∑ i ∈ range (obN β), obMat t β m i * obD e β j i * x β j = … -/ exact sumr fun _ _ => by ring

theorem oneV_le (hk : Kern.Facts) {f} (hf : Test f) :
    (1 - 8 * epsH) * fT f f + delH * fS f f - ∑ a ∈ range 3, nucZ a / 10 * fU 0 a f f ≤ form₁ oneV f f := by
  have e : ∫ x, oneV x * f x ^ 2 = delH * (∫ x, f x ^ 2) - ∑ a ∈ range 3, nucZ a / 10 * (epsH * (∫ x, 1 / ‖x - nucR a‖ ^ 2 * f x ^ 2) + ∫ x, gsF 0 ‖x - nucR a‖ * f x ^ 2) := by
    simp only [oneV, sub_mul, sum_mul, mul_assoc, add_mul]
    --> ⊢ ∫ (x : Space), delH * f x ^ 2 - ∑ x_1 ∈ range 3, nucZ x_1 / 10 * (epsH * (1 / ‖x - nucR x_1‖ ^ 2 * f x ^ 2) + gsF 0 ‖x - nucR x_1‖ * f x ^ 2) = …
    simp (disch := fun_prop) only [integral_add, integral_sub, integral_finsetSum, integral_const_mul]
  have q (a) := mul_le_mul_of_nonneg_left (hardy hf (nucR a)) hk.1.1.le
  --> q : ∀ (a : ℕ), epsH * ∫ (x : Space), 1 / ‖x - nucR a‖ ^ 2 * f x ^ 2 ≤ epsH * (4 * ∫ (x : Space), gradSq f x)
  rw [fT, form₁_self oneV_weight hf.trial, form₁_self (.const 0) hf.trial, e]
  --> ⊢ (1 - 8 * epsH) * ((∫ (x : Space), gradSq f x) / 2 + ∫ (x : Space), 0 * f x ^ 2) + delH * fS f f - … ≤ (∫ (x : Space), gradSq f x) / 2 + ((delH * ∫ (x : Space), f x ^ 2) - ∑ a ∈ range 3, nucZ a / 10 * ((epsH * ∫ (x : Space), 1 / ‖x - nucR a‖ ^ 2 * f x ^ 2) + ∫ (x : Space), gsF 0 ‖x - nucR a‖ * f x ^ 2))
  simp only [fS, fU, ← sq, sum_range_succ, sum_range_zero, zero_mul, integral_zero]
  rw [show nucZ 0 = 7 from rfl, show nucZ 1 = 1 from rfl, show nucZ 2 = 2 from rfl]
  linarith [q 0, q 1, q 2]

theorem centre_step (hk : Kern.Facts) {f u y} (hf : Trial f) (hu : Trial u) (hy : Trial y) (a)
    (H : 0 ≤ form₁ (fun x => baseV ‖x - nucR a‖) ((1 : ℝ) • f + (-1 : ℝ) • u) ((1 : ℝ) • f + (-1 : ℝ) • u)) :
    2 * kapB * fT u f + 2 * delH * fS u f + 2 * fS y f - (1 / etaB * ((1 + etaB) * (fU 0 a u u + 2 * fS y u) + fU 1 a y y) + kapB * fT u u + delH * fS u u)
      ≤ kapB * fT f f + delH * fS f f - fU 0 a f f := by
  obtain ⟨-, k0, e0, -⟩ := hk.1
  --> k0 : 0 < kapB;  e0 : 0 < etaB
  have e (g) (hg : Trial g) : kapB * form₁ (fun x => baseV ‖x - nucR a‖) g g = kapB * fT g g + delH * fS g g - (1 + etaB) * fU 0 a g g := by
    rw [fT, form₁_self (by unfold baseV; fun_prop) hg, form₁_self (.const 0) hg]
    --> ⊢ kapB * ((∫ (x : Space), gradSq g x) / 2 + ∫ (x : Space), baseV ‖x - nucR a‖ * g x ^ 2) = kapB * ((∫ (x : Space), gradSq g x) / 2 + ∫ (x : Space), 0 * g x ^ 2) + delH * fS g g - (1 + etaB) * fU 0 a g g
    simp only [baseV, div_mul_eq_mul_div, sub_mul, mul_assoc, integral_div, sq, fS, fU, zero_mul, integral_zero]
    --> ⊢ kapB * ((∫ (x : Space), gradSq g x) / 2 + (∫ (a_1 : Space), delH * (g a_1 * g a_1) - (1 + etaB) * (gsF 0 ‖a_1 - nucR a‖ * (g a_1 * g a_1))) / kapB) = (kapB * ((∫ (x : Space), gradSq g x) / 2 + 0) + delH * ∫ (x : Space), g x * g x) - (1 + etaB) * ∫ (x : Space), gsF 0 ‖x - nucR a‖ * (g x * g x)
    simp (disch := fun_prop) only [integral_sub, integral_const_mul]
    --> ⊢ kapB * ((∫ (x : Space), gradSq g x) / 2 + ((delH * ∫ (a : Space), g a * g a) - (1 + etaB) * ∫ (a_1 : Space), gsF 0 ‖a_1 - nucR a‖ * (g a_1 * g a_1)) / kapB) = …
    field_simp; /-> ⊢ (kapB * ∫ (x : Space), gradSq g x) + 2 * ((delH * ∫ (a : Space), g a ^ 2) - (1 + etaB) * ∫ (a_1 : Space), gsF 0 ‖a_1 - nucR a‖ * g a_1 ^ 2) = (kapB * ((∫ (x : Space), gradSq g x) + 2 * 0) + 2 * delH * ∫ (a : Space), g a ^ 2) - 2 * (1 + etaB) * ∫ (a_1 : Space), gsF 0 ‖a_1 - nucR a‖ * g a_1 ^ 2 -/ ring
  have Y (g) (hg : Trial g) : 2 * fS y g ≤ fU 0 a g g + fU 1 a y y := by
    unfold fS fU
    --> ⊢ 2 * ∫ (x : Space), y x * g x ≤ (∫ (x : Space), gsF 0 ‖x - nucR a‖ * (g x * g x)) + ∫ (x : Space), gsF 1 ‖x - nucR a‖ * (y x * y x)
    rw [← integral_const_mul, ← integral_add (by fun_prop) (by fun_prop)]
    --> ⊢ ∫ (a : Space), 2 * (y a * g a) ≤ ∫ (a_1 : Space), gsF 0 ‖a_1 - nucR a‖ * (g a_1 * g a_1) + gsF 1 ‖a_1 - nucR a‖ * (y a_1 * y a_1)
    refine integral_mono_ae (by fun_prop) (by fun_prop) ?_
    --> ⊢ (fun a => 2 * (y a * g a)) ≤ᵐ[volume] fun a_1 => …
    filter_upwards [volume.ae_ne (nucR a)] with x hx
    --> x : Space;  hx : x ≠ nucR a
    --> ⊢ 2 * (y x * g x) ≤ gsF 0 ‖x - nucR a‖ * (g x * g x) + gsF 1 ‖x - nucR a‖ * (y x * y x)
    have := pointwise hk (norm_sub_pos_iff.2 hx)
    --> this : 10 / ‖x - nucR a‖ ≤ epsH / ‖x - nucR a‖ ^ 2 + gsF 0 ‖x - nucR a‖ + ∑ i ∈ range 2, refQ i * kerF 0 (refS i) (‖x - nucR a‖ ^ 2) ∧ gsF 2 ‖x - nucR a‖ + kerF 0 0 (‖x - nucR a‖ ^ 2) - cShift ≤ 1 / ‖x - nucR a‖ ∧ 0 ≤ gsF 0 ‖x - nucR a‖ ∧ 0 ≤ gsF 2 ‖x - nucR a‖ ∧ 1 ≤ gsF 1 ‖x - nucR a‖ * gsF 0 ‖x - nucR a‖ ∧ 1 ≤ gsF 3 ‖x - nucR a‖ * gsF 2 ‖x - nucR a‖
    exact young this.2.2.1 this.2.2.2.2.1 _ _
  have h1 := mul_nonneg k0.le H
  --> h1 : 0 ≤ kapB * form₁ (fun x => baseV ‖x - nucR a‖) (1 • f + -1 • u) (1 • f + -1 • u)
  rw [e _ (trial_two hf hu _ _), form_sq fT_form hf hu, form_sq fS_form hf hu, form_sq (fU_form _ _) hf hu] at h1
  --> h1 : 0 ≤ kapB * (1 ^ 2 * fT f f + 2 * 1 * -1 * fT u f + (-1) ^ 2 * fT u u) + delH * (1 ^ 2 * fS f f + 2 * 1 * -1 * fS u f + (-1) ^ 2 * fS u u) - (1 + etaB) * (1 ^ 2 * fU 0 a f f + 2 * 1 * -1 * fU 0 a u f + (-1) ^ 2 * fU 0 a u u)
  have h2 := Y _ (trial_two hf hu etaB (-(1 + etaB)))
  --> h2 : 2 * fS y (etaB • f + -(1 + etaB) • u) ≤ fU 0 a (etaB • f + -(1 + etaB) • u) (etaB • f + -(1 + etaB) • u) + fU 1 a y y
  rw [form_sq (fU_form _ _) hf hu, form_two fS_form hf hu hy] at h2
  --> h2 : 2 * (etaB * fS y f + -(1 + etaB) * fS y u) ≤ etaB ^ 2 * fU 0 a f f + 2 * etaB * -(1 + etaB) * fU 0 a u f + (-(1 + etaB)) ^ 2 * fU 0 a u u + fU 1 a y y
  have h3 := mul_nonneg e0.le h1
  --> h3 : 0 ≤ etaB * (kapB * (1 ^ 2 * fT f f + 2 * 1 * -1 * fT u f + (-1) ^ 2 * fT u u) + delH * (1 ^ 2 * fS f f + 2 * 1 * -1 * fS u f + (-1) ^ 2 * fS u u) - (1 + etaB) * (1 ^ 2 * fU 0 a f f + 2 * 1 * -1 * fU 0 a u f + (-1) ^ 2 * fU 0 a u u))
  refine le_of_mul_le_mul_left ?_ e0
  --> ⊢ etaB * (… - …) ≤ etaB * (kapB * fT f f + delH * fS f f - fU 0 a f f)
  have c : etaB * (1 / etaB) = 1 := by field_simp
  linear_combination h2 + h3 - ((1 + etaB) * (fU 0 a u u + 2 * fS y u) + fU 1 a y y) * c

theorem one_body (hk : Kern.Facts) (hc : Count.Facts) (h : One.Facts) {f₀} (hf₀ : Test f₀) :
    ∑ β ∈ range 2, quad (obP β) (obH β) (fun m => ∫ y, pairG β (obB β m) y * f₀ y) ≤ form₁ oneV f₀ f₀ := by
  choose ℓ hℓ using fun a => base_count hk hc (nucR a)
  --> ℓ : ℕ → (Space → ℝ) →ₗ[ℝ] Fin ricCount → ℝ
  --> hℓ : ∀ (a : ℕ) (f : Space → ℝ), Trial f → (ℓ a) f = 0 → 0 ≤ (fun f => form₁ (fun x => baseV ‖x - nucR a‖) f f - 0 * ∫ (x : Space), f x ^ 2) f
  obtain ⟨τ, x', nz, sol⟩ := exists_solution ((range 2).sigma fun β => range (obM β))
    ((range 3 ×ˢ (univ : Finset (Fin ricCount))).disjSum ((range 2).sigma fun β => range (obP β)))
    (by simpa [sum_range_succ] using h.2.1)
    (Sum.elim (fun e i => ℓ e.1 (fun y => ∑ m ∈ range (obN i.1), obD e.1 i.1 i.2 m * pairG i.1 (obB i.1 m) y) e.2)
      fun e i => if i.1 = e.1 then obC e.1 i.2 e.2 else 0)
    (Sum.elim (fun e => ℓ e.1 f₀ e.2) fun e => fS (pairG e.1 (obB e.1 e.2)) f₀)
  --> τ : ℝ;  x' : (_ : ℕ) × ℕ → ℝ;  nz : τ ≠ 0 ∨ ∃ i ∈ (range 2).sigma fun β => range (obM β), x' i ≠ 0
  --> sol : ∀ e ∈ (range 3 ×ˢ univ).disjSum ((range 2).sigma fun β => range (obP β)), ∑ i ∈ (range 2).sigma fun β => range (obM β), x' i * Sum.elim (fun e i => (ℓ e.1) (fun y => ∑ m ∈ range (obN i.fst), obD e.1 i.fst i.snd m * pairG i.fst (obB i.fst m) y) e.2) (fun e i => if i.fst = e.fst then obC e.fst i.snd e.snd else 0) e i = τ * Sum.elim (fun e => (ℓ e.1) f₀ e.2) (fun e => fS (pairG e.fst (obB e.fst e.snd)) f₀) e
  let x β i := x' ⟨β, i⟩
  let f := τ • f₀
  have hf : Test f := hf₀.const_mul τ
  let u d := obF (obAp (obD d) x)
  have tu (d) : Trial (u d) := obF_trial h _
  have s1 (a) (ha : a < 3) : ℓ a ((1 : ℝ) • f + (-1 : ℝ) • u a) = 0 := by
    ext k
    --> k : Fin ricCount  ⊢ (ℓ a) (1 • f + -1 • u a) k = 0 k
    have := sol (.inl (a, k)) (by simp [ha])
    --> this : ∑ i ∈ (range 2).sigma fun β => range (obM β), x' i * Sum.elim (fun e i => (ℓ e.1) (fun y => ∑ m ∈ range (obN i.fst), obD e.1 i.fst i.snd m * pairG i.fst (obB i.fst m) y) e.2) (fun e i => if i.fst = e.fst then obC e.fst i.snd e.snd else 0) (Sum.inl (a, k)) i = τ * Sum.elim (fun e => (ℓ e.1) f₀ e.2) (fun e => fS (pairG e.fst (obB e.fst e.snd)) f₀) (Sum.inl (a, k))
    have e : u a = ∑ i ∈ (range 2).sigma fun β => range (obM β), x' i • fun y => ∑ m ∈ range (obN i.1), obD a i.1 i.2 m * pairG i.1 (obB i.1 m) y := by
      ext y; simp only [u, obF, obAp, sum_sigma, Finset.sum_apply, Pi.smul_apply, smul_eq_mul, sum_mul, mul_sum, mul_assoc]
      --> y : Space
      --> ⊢ ∑ x_1 ∈ range 2, ∑ m ∈ range (obN x_1), ∑ x_2 ∈ range (obM x_1), x x_1 x_2 * (obD a x_1 x_2 m * pairG x_1 (obB x_1 m) y) = ∑ x ∈ range 2, ∑ x_1 ∈ range (obM x), ∑ x_2 ∈ range (obN x), x' ⟨x, x_1⟩ * (obD a x x_1 x_2 * pairG x (obB x x_2) y)
      exact sumr fun _ _ => sum_comm
    simp only [Sum.elim_inl] at this
    --> this : ∑ x ∈ …, x' x * (ℓ a) (fun y => ∑ x_1 ∈ range (obN x.fst), obD a x.fst x.snd x_1 * pairG x.fst (obB x.fst x_1) y) k = τ * (ℓ a) f₀ k
    simp [e, f, this]
  have s2 (β) (hβ : β < 2) (m) (hm : m < obP β) : ∑ i ∈ range (obM β), obC β i m * x β i = τ * fS (pairG β (obB β m)) f₀ := by
    have := sol (.inr ⟨β, m⟩) (by simp only [inr_mem_disjSum, mem_sigma, mem_range, hβ, hm, and_self])
    --> this : ∑ i ∈ (range 2).sigma fun β => range (obM β), x' i * Sum.elim (fun e i => (ℓ e.1) (fun y => ∑ m ∈ range (obN i.fst), obD e.1 i.fst i.snd m * pairG i.fst (obB i.fst m) y) e.2) (fun e i => if i.fst = e.fst then obC e.fst i.snd e.snd else 0) (Sum.inr ⟨β, m⟩) i = τ * Sum.elim (fun e => (ℓ e.1) f₀ e.2) (fun e => fS (pairG e.fst (obB e.fst e.snd)) f₀) (Sum.inr ⟨β, m⟩)
    simpa only [sum_sigma, Sum.elim_inr, mul_ite, mul_zero, sum_ite_irrel, sum_const_zero, sum_ite_eq', mem_range, hβ, if_true, mul_comm (x' _) (obC _ _ _)] using this
  have sc (g) : fS g f = τ * fS g f₀ := by simp [fS, f, mul_left_comm, integral_const_mul]
  let Z t d e := ∑ β ∈ range 2, quad (obM β) (obSand t d e β) (x β)
  have zS (d e) (he : e < 3 ∨ e = 6) : fS (u d) (u e) = Z 6 d e :=
    (obF_form h fS_form (t := 6) (fun a A b B ha hb => by rw [fS, int_sg2 ha hb.le, dist_sq]; rfl) _ _).trans (obSand_eq _ _ _ (by omega) _).symm
  have zT (d e) (he : e < 3 ∨ e = 6) : fT (u d) (u e) = Z 7 d e :=
    (obF_form h fT_form (t := 7) (fun a A b B ha hb => by rw [fT, kin_sg ha hb, dist_sq]; rfl) _ _).trans (obSand_eq _ _ _ (by omega) _).symm
  have zU (t) (ht : t < 6) : fU (t / 3) (t % 3) (u t) (u t) = Z t t t :=
    (obF_form h (fU_form _ _) (t := t) (fun a A b B ha hb => by rw [fU, pot_sg ha hb]; exact (if_pos ht).symm) _ _).trans (obSand_eq _ _ _ (by omega) _).symm
  have cs (a) (ha : a < 3) := centre_step hk hf.trial (tu a) (tu (a + 3)) a (by
    --> a : ℕ;  ha : a < 3  ⊢ 0 ≤ form₁ (fun x => baseV ‖x - nucR a‖) (1 • f + -1 • u a) (1 • f + -1 • u a)
    simpa only [zero_mul, sub_zero] using hℓ a _ (trial_two hf.trial (tu a) _ _) (s1 a ha))
  --> cs : ∀ a < 3, 2 * kapB * fT (u a) f + 2 * delH * fS (u a) f + 2 * fS (u (a + 3)) f - (1 / etaB * ((1 + etaB) * (fU 0 a (u a) (u a) + 2 * fS (u (a + 3)) (u a)) + fU 1 a (u (a + 3)) (u (a + 3))) + kapB * fT (u a) (u a) + delH * fS (u a) (u a)) ≤ kapB * fT f f + delH * fS f f - fU 0 a f f
  have t0 : 0 < etaT := hk.1.2.2.2
  have po (g) (hg : Trial g) : 2 * fS (u 7) g ≤ fT g g + Z 8 7 7 := by
    simp only [Z, u]; rw [obSand_eq _ _ _ (by omega), ← obBil_eq, obF_eq]
    --> ⊢ 2 * fS (fun y => ∑ i ∈ obI, obCo (obAp (obD 7) x) i * sg (obB i.fst i.snd.1 0) (obPos i) y) g ≤ fT g g + ∑ i ∈ obI, ∑ j ∈ obI, obCo (obAp (obD 7) x) i * obKS 8 (obB i.fst i.snd.1 0) (obPos i) (obB j.fst j.snd.1 0) (obPos j) * obCo (obAp (obD 7) x) j
    have := poisson obI (obCo (obAp (obD 7) x)) _ obPos (obI_pos h) hg
    --> this : 2 * ∫ (x_1 : Space), (∑ i ∈ obI, obCo (obAp (obD 7) x) i * sg (obB i.fst i.snd.1 0) (obPos i) x_1) * g x_1 ≤ form₁ (fun x => 0) g g + ∑ i ∈ obI, ∑ j ∈ obI, obCo (obAp (obD 7) x) i * (cou2 (obB i.fst i.snd.1 0) (obB j.fst j.snd.1 0) (‖obPos i - obPos j‖ ^ 2) / (2 * π)) * obCo (obAp (obD 7) x) j
    simp only [dist_sq] at this; /-> this : … ≤ form₁ (fun x => 0) g g + ∑ x_1 ∈ obI, ∑ x_2 ∈ obI, obCo (obAp (obD 7) x) x_1 * (cou2 (obB x_1.fst x_1.snd.1 0) (obB x_2.fst x_2.snd.1 0) (dsq ((obPos x_1).ofLp 0 - (obPos x_2).ofLp 0) ((obPos x_1).ofLp 1 - (obPos x_2).ofLp 1) ((obPos x_1).ofLp 2 - (obPos x_2).ofLp 2)) / (2 * π)) * obCo (obAp (obD 7) x) x_2 -/ exact this
  have po := po _ (trial_two hf.trial (tu 6) etaT kapB)
  --> po : 2 * fS (u 7) (etaT • f + kapB • u 6) ≤ fT (etaT • f + kapB • u 6) (etaT • f + kapB • u 6) + Z 8 7 7
  rw [form_sq fT_form hf.trial (tu 6), form_two fS_form hf.trial (tu 6) (tu 7), zS _ _ (by omega), zT _ _ (by omega)] at po
  --> po : 2 * (etaT * fS (u 7) f + kapB * Z 6 7 6) ≤ etaT ^ 2 * fT f f + 2 * etaT * kapB * fT (u 6) f + kapB ^ 2 * Z 7 6 6 + Z 8 7 7
  have po : 1 / etaT * (2 * kapB * Z 6 7 6 - Z 8 7 7 - kapB ^ 2 * Z 7 6 6) ≤ etaT * fT f f + 2 * kapB * fT (u 6) f - 2 * fS (u 7) f := by
    rw [one_div_mul_eq_div, div_le_iff₀ t0]; /-> ⊢ 2 * kapB * Z 6 7 6 - Z 8 7 7 - kapB ^ 2 * Z 7 6 6 ≤ (… - 2 * fS (u 7) f) * etaT -/ linarith
  have l1 {Q} (hQ : IsForm Trial Q) : Q (u 6) f = 7 / 10 * Q (u 0) f + 1 / 10 * Q (u 1) f + 2 / 10 * Q (u 2) f := by
    simp only [u, obF_left h hQ hf.trial, obAp, mul_sum, sum_mul, ← sum_add_distrib]
    --> ⊢ ∑ x_1 ∈ range 2, ∑ m ∈ range (obN x_1), ∑ i ∈ range (obM x_1), x x_1 i * obD 6 x_1 i m * Q (pairG x_1 (obB x_1 m)) f = ∑ x_1 ∈ range 2, ∑ x_2 ∈ range (obN x_1), ∑ x_3 ∈ range (obM x_1), (7 / 10 * (x x_1 x_3 * obD 0 x_1 x_3 x_2 * Q (pairG x_1 (obB x_1 x_2)) f) + 1 / 10 * (x x_1 x_3 * obD 1 x_1 x_3 x_2 * Q (pairG x_1 (obB x_1 x_2)) f) + 2 / 10 * (x x_1 x_3 * obD 2 x_1 x_3 x_2 * Q (pairG x_1 (obB x_1 x_2)) f))
    refine sumr fun _ _ => sumr fun _ _ => sumr fun _ _ => ?_
    --> x✝⁵ : ℕ;  x✝⁴ : x✝⁵ < 2;  x✝³ : ℕ;  x✝² : x✝³ < obN x✝⁵;  x✝¹ : ℕ;  x✝ : x✝¹ < obM x✝⁵
    --> ⊢ x x✝⁵ x✝¹ * obD 6 x✝⁵ x✝¹ x✝³ * Q (pairG x✝⁵ (obB x✝⁵ x✝³)) f = 7 / 10 * (x x✝⁵ x✝¹ * obD 0 x✝⁵ x✝¹ x✝³ * Q (pairG x✝⁵ (obB x✝⁵ x✝³)) f) + 1 / 10 * (x x✝⁵ x✝¹ * obD 1 x✝⁵ x✝¹ x✝³ * Q (pairG x✝⁵ (obB x✝⁵ x✝³)) f) + 2 / 10 * (x x✝⁵ x✝¹ * obD 2 x✝⁵ x✝¹ x✝³ * Q (pairG x✝⁵ (obB x✝⁵ x✝³)) f)
    simp [obD, obUm, sum_range_succ, nucZ]; /-> ⊢ x x✝⁵ x✝¹ * (7 / 10 * obU 0 x✝⁵ x✝¹ x✝³ + 10⁻¹ * obU 1 x✝⁵ x✝¹ x✝³ + 2 / 10 * obU 2 x✝⁵ x✝¹ x✝³) * Q (pairG x✝⁵ (obB x✝⁵ x✝³)) f = 7 / 10 * (x x✝⁵ x✝¹ * obU 0 x✝⁵ x✝¹ x✝³ * Q (pairG x✝⁵ (obB x✝⁵ x✝³)) f) + 10⁻¹ * (x x✝⁵ x✝¹ * obU 1 x✝⁵ x✝¹ x✝³ * Q (pairG x✝⁵ (obB x✝⁵ x✝³)) f) + 2 / 10 * (x x✝⁵ x✝¹ * obU 2 x✝⁵ x✝¹ x✝³ * Q (pairG x✝⁵ (obB x✝⁵ x✝³)) f) -/ ring
  have l2 : fS (u 7) f + delH * fS (u 6) f + 7 / 10 * fS (u 3) f + 1 / 10 * fS (u 4) f + 2 / 10 * fS (u 5) f =
      ∑ β ∈ range 2, ∑ m ∈ range (obP β), quad (obM β) (fun i j => obL β i m * obC β j m) (x β) := by
    simp only [u, obF_left h fS_form hf.trial, obAp, mul_sum, sum_mul, ← sum_add_distrib]
    refine sumr fun β hβ => (sum_subset_zero_on_sdiff (range_mono (h.1 β hβ).1) (fun m hm => ?_) fun m hm => ?_).symm
    --> β : ℕ;  hβ : β < 2;  m : ℕ;  hm : m ∈ range (obN β) \ range (obP β)
    --> ⊢ ∑ x_1 ∈ range (obM β), (x β x_1 * obD 7 β x_1 m * fS (pairG β (obB β m)) f + delH * (x β x_1 * obD 6 β x_1 m * fS (pairG β (obB β m)) f) + 7 / 10 * (x β x_1 * obD 3 β x_1 m * fS (pairG β (obB β m)) f) + 1 / 10 * (x β x_1 * obD 4 β x_1 m * fS (pairG β (obB β m)) f) + 2 / 10 * (x β x_1 * obD 5 β x_1 m * fS (pairG β (obB β m)) f)) = 0
    · have : ¬ m < obP β := by simp at hm; /-> hm : m < obN β ∧ obP β ≤ m -/ omega
      refine sum_eq_zero fun i _ => ?_
      --> i : ℕ;  x✝ : i ∈ range (obM β)
      --> ⊢ x β i * obD 7 β i m * fS (pairG β (obB β m)) f + delH * (x β i * obD 6 β i m * fS (pairG β (obB β m)) f) + 7 / 10 * (x β i * obD 3 β i m * fS (pairG β (obB β m)) f) + 1 / 10 * (x β i * obD 4 β i m * fS (pairG β (obB β m)) f) + 2 / 10 * (x β i * obD 5 β i m * fS (pairG β (obB β m)) f) = 0
      simp [obD, sum_range_succ, nucZ, this]; /-> ⊢ x β i * (-(delH * obUm β i m) - (7 / 10 * obY 0 β i m + 10⁻¹ * obY 1 β i m + 2 / 10 * obY 2 β i m)) * fS (pairG β (obB β m)) f + delH * (x β i * obUm β i m * fS (pairG β (obB β m)) f) + 7 / 10 * (x β i * obY 0 β i m * fS (pairG β (obB β m)) f) + 10⁻¹ * (x β i * obY 1 β i m * fS (pairG β (obB β m)) f) + 2 / 10 * (x β i * obY 2 β i m * fS (pairG β (obB β m)) f) = 0 -/ ring
    --> β : ℕ;  hβ : β < 2;  m : ℕ;  hm : m ∈ range (obP β)
    --> ⊢ … = ∑ x_1 ∈ range (obM β), (x β x_1 * obD 7 β x_1 m * fS (pairG β (obB β m)) f + delH * (x β x_1 * obD 6 β x_1 m * fS (pairG β (obB β m)) f) + 7 / 10 * (x β x_1 * obD 3 β x_1 m * fS (pairG β (obB β m)) f) + 1 / 10 * (x β x_1 * obD 4 β x_1 m * fS (pairG β (obB β m)) f) + 2 / 10 * (x β x_1 * obD 5 β x_1 m * fS (pairG β (obB β m)) f))
    · rw [mem_range] at hm
      --> hm : m < obP β
      rw [quad_outer, s2 β hβ m hm, sc, sum_mul]; refine sumr fun i _ => ?_
      --> i : ℕ;  x✝ : i < obM β
      --> ⊢ obL β i m * x β i * (τ * fS (pairG β (obB β m)) f₀) = x β i * obD 7 β i m * (τ * fS (pairG β (obB β m)) f₀) + delH * (x β i * obD 6 β i m * (τ * fS (pairG β (obB β m)) f₀)) + 7 / 10 * (x β i * obD 3 β i m * (τ * fS (pairG β (obB β m)) f₀)) + 1 / 10 * (x β i * obD 4 β i m * (τ * fS (pairG β (obB β m)) f₀)) + 2 / 10 * (x β i * obD 5 β i m * (τ * fS (pairG β (obB β m)) f₀))
      simp [obD, sum_range_succ, nucZ, hm]; /-> ⊢ … = x β i * (obL β i m - delH * obUm β i m - (7 / 10 * obY 0 β i m + 10⁻¹ * obY 1 β i m + 2 / 10 * obY 2 β i m)) * (τ * fS (pairG β (obB β m)) f₀) + delH * (x β i * obUm β i m * (τ * fS (pairG β (obB β m)) f₀)) + 7 / 10 * (x β i * obY 0 β i m * (τ * fS (pairG β (obB β m)) f₀)) + 10⁻¹ * (x β i * obY 1 β i m * (τ * fS (pairG β (obB β m)) f₀)) + 2 / 10 * (x β i * obY 2 β i m * (τ * fS (pairG β (obB β m)) f₀)) -/ ring
  have l3 : ∑ β ∈ range 2, ∑ m ∈ range (obP β), quad (obM β) (fun i j => obC β i m * obHC β j m) (x β) =
      τ ^ 2 * ∑ β ∈ range 2, quad (obP β) (obH β) (fun m => fS (pairG β (obB β m)) f₀) := by
    rw [mul_sum]; refine sumr fun β hβ => ?_
    --> β : ℕ;  hβ : β < 2
    --> ⊢ ∑ m ∈ range (obP β), quad (obM β) (fun i j => obC β i m * obHC β j m) (x β) = τ ^ 2 * quad (obP β) (obH β) fun m => fS (pairG β (obB β m)) f₀
    rw [quad, mul_sum]; refine sumr fun m hm => ?_
    --> m : ℕ;  hm : m < obP β
    --> ⊢ … = τ ^ 2 * ∑ j ∈ range (obP β), fS (pairG β (obB β m)) f₀ * obH β m j * fS (pairG β (obB β j)) f₀
    rw [quad_outer, s2 β hβ m hm]; simp only [obHC, sum_mul]
    --> ⊢ τ * fS (pairG β (obB β m)) f₀ * ∑ i ∈ range (obM β), ∑ i_1 ∈ range (obP β), obH β m i_1 * obC β i i_1 * x β i = …
    rw [sum_comm, mul_sum, mul_sum]; refine sumr fun n hn => ?_
    --> n : ℕ;  hn : n < obP β
    --> ⊢ τ * fS (pairG β (obB β m)) f₀ * ∑ x_1 ∈ range (obM β), obH β m n * obC β x_1 n * x β x_1 = τ ^ 2 * (fS (pairG β (obB β m)) f₀ * obH β m n * fS (pairG β (obB β n)) f₀)
    simp only [mul_assoc, ← mul_sum, s2 β hβ n hn]; /-> ⊢ τ * (fS (pairG β (obB β m)) f₀ * (obH β m n * (τ * fS (pairG β (obB β n)) f₀))) = τ ^ 2 * (fS (pairG β (obB β m)) f₀ * (obH β m n * fS (pairG β (obB β n)) f₀)) -/ ring
  have ps := sum_le_sum fun β (hβ : β ∈ range 2) => quad_le (h.2.2.1 β (mem_range.1 hβ)) (x β)
  --> ps : ∑ i ∈ range 2, quad (obM i) (fun i j => if i = j then 1e-10 else 0) (x i) ≤ ∑ i ∈ range 2, quad (obM i) (obZ i) (x i)
  have main : ∑ β ∈ range 2, quad (obM β) (obZ β) (x β) + τ ^ 2 * ∑ β ∈ range 2, quad (obP β) (obH β) (fun m => fS (pairG β (obB β m)) f₀) ≤ form₁ oneV f f := by
    refine le_trans ?_ (oneV_le hk hf)
    --> ⊢ … ≤ (1 - 8 * epsH) * fT f f + delH * fS f f - ∑ a ∈ range 3, nucZ a / 10 * fU 0 a f f
    have c0 := cs 0 (by omega); have c1 := cs 1 (by omega); have c2 := cs 2 (by omega)
    --> c0 : 2 * kapB * fT (u 0) f + 2 * delH * fS (u 0) f + 2 * fS (u (0 + 3)) f - (1 / etaB * ((1 + etaB) * (fU 0 0 (u 0) (u 0) + 2 * fS (u (0 + 3)) (u 0)) + fU 1 0 (u (0 + 3)) (u (0 + 3))) + kapB * fT (u 0) (u 0) + delH * fS (u 0) (u 0)) ≤ kapB * fT f f + delH * fS f f - fU 0 0 f f
    --> c1 : 2 * kapB * fT (u 1) f + 2 * delH * fS (u 1) f + 2 * fS (u (1 + 3)) f - (1 / etaB * ((1 + etaB) * (fU 0 1 (u 1) (u 1) + 2 * fS (u (1 + 3)) (u 1)) + fU 1 1 (u (1 + 3)) (u (1 + 3))) + kapB * fT (u 1) (u 1) + delH * fS (u 1) (u 1)) ≤ kapB * fT f f + delH * fS f f - fU 0 1 f f
    --> c2 : 2 * kapB * fT (u 2) f + 2 * delH * fS (u 2) f + 2 * fS (u (2 + 3)) f - (1 / etaB * ((1 + etaB) * (fU 0 2 (u 2) (u 2) + 2 * fS (u (2 + 3)) (u 2)) + fU 1 2 (u (2 + 3)) (u (2 + 3))) + kapB * fT (u 2) (u 2) + delH * fS (u 2) (u 2)) ≤ kapB * fT f f + delH * fS f f - fU 0 2 f f
    rw [zS _ _ (by omega), zS _ _ (by omega), zT _ _ (by omega)] at c0 c1 c2
    --> c0 : … - (1 / etaB * ((1 + etaB) * (fU 0 0 (u 0) (u 0) + 2 * Z 6 (0 + 3) 0) + fU 1 0 (u (0 + 3)) (u (0 + 3))) + kapB * Z 7 0 0 + delH * Z 6 0 0) ≤ …
    --> c1 : … - (1 / etaB * ((1 + etaB) * (fU 0 1 (u 1) (u 1) + 2 * Z 6 (1 + 3) 1) + fU 1 1 (u (1 + 3)) (u (1 + 3))) + kapB * Z 7 1 1 + delH * Z 6 1 1) ≤ …
    --> c2 : … - (1 / etaB * ((1 + etaB) * (fU 0 2 (u 2) (u 2) + 2 * Z 6 (2 + 3) 2) + fU 1 2 (u (2 + 3)) (u (2 + 3))) + kapB * Z 7 2 2 + delH * Z 6 2 2) ≤ …
    rw [show fU 0 0 _ _ = _ from zU 0 (by omega), show fU 1 0 _ _ = _ from zU 3 (by omega)] at c0
    --> c0 : … - (1 / etaB * ((1 + etaB) * (Z 0 0 0 + 2 * Z 6 (0 + 3) 0) + Z 3 3 3) + kapB * Z 7 0 0 + delH * Z 6 0 0) ≤ …
    rw [show fU 0 1 _ _ = _ from zU 1 (by omega), show fU 1 1 _ _ = _ from zU 4 (by omega)] at c1
    --> c1 : … - (1 / etaB * ((1 + etaB) * (Z 1 1 1 + 2 * Z 6 (1 + 3) 1) + Z 4 4 4) + kapB * Z 7 1 1 + delH * Z 6 1 1) ≤ …
    rw [show fU 0 2 _ _ = _ from zU 2 (by omega), show fU 1 2 _ _ = _ from zU 5 (by omega)] at c2
    --> c2 : … - (1 / etaB * ((1 + etaB) * (Z 2 2 2 + 2 * Z 6 (2 + 3) 2) + Z 5 5 5) + kapB * Z 7 2 2 + delH * Z 6 2 2) ≤ …
    rw [l1 fS_form] at l2; rw [l1 fT_form] at po
    --> po : … ≤ etaT * fT f f + 2 * kapB * (7 / 10 * fT (u 0) f + 1 / 10 * fT (u 1) f + 2 / 10 * fT (u 2) f) - 2 * fS (u 7) f
    --> l2 : fS (u 7) f + delH * (7 / 10 * fS (u 0) f + 1 / 10 * fS (u 1) f + 2 / 10 * fS (u 2) f) + 7 / 10 * fS (u 3) f + 1 / 10 * fS (u 4) f + 2 / 10 * fS (u 5) f = …
    rw [← l3, show 1 - 8 * epsH = etaT + kapB by simp [etaT]]
    --> ⊢ … + ∑ β ∈ range 2, ∑ m ∈ range (obP β), quad (obM β) (fun i j => obC β i m * obHC β j m) (x β) ≤ (etaT + kapB) * fT f f + delH * fS f f - …
    unfold obZ; simp only [quad_add, quad_sub, quad_mul, quad_sum]
    simp only [Z, sum_range_succ, sum_range_zero, Nat.reduceAdd] at c0 c1 c2 po l2 ⊢
    --> po : 1 / etaT * (2 * kapB * (0 + quad (obM 0) (obSand 6 7 6 0) (x 0) + quad (obM 1) (obSand 6 7 6 1) (x 1)) - (0 + quad (obM 0) (obSand 8 7 7 0) (x 0) + quad (obM 1) (obSand 8 7 7 1) (x 1)) - kapB ^ 2 * (0 + quad (obM 0) (obSand 7 6 6 0) (x 0) + quad (obM 1) (obSand 7 6 6 1) (x 1))) ≤ …
    --> l2 : … = 0 + ∑ m ∈ range (obP 0), quad (obM 0) (fun i j => obL 0 i m * obC 0 j m) (x 0) + ∑ m ∈ range (obP 1), quad (obM 1) (fun i j => obL 1 i m * obC 1 j m) (x 1)
    --> ⊢ (long)
    rw [show nucZ 0 = 7 from rfl, show nucZ 1 = 1 from rfl, show nucZ 2 = 2 from rfl]
    linarith
  have e : form₁ oneV f f = τ ^ 2 * form₁ oneV f₀ f₀ := by
    change form₁ oneV (fun x => τ * f₀ x) (fun x => τ * f₀ x) = _
    --> ⊢ (form₁ oneV (fun x => τ * f₀ x) fun x => τ * f₀ x) = τ ^ 2 * form₁ oneV f₀ f₀
    rw [form₁_const_mul, form₁_comm, form₁_const_mul]; /-> ⊢ τ * (τ * form₁ oneV f₀ f₀) = τ ^ 2 * form₁ oneV f₀ f₀ -/ ring
  simp only [quad_diagonal] at ps
  --> ps : ∑ x_1 ∈ range 2, ∑ i ∈ range (obM x_1), 1e-10 * x x_1 i ^ 2 ≤ ∑ i ∈ range 2, quad (obM i) (obZ i) (x i)
  rw [sum_sigma'] at ps
  --> ps : ∑ x_1 ∈ (range 2).sigma fun x => range (obM x), 1e-10 * x x_1.fst x_1.snd ^ 2 ≤ …
  by_cases hτ : τ = 0
  --> hτ : τ = 0
  · obtain ⟨i, hi, ne⟩ := nz.resolve_left (not_not.2 hτ)
    --> i : (_ : ℕ) × ℕ;  hi : i ∈ (range 2).sigma fun β => range (obM β);  ne : x' i ≠ 0
    have := lt_of_lt_of_le (sum_pos' (fun _ _ => by positivity) ⟨i, hi, by change 0 < _ * x' i ^ 2; positivity⟩) ps
    --> this : 0 < ∑ i ∈ range 2, quad (obM i) (obZ i) (x i)
    rw [e, hτ] at main; /-> main : (… + 0 ^ 2 * …) ≤ 0 ^ 2 * form₁ oneV f₀ f₀ -/ linarith
  --> hτ : ¬τ = 0
  · have := le_trans (sum_nonneg fun _ _ => by positivity) ps
    --> this : 0 ≤ ∑ i ∈ range 2, quad (obM i) (obZ i) (x i)
    refine le_of_mul_le_mul_left ?_ (show 0 < τ ^ 2 by positivity)
    --> ⊢ (τ ^ 2 * ∑ β ∈ range 2, …) ≤ τ ^ 2 * form₁ oneV f₀ f₀
    unfold fS at main; /-> main : (… + τ ^ 2 * ∑ β ∈ range 2, quad (obP β) (obH β) fun m => ∫ (x : Space), pairG β (obB β m) x * f₀ x) ≤ form₁ oneV f f -/ linarith

end HN
end
end

-- Module Mod
section
noncomputable section
namespace HN
open QM Finset Numerics FockSpace Function

structure Modes where
  (a c : Fin 2 → ℕ → Module.End ℝ Fock)
  tot : Fin 2 → Module.End ℝ Fock
  vac : Fock →ₗ[ℝ] ℝ
  adj σ p u w : inner ℝ (c σ p u) w = inner ℝ u (a σ p w)
  aa σ p τ q u : a σ p (a τ q u) = -a τ q (a σ p u)
  cc σ p τ q u : c σ p (c τ q u) = -c τ q (c σ p u)
  ac σ p τ q u : a σ p (c τ q u) = (if σ = τ then dlt p q else 0) • u - c τ q (a σ p u)
  tot_symm s u w : inner ℝ (tot s u) w = inner ℝ u (tot s w)
  tot_a s σ p u : tot s (a σ p u) = a σ p (tot s u) - (if σ = s then (1 : ℝ) else 0) • a σ p u
  tot_c s σ p u : tot s (c σ p u) = c σ p (tot s u) + (if σ = s then (1 : ℝ) else 0) • c σ p u
  le_tot s (I : Finset ℕ) u : ∑ p ∈ I, inner ℝ (a s p u) (a s p u) ≤ inner ℝ u (tot s u)
  vac_c σ p u : vac (c σ p u) = 0
  vac_tot σ u : vac (tot σ u) = 0
  vac_zero u : tot 0 u + tot 1 u = 0 → vac u = 0 → u = 0

namespace Modes
variable (m : Modes)
theorem adj' (σ p u w) : inner ℝ u (m.c σ p w) = inner ℝ (m.a σ p u) w := by
  rw [real_inner_comm, m.adj, real_inner_comm]
def strip : List (Fin 2 × Fin 7) → Fock →ₗ[ℝ] ℝ
  | [] => m.vac
  | x :: l => strip l ∘ₗ m.a x.1 x.2
/-- No part has all its electrons in the active orbitals. -/
def null : Submodule ℝ Fock := ⨅ l, LinearMap.ker (m.strip l)
theorem mem_null {u} : u ∈ m.null ↔ ∀ l, m.strip l u = 0 := by simp [null]
theorem null_a {u} (h : u ∈ m.null) (σ) {p} (hp : p < 7) : m.a σ p u ∈ m.null :=
  m.mem_null.2 fun l => m.mem_null.1 h ((σ, ⟨p, hp⟩) :: l)
theorem null_c {u} (h : u ∈ m.null) (σ p) : m.c σ p u ∈ m.null := m.mem_null.2 fun l => by
  --> ⊢ (m.strip l) ((m.c σ p) u) = 0
  induction l generalizing u with
  --> ⊢ (m.strip []) ((m.c σ p) u) = 0
  | nil => exact m.vac_c ..
  --> x : Fin 2 × Fin 7;  ih : ∀ {u : Fock}, u ∈ m.null → (m.strip l) ((m.c σ p) u) = 0
  --> ⊢ (m.strip (x :: l)) ((m.c σ p) u) = 0
  | cons x l ih => simp only [strip, LinearMap.comp_apply, m.ac, map_sub, map_smul, ih (m.null_a h _ x.2.2), m.mem_null.1 h]; /-> ⊢ (if x.1 = σ then dlt (↑x.2) p else 0) • 0 - 0 = 0 -/ simp
def up (u : Fock) : Fock := ∑ p ∈ range 7, m.c 0 p (m.a 1 p u)
def γ (Ψ : Fock) (p q : ℕ) : ℝ := ∑ σ, inner ℝ (m.a σ p Ψ) (m.a σ q Ψ)
def D (Ψ : Fock) (p q r s : ℕ) : ℝ := ∑ σ, ∑ τ, inner ℝ (m.a τ q (m.a σ p Ψ)) (m.a τ s (m.a σ r Ψ))
end Modes

def flipL (z : Label × Space) : Label × Space := (⟨1, z.1.copy⟩, z.2)
def Raises (Φ Φ' : Fock) : Prop := ∀ n z, Φ'.part n z = ∑ j, (if (z j).1.spin = 0 then 1 else 0) * Φ.part n (update z j (flipL (z j)))

theorem Raises.remove {Φ Φ' : Fock} (h : Raises Φ Φ') (s k : ℕ) {f : Space → ℝ} (hf : Rapid f) :
    Raises (remove (tag ⟨s, k⟩ f) Φ) (remove (tag ⟨s, k⟩ f) Φ' - (if s = 0 then (1 : ℝ) else 0) • remove (tag ⟨1, k⟩ f) Φ) := fun n z => by
  --> ⊢ ((FockSpace.remove (tag { spin := s, copy := k } f)) Φ' - (if s = 0 then 1 else 0) • (FockSpace.remove (tag { spin := 1, copy := k } f)) Φ).part n z = ∑ j, (if (z j).1.spin = 0 then 1 else 0) * ((FockSpace.remove (tag { spin := s, copy := k } f)) Φ).part n (update z j (flipL (z j)))
  have i (l : Label) (z : Fin n → Label × Space) : Integrable fun y => f y * Φ.part (n + 1) (Fin.cons (l, y) z) :=
    ((tame hf).mul (((Φ.tame (n + 1)).slice z).comp (measurable_prodMk_left (x := l)))).2
  simp only [part_sub, part_smul, part_remove _ (tame_orbital _ hf), lower, integral_tag (volume_label _)]
  --> ⊢ (∫ (y : Space), f y * Vec.part Φ' (n + 1) (Fin.cons ({ spin := s, copy := k }, y) z)) - (if s = 0 then 1 else 0) * ∫ (y : Space), f y * Vec.part Φ (n + 1) (Fin.cons ({ spin := 1, copy := k }, y) z) = ∑ x, (if (z x).1.spin = 0 then 1 else 0) * ∫ (y : Space), f y * Vec.part Φ (n + 1) (Fin.cons ({ spin := s, copy := k }, y) (update z x (flipL (z x))))
  simp only [h (n + 1), Fin.sum_univ_succ,
    Fin.cons_zero, Fin.cons_succ, Fin.update_cons_zero, ← Fin.cons_update, mul_add, mul_sum, mul_left_comm (f _), flipL]
  rw [integral_add ((i _ _).const_mul _) (integrable_finsetSum _ fun j _ => (i _ _).const_mul _), integral_finsetSum _ fun j _ => (i _ _).const_mul _]
  simp only [integral_const_mul]; ring

theorem raises_embed {N up : ℕ} {ψ : Config N → ℝ} (hψ : Rapid ψ) (hS : PureSpin up ψ) : Raises (Fock.embed up ψ) 0 := fun n z => by
  --> ⊢ Vec.part 0 n z = ∑ j, (if (z j).1.spin = 0 then 1 else 0) * Vec.part (Fock.embed up ψ) n (update z j (flipL (z j)))
  simp only [Fock.embed, part_smul, part_place (tame hψ), part_zero, mul_left_comm _ (√_)⁻¹, ← mul_sum]
  --> ⊢ 0 = (√(symmetries N up))⁻¹ * ∑ i, (if (z i).1.spin = 0 then 1 else 0) * Pi.single N (alt (withSpin up ψ)) n (update z i (flipL (z i)))
  rcases ne_or_eq n N with h | rfl
  --> h : n ≠ N
  · simp [h]
  --> ψ : Config n → ℝ
  --> ⊢ 0 = (√(symmetries n up))⁻¹ * ∑ i, (if (z i).1.spin = 0 then 1 else 0) * Pi.single n (alt (withSpin up ψ)) n (update z i (flipL (z i)))
  rw [Pi.single_eq_same]; refine (mul_eq_zero_of_right _ ?_).symm
  --> ⊢ ∑ i, (if (z i).1.spin = 0 then 1 else 0) * alt (withSpin up ψ) (update z i (flipL (z i))) = 0
  let t (j : Fin n) (σ : Equiv.Perm (Fin n)) : ℝ := if ∀ k, (z (σ k)).1 = if k = j then ⟨0, 0⟩ else labels up k then 1 else 0
  have key (σ : Equiv.Perm (Fin n)) (j) : (if (z (σ j)).1.spin = 0 then 1 else 0) * (parity σ * withSpin up ψ (update z (σ j) (flipL (z (σ j))) ∘ σ)) =
      if up ≤ j.val then parity σ * t j σ * ψ ((Prod.snd ∘ z) ∘ σ) else 0 := by
    have e : Prod.snd ∘ (update z (σ j) (flipL (z (σ j))) ∘ σ) = (Prod.snd ∘ z) ∘ σ := by
      ext1 k; /-> k : Fin n  ⊢ (Prod.snd ∘ update z (σ j) (flipL (z (σ j))) ∘ ⇑σ) k = ((Prod.snd ∘ z) ∘ ⇑σ) k -/ by_cases h : k = j <;> simp [h, flipL]
    have e2 : ((z (σ j)).1.spin = 0 ∧ Prod.fst ∘ (update z (σ j) (flipL (z (σ j))) ∘ σ) = labels up) ↔
        up ≤ j.val ∧ ∀ k, (z (σ k)).1 = if k = j then ⟨0, 0⟩ else labels up k := by
      simp only [funext_iff, comp_apply, update_apply, σ.apply_eq_iff_eq]
      --> ⊢ ((z (σ j)).1.spin = 0 ∧ ∀ (x : Fin n), (if x = j then flipL (z (σ j)) else z (σ x)).1 = labels up x) ↔ …
      constructor
      --> ⊢ ((z (σ j)).1.spin = 0 ∧ ∀ (x : Fin n), (if x = j then flipL (z (σ j)) else z (σ x)).1 = labels up x) → up ≤ ↑j ∧ ∀ (k : Fin n), (z (σ k)).1 = if k = j then { spin := 0, copy := 0 } else labels up k
      · rintro ⟨a, b⟩
        --> a : (z (σ j)).1.spin = 0
        --> b : ∀ (x : Fin n), (if x = j then flipL (z (σ j)) else z (σ x)).1 = labels up x
        have := b j; simp [flipL, labels, spin] at this
        --> this : up ≤ ↑j ∧ (z (σ j)).1.copy = 0
        refine ⟨by grind, fun k => ?_⟩
        --> k : Fin n
        split_ifs with h
        --> h : k = j  ⊢ (z (σ k)).1 = { spin := 0, copy := 0 }
        · subst h; cases hh : (z (σ k)).1; /-> e : Prod.snd ∘ update z (σ k) (flipL (z (σ k))) ∘ ⇑σ = (Prod.snd ∘ z) ∘ ⇑σ;  a : (z (σ k)).1.spin = 0;  b : ∀ (x : Fin n), (if x = k then flipL (z (σ k)) else z (σ x)).1 = labels up x;  this : up ≤ ↑k ∧ (z (σ k)).1.copy = 0;  hh : (z (σ k)).1 = { spin := spin✝, copy := copy✝ }  ⊢ { spin := spin✝, copy := copy✝ } = { spin := 0, copy := 0 } -/ simp_all
        --> h : ¬k = j  ⊢ (z (σ k)).1 = labels up k
        · simpa [h] using b k
      --> ⊢ (up ≤ ↑j ∧ …) → (z (σ j)).1.spin = 0 ∧ ∀ (x : Fin n), (if x = j then flipL (z (σ j)) else z (σ x)).1 = labels up x
      · rintro ⟨a, b⟩
        --> a : up ≤ ↑j;  b : ∀ (k : Fin n), (z (σ k)).1 = if k = j then { spin := 0, copy := 0 } else labels up k
        refine ⟨by simp [b], fun k => ?_⟩
        --> k : Fin n  ⊢ (if k = j then flipL (z (σ j)) else z (σ k)).1 = labels up k
        split_ifs with h
        --> h : k = j  ⊢ (flipL (z (σ j))).1 = labels up k
        · simp [flipL, b, h, labels, spin, a.not_gt]
        --> h : ¬k = j  ⊢ (z (σ k)).1 = labels up k
        · simp [b, h]
    simp only [withSpin, tag, e, t]
    --> ⊢ … * (parity σ * ((if Prod.fst ∘ update z (σ j) (flipL (z (σ j))) ∘ ⇑σ = labels up then 1 else 0) * ψ ((Prod.snd ∘ z) ∘ ⇑σ))) = if up ≤ ↑j then (parity σ * if ∀ (k : Fin n), (z (σ k)).1 = if k = j then { spin := 0, copy := 0 } else labels up k then 1 else 0) * ψ ((Prod.snd ∘ z) ∘ ⇑σ) else 0
    split_ifs <;> first | (exfalso; tauto) | ring
  simp only [alt, mul_sum]
  --> ⊢ ∑ i, ∑ i_1, (if (z i).1.spin = 0 then 1 else 0) * (parity i_1 * withSpin up ψ (update z i (flipL (z i)) ∘ ⇑i_1)) = 0
  rw [sum_comm, sum_congr rfl fun σ _ => (Equiv.sum_comp σ _).symm]
  --> ⊢ ∑ σ, ∑ i, (if (z (σ i)).1.spin = 0 then 1 else 0) * (parity σ * withSpin up ψ (update z (σ i) (flipL (z (σ i))) ∘ ⇑σ)) = 0
  simp only [key]; rw [sum_comm]
  --> ⊢ (∑ y, ∑ x, if up ≤ ↑y then parity x * t y x * ψ ((Prod.snd ∘ z) ∘ ⇑x) else 0) = 0
  refine sum_eq_zero fun j _ => ?_
  --> j : Fin n;  x✝ : j ∈ univ
  --> ⊢ (∑ x, if up ≤ ↑j then parity x * t j x * ψ ((Prod.snd ∘ z) ∘ ⇑x) else 0) = 0
  by_cases hj : up ≤ j.val
  swap; /-> hj : ¬up ≤ ↑j -/ · simp [hj]
  --> hj : up ≤ ↑j
  simp only [hj, if_true]
  --> ⊢ ∑ x, parity x * t j x * ψ ((Prod.snd ∘ z) ∘ ⇑x) = 0
  have sw (i : Fin n) (hi : i ∈ univ.filter fun i : Fin n => i.val < up) : ∑ σ : Equiv.Perm (Fin n), parity σ * t j σ * ψ (((Prod.snd ∘ z) ∘ σ) ∘ Equiv.swap i j) =
      -∑ σ : Equiv.Perm (Fin n), parity σ * t j σ * ψ ((Prod.snd ∘ z) ∘ σ) := by
    rw [mem_filter_univ] at hi
    --> hi : ↑i < up
    have ne : i ≠ j := by omega
    rw [← sum_neg_distrib]; refine Fintype.sum_equiv (Equiv.mulRight (Equiv.swap i j)) _ _ fun σ => ?_
    --> σ : Equiv.Perm (Fin n)
    --> ⊢ … = -(parity ((Equiv.mulRight (Equiv.swap i j)) σ) * t j ((Equiv.mulRight (Equiv.swap i j)) σ) * ψ ((Prod.snd ∘ z) ∘ ⇑((Equiv.mulRight (Equiv.swap i j)) σ)))
    have : t j (σ * Equiv.swap i j) = t j σ := if_congr ((Equiv.swap i j).forall_congr fun k => by
      --> k : Fin n
      --> ⊢ ((z ((σ * Equiv.swap i j) k)).1 = if k = j then { spin := 0, copy := 0 } else labels up k) ↔ (z (σ ((Equiv.swap i j) k))).1 = if (Equiv.swap i j) k = j then { spin := 0, copy := 0 } else labels up ((Equiv.swap i j) k)
      rw [Equiv.apply_swap_eq_self (v := fun k => if k = j then (⟨0, 0⟩ : Label) else labels up k) (by simp [labels, spin, hi]) k]; rfl) rfl rfl
    simp only [Equiv.coe_mulRight, this, parity_mul, parity_swap, if_neg ne, Equiv.Perm.coe_mul, comp_assoc]; /-> ⊢ parity σ * t j σ * ψ (Prod.snd ∘ z ∘ ⇑σ ∘ ⇑(Equiv.swap i j)) = -(parity σ * -1 * t j σ * ψ (Prod.snd ∘ z ∘ ⇑σ ∘ ⇑(Equiv.swap i j))) -/ ring
  have := sum_congr rfl sw
  --> this : ∑ x with ↑x < up, ∑ σ, parity σ * t j σ * ψ (((Prod.snd ∘ z) ∘ ⇑σ) ∘ ⇑(Equiv.swap x j)) = ∑ x with ↑x < up, -∑ σ, parity σ * t j σ * ψ ((Prod.snd ∘ z) ∘ ⇑σ)
  rw [sum_comm, sum_const, nsmul_eq_mul, sum_congr rfl (g := fun σ => parity σ * t j σ * ψ ((Prod.snd ∘ z) ∘ σ)) fun σ _ => by rw [← mul_sum, ← hS j hj]] at this
  --> this : … = ↑(#{i | ↑i < up}) * -∑ σ, parity σ * t j σ * ψ ((Prod.snd ∘ z) ∘ ⇑σ)
  exact (mul_eq_zero.1 (show ((#(univ.filter fun i : Fin n => i.val < up) : ℝ) + 1) * _ = 0 by linear_combination this)).resolve_left (Nat.cast_add_one_ne_zero _)

theorem embed_lin {N up : ℕ} {f g : Config N → ℝ} (hf : Rapid f) (hg : Rapid g) (t : ℝ) :
    Fock.embed up (t • f + g) = t • Fock.embed up f + Fock.embed up g := …  -- left out, as it's proved elsewhere

theorem exists_modes {M : ℕ} {φ : ℕ → Space → ℝ} (h : Orbitals M φ) (hM : 0 < M) : ∃ m : Modes,
    (∀ σ, ∀ p < M, m.a σ p = Fock.destroy σ (φ p)) ∧ ∀ N up (ψ : Config N → ℝ), up ≤ N → Rapid ψ →
      m.tot 0 (Fock.embed up ψ) = (up : ℝ) • Fock.embed up ψ ∧ m.tot 1 (Fock.embed up ψ) = (N - up : ℝ) • Fock.embed up ψ ∧
      (PureSpin up ψ → m.up (Fock.embed up ψ) ∈ m.null ∧ ∀ p, m.up (m.a 0 p (Fock.embed up ψ)) + m.a 1 p (Fock.embed up ψ) ∈ m.null) := by
  let k p := if p < M then 0 else p
  let f p := φ (if p < M then p else 0)
  have lt (p) : (if p < M then p else 0) < M := by split <;> assumption
  have hf (p) : Rapid (f p) := (h.trial _ (lt p)).rapid
  let F (σ : Fin 2) p := tag (⟨σ, k p⟩ : Label) (f p)
  have hF (σ p) : Tame (F σ p) := tame_orbital _ (hf p)
  have orth (σ p τ q) : ∫ z, F σ p z * F τ q z = if σ = τ then dlt p q else 0 := by
    rw [integral_tag (volume_label _)]
    --> ⊢ ∫ (y : Space), f p y * F τ q ({ spin := ↑σ, copy := k p }, y) = if σ = τ then dlt p q else 0
    change ∫ y, f p y * ((if (⟨σ, k p⟩ : Label) = ⟨τ, k q⟩ then 1 else 0) * f q y) = _
    --> ⊢ ∫ (y : Space), f p y * ((if { spin := ↑σ, copy := k p } = { spin := ↑τ, copy := k q } then 1 else 0) * f q y) = if σ = τ then dlt p q else 0
    simp only [mul_left_comm (f p _)]
    --> ⊢ ∫ (y : Space), … * (f p y * f q y) = if σ = τ then dlt p q else 0
    rw [integral_const_mul, h.overlap _ (lt p) _ (lt q)]; simp only [Label.mk.injEq, Fin.val_inj, k, dlt_eq]; /-> ⊢ ((if σ = τ ∧ (if p < M then 0 else p) = if q < M then 0 else q then 1 else 0) * if (if p < M then p else 0) = if q < M then q else 0 then 1 else 0) = if σ = τ then if p = q then 1 else 0 else 0 -/ grind
  let v (s : Fin 2) (z : Label × Space) : ℝ := if (z.1.spin = 0 ↔ s = 0) then 1 else 0
  have bd (s) : Bounded (v s) := Bounded.comp (f := fun l : Label => if (l.spin = 0 ↔ s = 0) then 1 else 0)
    ⟨.of_discrete, 1, fun l => by split <;> simp⟩ measurable_fst
  have project (s σ p) : (fun z => v s z * F σ p z) = if σ = s then F σ p else 0 := by
    ext z; /-> z : Label × Space  ⊢ v s z * F σ p z = (if σ = s then F σ p else 0) z -/ fin_cases s <;> fin_cases σ <;> simp +contextual [v, F, tag] <;> grind
  have num (u : Fock) (n z) : (total (v 0) u + total (v 1) u).part n z = n * u.part n z := by
    rw [part_add, part_total _ (bd _), part_total _ (bd _), ← add_mul, ← sum_add_distrib, sum_congr rfl (g := fun _ => 1) fun j _ => by simp only [v]; grind]; /-> ⊢ (∑ x, 1) * Vec.part u n z = ↑n * Vec.part u n z -/ simp
  let m : Modes := {
    a σ p := remove (F σ p), c σ p := FockSpace.add (F σ p), tot s := total (v s)
    vac := ⟨⟨fun u => u.part 0 ![], fun _ _ => rfl⟩, fun _ _ => rfl⟩
    adj _ _ _ _ := inner_add ..
    aa _ _ _ _ _ := remove_remove ..
    cc _ _ _ _ _ := add_add ..
    ac σ p τ q u := by rw [remove_add u (hF _ _) (hF _ _), orth]
    tot_symm s u w := inner_total u w (bd s)
    tot_a s σ p u := by rw [total_remove u (bd s) (hF _ _), project]; /-> s σ : Fin 2;  p : ℕ;  u : Fock  ⊢ (remove (F σ p)) ((total (v s)) u) - (remove (if σ = s then F σ p else 0)) u = (remove (F σ p)) ((total (v s)) u) - (if σ = s then 1 else 0) • (remove (F σ p)) u -/ split <;> simp [remove_zero]
    tot_c s σ p u := by rw [total_add u (bd s) (hF _ _), project]; /-> s σ : Fin 2;  p : ℕ;  u : Fock  ⊢ (add (F σ p)) ((total (v s)) u) + (add (if σ = s then F σ p else 0)) u = (add (F σ p)) ((total (v s)) u) + (if σ = s then 1 else 0) • (add (F σ p)) u -/ split <;> simp [add_zero']
    le_tot s I u := sum_remove_le u (fun p _ => hF s p) (bd s) fun w hw => by
      --> s : Fin 2;  I : Finset ℕ;  u : Fock;  w : Label × Space → ℝ;  hw : Tame w
      --> ⊢ ∑ i ∈ I, (∫ (y : Label × Space), F s i y * w y) ^ 2 ≤ ∫ (y : Label × Space), v s y * w y * w y
      refine le_of_eq_of_le (sum_congr rfl fun p hp => ?_) ((bessel I (fun p _ => (hF s p).memLp)
        (fun p _ q _ => (orth s p s q).trans (if_pos rfl)) ((bd s).mul_tame hw).memLp).trans_eq ?_)
      --> p : ℕ;  hp : p ∈ I
      --> ⊢ (∫ (y : Label × Space), F s p y * w y) ^ 2 = (∫ (x : Label × Space), F s p x * (v s x * w x)) ^ 2
      · congr 2; ext z
        --> z : Label × Space  ⊢ F s p z * w z = F s p z * (v s z * w z)
        rw [← mul_assoc, mul_comm _ (v ..), congrFun (project s s p) z, if_pos rfl]
      --> ⊢ ∫ (x : Label × Space), (v s x * w x) ^ 2 = ∫ (y : Label × Space), v s y * w y * w y
      · simp +contextual [v, sq]
    vac_c σ p u := congrFun (part_add_zero u (hF σ p)) _
    vac_tot σ u := (part_total u (bd σ) _).trans (by simp)
    vac_zero u h0 h1 := by
      --> u : Fock;  h0 : (total (v 0)) u + (total (v 1)) u = 0
      --> h1 : { toFun := fun u => Vec.part u 0 ![], map_add' := ⋯, map_smul' := ⋯ } u = 0  ⊢ u = 0
      ext n z
      --> n : ℕ;  z : Fin n → Label × Space  ⊢ Vec.part u n z = Vec.part 0 n z
      rcases n with _ | n
      --> z : Fin 0 → Label × Space  ⊢ Vec.part u 0 z = Vec.part 0 0 z
      · rw [Subsingleton.elim z ![]]; /-> ⊢ Vec.part u 0 ![] = Vec.part 0 0 ![] -/ exact h1
      --> z : Fin (n + 1) → Label × Space  ⊢ Vec.part u (n + 1) z = Vec.part 0 (n + 1) z
      · have := num u _ z; rw [h0] at this
        --> this : Vec.part 0 (n + 1) z = ↑(n + 1) * Vec.part u (n + 1) z
        exact (mul_eq_zero.1 this.symm).resolve_left (by positivity) }
  refine ⟨m, fun σ p hp => by simp [m, F, k, f, hp, Fock.destroy], fun N up ψ hup hψ => ?_⟩
  --> N up : ℕ;  ψ : Config N → ℝ;  hup : up ≤ N;  hψ : Rapid ψ
  have t0 : total (v 0) (Fock.embed up ψ) = (up : ℝ) • Fock.embed up ψ := by
    have : total (v 0) = Fock.number 0 fun _ => 1 := by unfold Fock.number; congr 1; ext; /-> x✝ : Label × Space  ⊢ v 0 x✝ = onSpin 0 (fun x => 1) x✝ -/ simp [v, onSpin]
    --> this : total (v 0) = Fock.number 0 fun x => 1
    simp [this, Fock.number_embed 0 hψ measurable_const fun _ => le_refl |(1 : ℝ)|, card_spin hup, Fock.embed_smul hψ, spinCount]
  refine ⟨t0, ?_, fun hS => ?_⟩
  --> ⊢ (m.tot 1) (Fock.embed up ψ) = (↑N - ↑up) • Fock.embed up ψ
  · rw [sub_smul, ← t0, eq_sub_iff_add_eq']; ext n z
    --> n : ℕ;  z : Fin n → Label × Space
    --> ⊢ Vec.part ((total (v 0)) (Fock.embed up ψ) + (m.tot 1) (Fock.embed up ψ)) n z = Vec.part (↑N • Fock.embed up ψ) n z
    refine (num _ _ _).trans ?_
    --> ⊢ ↑n * Vec.part (Fock.embed up ψ) n z = Vec.part (↑N • Fock.embed up ψ) n z
    rcases ne_or_eq n N with h | rfl
    --> h : n ≠ N
    · simp [Fock.embed, part_place (tame hψ), h]
    --> ψ : Config n → ℝ;  hup : up ≤ n
    --> ⊢ ↑n * Vec.part (Fock.embed up ψ) n z = Vec.part (↑n • Fock.embed up ψ) n z
    · rfl
  --> hS : PureSpin up ψ
  --> ⊢ m.up (Fock.embed up ψ) ∈ m.null ∧ ∀ (p : ℕ), m.up ((m.a 0 p) (Fock.embed up ψ)) + (m.a 1 p) (Fock.embed up ψ) ∈ m.null
  · suffices ∀ l Φ Φ', Raises Φ Φ' → m.strip l (m.up Φ) = m.strip l Φ' by
      --> this : ∀ (l : List (Fin 2 × Fin 7)) (Φ Φ' : Fock), Raises Φ Φ' → (m.strip l) (m.up Φ) = (m.strip l) Φ'
      refine ⟨m.mem_null.2 fun l => by rw [this _ _ _ (raises_embed hψ hS), map_zero], fun p => m.mem_null.2 fun l => ?_⟩
      --> p : ℕ;  l : List (Fin 2 × Fin 7)
      --> ⊢ (m.strip l) (m.up ((m.a 0 p) (Fock.embed up ψ)) + (m.a 1 p) (Fock.embed up ψ)) = 0
      have e : m.strip l (m.up (m.a 0 p (Fock.embed up ψ))) = m.strip l (m.a 0 p 0 - (if 0 = 0 then (1 : ℝ) else 0) • m.a 1 p (Fock.embed up ψ)) :=
        this _ _ _ ((raises_embed hψ hS).remove 0 (k p) (hf p))
      rw [map_add, e]; /-> ⊢ (m.strip l) ((m.a 0 p) 0 - (if 0 = 0 then 1 else 0) • (m.a 1 p) (Fock.embed up ψ)) + (m.strip l) ((m.a 1 p) (Fock.embed up ψ)) = 0 -/ simp
    intro l
    --> l : List (Fin 2 × Fin 7)  ⊢ ∀ (Φ Φ' : Fock), Raises Φ Φ' → (m.strip l) (m.up Φ) = (m.strip l) Φ'
    induction l with
    --> ⊢ ∀ (Φ Φ' : Fock), Raises Φ Φ' → (m.strip []) (m.up Φ) = (m.strip []) Φ'
    | nil => intro Φ Φ' r; simp only [Modes.strip, Modes.up, map_sum, m.vac_c, sum_const_zero]; /-> Φ Φ' : Fock;  r : Raises Φ Φ'  ⊢ 0 = m.vac Φ' -/ exact (r 0 _).symm
    | cons x l ih =>
      --> x : Fin 2 × Fin 7;  ih : ∀ (Φ Φ' : Fock), Raises Φ Φ' → (m.strip l) (m.up Φ) = (m.strip l) Φ'
      --> ⊢ ∀ (Φ Φ' : Fock), Raises Φ Φ' → (m.strip (x :: l)) (m.up Φ) = (m.strip (x :: l)) Φ'
      intro Φ Φ' r
      --> Φ Φ' : Fock;  r : Raises Φ Φ'
      obtain ⟨σ, p, hp⟩ := x
      --> σ : Fin 2;  p : ℕ;  hp : p < 7
      --> ⊢ (m.strip ((σ, ⟨p, hp⟩) :: l)) (m.up Φ) = (m.strip ((σ, ⟨p, hp⟩) :: l)) Φ'
      have : m.strip l (m.up (m.a σ p Φ)) = m.strip l (m.a σ p Φ' - _ • m.a 1 p Φ) := ih _ _ (r.remove σ (k p) (hf p))
      --> this : (m.strip l) (m.up ((m.a σ p) Φ)) = (m.strip l) ((m.a σ p) Φ' - (if ↑σ = 0 then 1 else 0) • (m.a 1 p) Φ)
      clear_value m
      simp only [Modes.strip, LinearMap.comp_apply, Modes.up, map_sum, m.ac, m.aa σ p 1, map_sub, map_neg, map_smul, sum_sub_distrib, sum_neg_distrib] at this ⊢
      --> this : ∑ x ∈ range 7, (m.strip l) ((m.c 0 x) ((m.a 1 x) ((m.a σ p) Φ))) = (m.strip l) ((m.a σ p) Φ') - (if ↑σ = 0 then 1 else 0) • (m.strip l) ((m.a 1 p) Φ)
      --> ⊢ ∑ x ∈ range 7, (if σ = 0 then dlt p x else 0) • (m.strip l) ((m.a 1 x) Φ) - -∑ x ∈ range 7, (m.strip l) ((m.c 0 x) ((m.a 1 x) ((m.a σ p) Φ))) = (m.strip l) ((m.a σ p) Φ')
      rw [this]; /-> ⊢ … - -((m.strip l) ((m.a σ p) Φ') - (if ↑σ = 0 then 1 else 0) • (m.strip l) ((m.a 1 p) Φ)) = (m.strip l) ((m.a σ p) Φ') -/ fin_cases σ <;> simp [dlt_eq, hp]

def S2 (M : ℕ) (f : ℕ → ℕ → ℝ) := ∑ p ∈ range M, ∑ q ∈ range M, f p q
def S4 (M : ℕ) (f : ℕ → ℕ → ℕ → ℕ → ℝ) := ∑ p ∈ range M, ∑ q ∈ range M, ∑ r ∈ range M, ∑ s ∈ range M, f p q r s
theorem S2_swap (M f) : S2 M f = S2 M fun p q => f q p := sum_comm
theorem S4_12 (M f) : S4 M f = S4 M fun p q r s => f q p r s := sum_comm
theorem S4_23 (M f) : S4 M f = S4 M fun p q r s => f p r q s := sumr fun _ _ => sum_comm
theorem S4_34 (M f) : S4 M f = S4 M fun p q r s => f p q s r := sumr fun _ _ => sumr fun _ _ => sum_comm
theorem S2_congr {M f g} (h : ∀ p < M, ∀ q < M, f p q = g p q) : S2 M f = S2 M g := sumr fun p hp => sumr (h p hp)
theorem S4_congr {M f g} (h : ∀ p < M, ∀ q < M, ∀ r < M, ∀ s < M, f p q r s = g p q r s) : S4 M f = S4 M g :=
  sumr fun p hp => sumr fun q hq => S2_congr (h p hp q hq)
theorem dlt_comm (p q) : dlt p q = dlt q p := by simp [dlt_eq, eq_comm]

end HN
end
end

-- Module Act
def Act.Facts : Prop :=
  (∀ «S» : ℕ, «S» < (128 : ℕ) → (((Numerics.«acPos» «S») < (Numerics.«acSz» (Numerics.«acPop» (7 : ℕ) «S»))) ∧ (((Numerics.«acEl» (Numerics.«acPop» (7 : ℕ) «S») (Numerics.«acPos» «S»)) = «S») ∧ ((Numerics.«acPop» (7 : ℕ) «S») < (8 : ℕ))))) ∧
  (∀ «a» : ℕ, «a» < (8 : ℕ) → (∀ … (the rest restates the numerics in Lean)
section
noncomputable section
namespace HN.Modes
open QM Finset Numerics set_option maxHeartbeats 100000
variable (m : Modes)

def comp (σ : Fin 2) : ℕ → ℕ → Module.End ℝ Fock
  | 0, _ => 1
  | k + 1, S => comp σ k (S / 2) * if S % 2 = 0 then m.a σ k * m.c σ k else m.a σ k

theorem comp_succ (σ k S u) : m.comp σ (k + 1) S u = m.comp σ k (S / 2) (if S % 2 = 0 then m.a σ k (m.c σ k u) else m.a σ k u) := by
  rw [comp]; /-> ⊢ (m.comp σ k (S / 2) * if S % 2 = 0 then m.a σ k * m.c σ k else m.a σ k) u = … -/ split <;> rfl

theorem sum_bits {V : Type*} [AddCommMonoid V] (k : ℕ) (f : ℕ → V) : ∑ S ∈ range (2 ^ (k + 1)), f S = ∑ S ∈ range (2 ^ k), (f (2 * S) + f (2 * S + 1)) := by
  simpa [pow_succ, Nat.div_add_mod, sum_range_succ] using sum_range_div_mod (2 ^ k) 2 fun a b => f (2 * a + b)
theorem bit_div (S : ℕ) : (2 * S + 1) / 2 = S := by omega
theorem aa0 (σ p u) : m.a σ p (m.a σ p u) = 0 := by
  have := m.aa σ p σ p u
  --> this : (m.a σ p) ((m.a σ p) u) = -(m.a σ p) ((m.a σ p) u)
  linear_combination (norm := module) (1 / 2 : ℝ) • this
theorem cc0 (σ p u) : m.c σ p (m.c σ p u) = 0 := by
  have := m.cc σ p σ p u
  --> this : (m.c σ p) ((m.c σ p) u) = -(m.c σ p) ((m.c σ p) u)
  linear_combination (norm := module) (1 / 2 : ℝ) • this
theorem aca (σ p u) : m.a σ p (m.c σ p (m.a σ p u)) = m.a σ p u := by simp [m.ac, aa0, dlt_eq]

theorem comp_inner (σ k) (u w : Fock) : ∑ S ∈ range (2 ^ k), inner ℝ (m.comp σ k S u) (m.comp σ k S w) = inner ℝ u w := by
  induction k generalizing u w with
  --> ⊢ ∑ S ∈ range (2 ^ 0), inner ℝ ((m.comp σ 0 S) u) ((m.comp σ 0 S) w) = inner ℝ u w
  | zero => simp [comp]
  | succ k ih =>
    --> ih : ∀ (u w : Fock), ∑ S ∈ range (2 ^ k), inner ℝ ((m.comp σ k S) u) ((m.comp σ k S) w) = inner ℝ u w
    --> ⊢ ∑ S ∈ range (2 ^ (k + 1)), inner ℝ ((m.comp σ (k + 1) S) u) ((m.comp σ (k + 1) S) w) = inner ℝ u w
    rw [sum_bits]; simp [comp_succ, bit_div, sum_add_distrib, ih]
    --> ⊢ inner ℝ ((m.a σ k) ((m.c σ k) u)) ((m.a σ k) ((m.c σ k) w)) + inner ℝ ((m.a σ k) u) ((m.a σ k) w) = inner ℝ u w
    rw [← m.adj', ← m.adj' σ k u, m.adj, aca, ← inner_add_right, m.ac]; /-> ⊢ inner ℝ u ((if σ = σ then dlt k k else 0) • w - (m.c σ k) ((m.a σ k) w) + (m.c σ k) ((m.a σ k) w)) = inner ℝ u w -/ simp [dlt_eq]

theorem comp_ac (σ k) {p} (hp : p < k) (u : Fock) {S} (hS : S < 2 ^ k) :
    m.comp σ k S (m.a σ p u) = ∑ T ∈ range (2 ^ k), acAm k p S T • m.comp σ k T u ∧
    m.comp σ k S (m.c σ p u) = ∑ T ∈ range (2 ^ k), acAm k p T S • m.comp σ k T u := by
  induction k generalizing u S with
  --> hp : p < 0;  hS : S < 2 ^ 0
  --> ⊢ (m.comp σ 0 S) ((m.a σ p) u) = ∑ T ∈ range (2 ^ 0), acAm 0 p S T • (m.comp σ 0 T) u ∧ (m.comp σ 0 S) ((m.c σ p) u) = ∑ T ∈ range (2 ^ 0), acAm 0 p T S • (m.comp σ 0 T) u
  | zero => omega
  | succ k ih =>
    --> ih : p < k → ∀ (u : Fock) {S : ℕ}, S < 2 ^ k → (m.comp σ k S) ((m.a σ p) u) = ∑ T ∈ range (2 ^ k), acAm k p S T • (m.comp σ k T) u ∧ (m.comp σ k S) ((m.c σ p) u) = ∑ T ∈ range (2 ^ k), acAm k p T S • (m.comp σ k T) u
    --> hp : p < k + 1;  hS : S < 2 ^ (k + 1)
    --> ⊢ (m.comp σ (k + 1) S) ((m.a σ p) u) = ∑ T ∈ range (2 ^ (k + 1)), acAm (k + 1) p S T • (m.comp σ (k + 1) T) u ∧ (m.comp σ (k + 1) S) ((m.c σ p) u) = ∑ T ∈ range (2 ^ (k + 1)), acAm (k + 1) p T S • (m.comp σ (k + 1) T) u
    have lt : S / 2 < 2 ^ k := by omega
    simp only [sum_bits, acAm.eq_1 (k + 1), comp_succ]
    rcases eq_or_ne p k with rfl | ne
    --> ih : p < p → ∀ (u : Fock) {S : ℕ}, S < 2 ^ p → (m.comp σ p S) ((m.a σ p) u) = ∑ T ∈ range (2 ^ p), acAm p p S T • (m.comp σ p T) u ∧ (m.comp σ p S) ((m.c σ p) u) = ∑ T ∈ range (2 ^ p), acAm p p T S • (m.comp σ p T) u
    --> hp : p < p + 1;  hS : S < 2 ^ (p + 1);  lt : S / 2 < 2 ^ p  ⊢ (long)
    · rcases Nat.mod_two_eq_zero_or_one S with h | h <;> simp [h, bit_div, dlt_eq, lt, aca, aa0, cc0]
    --> ne : p ≠ k  ⊢ (long)
    · have ih1 (u) := (ih (by omega) u lt).1
      --> ih1 : ∀ (u : Fock), (m.comp σ k (S / 2)) ((m.a σ p) u) = ∑ T ∈ range (2 ^ k), acAm k p (S / 2) T • (m.comp σ k T) u
      --> ⊢ (long)
      have ih2 (u) := (ih (by omega) u lt).2
      --> ih2 : ∀ (u : Fock), (m.comp σ k (S / 2)) ((m.c σ p) u) = ∑ T ∈ range (2 ^ k), acAm k p T (S / 2) • (m.comp σ k T) u
      --> ⊢ (long)
      have e1 (u) : m.c σ k (m.a σ p u) = -m.a σ p (m.c σ k u) := by simp [m.ac, dlt_eq, ne]
      have e2 (u) : m.a σ k (m.c σ p u) = -m.c σ p (m.a σ k u) := by simp [m.ac, dlt_eq, ne.symm]
      rcases Nat.mod_two_eq_zero_or_one S with h | h <;> simp [h, bit_div, ne, sgn, e1, e2, m.aa σ k σ p, m.cc σ k σ p, ih1, ih2]

theorem comp_comm (σ k S) (O : Module.End ℝ Fock) (d : ℝ)
    (ha : ∀ p < k, ∀ u, O (m.a σ p u) = m.a σ p (O u) - d • m.a σ p u) (hc : ∀ p < k, ∀ u, O (m.c σ p u) = m.c σ p (O u) + d • m.c σ p u) (u) :
    O (m.comp σ k S u) = m.comp σ k S (O u) - (d * acPop k S) • m.comp σ k S u := by
  induction k generalizing u S with
  --> ha : ∀ p < 0, ∀ (u : Fock), O ((m.a σ p) u) = (m.a σ p) (O u) - d • (m.a σ p) u
  --> hc : ∀ p < 0, ∀ (u : Fock), O ((m.c σ p) u) = (m.c σ p) (O u) + d • (m.c σ p) u
  --> ⊢ O ((m.comp σ 0 S) u) = (m.comp σ 0 S) (O u) - (d * ↑(acPop 0 S)) • (m.comp σ 0 S) u
  | zero => rw [acPop]; /-> ⊢ O ((m.comp σ 0 S) u) = (m.comp σ 0 S) (O u) - (d * ↑(if 0 = 0 then 0 else acPop (0 - 1) (S / 2) + S % 2)) • (m.comp σ 0 S) u -/ simp [comp]
  | succ k ih =>
    --> ih : ∀ (S : ℕ), (∀ p < k, ∀ (u : Fock), O ((m.a σ p) u) = (m.a σ p) (O u) - d • (m.a σ p) u) → (∀ p < k, ∀ (u : Fock), O ((m.c σ p) u) = (m.c σ p) (O u) + d • (m.c σ p) u) → ∀ (u : Fock), O ((m.comp σ k S) u) = (m.comp σ k S) (O u) - (d * ↑(acPop k S)) • (m.comp σ k S) u
    --> ha : ∀ p < k + 1, ∀ (u : Fock), O ((m.a σ p) u) = (m.a σ p) (O u) - d • (m.a σ p) u
    --> hc : ∀ p < k + 1, ∀ (u : Fock), O ((m.c σ p) u) = (m.c σ p) (O u) + d • (m.c σ p) u
    --> ⊢ O ((m.comp σ (k + 1) S) u) = (m.comp σ (k + 1) S) (O u) - (d * ↑(acPop (k + 1) S)) • (m.comp σ (k + 1) S) u
    rw [comp_succ, comp_succ, ih _ (fun p hp => ha p (by omega)) (fun p hp => hc p (by omega)), acPop.eq_1 (k + 1)]
    rcases Nat.mod_two_eq_zero_or_one S with h | h <;> simp [h, ha k (by omega), hc k (by omega)]
    --> h : S % 2 = 1
    --> ⊢ (m.comp σ k (S / 2)) ((m.a σ k) (O u)) - d • (m.comp σ k (S / 2)) ((m.a σ k) u) - (d * ↑(acPop k (S / 2))) • (m.comp σ k (S / 2)) ((m.a σ k) u) = (m.comp σ k (S / 2)) ((m.a σ k) (O u)) - (d * (↑(acPop k (S / 2)) + 1)) • (m.comp σ k (S / 2)) ((m.a σ k) u)
    module

theorem comp_null (σ k S) (hk : k ≤ 7) {u} (h : u ∈ m.null) : m.comp σ k S u ∈ m.null := by
  induction k generalizing u S with
  --> hk : 0 ≤ 7  ⊢ (m.comp σ 0 S) u ∈ m.null
  | zero => exact h
  | succ k ih =>
    --> ih : ∀ (S : ℕ), k ≤ 7 → ∀ {u : Fock}, u ∈ m.null → (m.comp σ k S) u ∈ m.null;  hk : k + 1 ≤ 7
    --> ⊢ (m.comp σ (k + 1) S) u ∈ m.null
    rw [comp_succ]; refine ih _ (by omega) ?_
    --> ⊢ (if S % 2 = 0 then (m.a σ k) ((m.c σ k) u) else (m.a σ k) u) ∈ m.null
    split; /-> h✝ : S % 2 = 0  ⊢ (m.a σ k) ((m.c σ k) u) ∈ m.null -/ exacts [m.null_a (m.null_c h _ _) _ hk, m.null_a h _ hk]

theorem comp_hop (σ τ S p q) (h : σ ≠ τ ∨ 7 ≤ p ∧ 7 ≤ q) (u) : m.comp σ 7 S (m.c τ p (m.a τ q u)) = m.c τ p (m.a τ q (m.comp σ 7 S u)) := by
  have := m.comp_comm σ 7 S (m.c τ p * m.a τ q) 0 (fun r hr u => by
    --> r : ℕ;  hr : r < 7
    --> ⊢ (m.c τ p * m.a τ q) ((m.a σ r) u) = (m.a σ r) ((m.c τ p * m.a τ q) u) - 0 • (m.a σ r) u
    have : (if σ = τ then dlt r p else 0) = 0 := by grind [dlt_eq]
    simp only [Module.End.mul_apply, m.ac, this, m.aa τ q σ r]; simp) (fun r hr u => by
    --> r : ℕ;  hr : r < 7
    --> ⊢ (m.c τ p * m.a τ q) ((m.c σ r) u) = (m.c σ r) ((m.c τ p * m.a τ q) u) + 0 • (m.c σ r) u
    have : (if τ = σ then dlt q r else 0) = 0 := by grind [dlt_eq]
    simp only [Module.End.mul_apply, m.ac, this, m.cc σ r τ p]; simp) u
  --> this : (m.c τ p * m.a τ q) ((m.comp σ 7 S) u) = (m.comp σ 7 S) ((m.c τ p * m.a τ q) u) - (0 * ↑(acPop 7 S)) • (m.comp σ 7 S) u
  simpa using this.symm

def cp (S T : ℕ) : Module.End ℝ Fock := m.comp 0 7 S * m.comp 1 7 T
def E (σ : Fin 2) (x : ℕ) : Module.End ℝ Fock := m.c σ (x / 7) * m.a σ (x % 7)
theorem E_apply (σ p) {q} (hq : q < 7) (u) : m.E σ (7 * p + q) u = m.c σ p (m.a σ q u) := by
  rw [E, show (7 * p + q) / 7 = p by omega, show (7 * p + q) % 7 = q by omega]; /-> ⊢ (m.c σ p * m.a σ q) u = (m.c σ p) ((m.a σ q) u) -/ rfl

theorem cp_inner (u w) : S2 128 (fun S T => inner ℝ (m.cp S T u) (m.cp S T w)) = inner ℝ u w := by
  rw [S2_swap, ← m.comp_inner 1 7 u w]; /-> ⊢ (S2 128 fun p q => inner ℝ ((m.cp q p) u) ((m.cp q p) w)) = ∑ S ∈ range (2 ^ 7), inner ℝ ((m.comp 1 7 S) u) ((m.comp 1 7 S) w) -/ exact sumr fun T _ => m.comp_inner 0 7 _ _

def Rep (v : ℕ → Module.End ℝ Fock) (O : Module.End ℝ Fock) (A : ℕ → ℕ → ℝ) : Prop := ∀ S < 128, ∀ u, v S (O u) = ∑ T ∈ range 128, A S T • v T u
section
variable {v : ℕ → Module.End ℝ Fock} {O P : Module.End ℝ Fock} {A B : ℕ → ℕ → ℝ}
theorem Rep.mul (h : Rep v O A) (g : Rep v P B) : Rep v (O * P) fun S T => ∑ U ∈ range 128, A S U * B U T := fun S hS u => by
  --> ⊢ (v S) ((O * P) u) = ∑ T ∈ range 128, (fun S T => ∑ U ∈ range 128, A S U * B U T) S T • (v T) u
  rw [Module.End.mul_apply, h S hS]; simp only [sum_smul, mul_smul]; rw [sum_comm]; /-> ⊢ ∑ T ∈ range 128, A S T • (v T) (P u) = ∑ y ∈ range 128, ∑ x ∈ range 128, A S y • B y x • (v x) u -/ exact sumr fun U hU => by rw [g U hU, smul_sum]
theorem Rep.add (h : Rep v O A) (g : Rep v P B) : Rep v (O + P) fun S T => A S T + B S T := fun S hS u => by
  --> ⊢ (v S) ((O + P) u) = ∑ T ∈ range 128, (fun S T => A S T + B S T) S T • (v T) u
  simp [h S hS, g S hS, add_smul, sum_add_distrib]
theorem Rep.smul (h : Rep v O A) (c : ℝ) : Rep v (c • O) fun S T => c * A S T := fun S hS u => by
  --> ⊢ (v S) ((c • O) u) = ∑ T ∈ range 128, (fun S T => c * A S T) S T • (v T) u
  simp [h S hS, mul_smul, smul_sum]
theorem Rep.sum {n} {O : ℕ → Module.End ℝ Fock} {A : ℕ → ℕ → ℕ → ℝ} (h : ∀ x < n, Rep v (O x) (A x)) :
    Rep v (∑ x ∈ range n, O x) fun S T => ∑ x ∈ range n, A x S T := fun S hS u => by
  --> ⊢ (v S) ((∑ x ∈ range n, O x) u) = ∑ T ∈ range 128, (fun S T => ∑ x ∈ range n, A x S T) S T • (v T) u
  simp only [LinearMap.sum_apply, map_sum, sum_smul]; rw [sum_comm]; /-> ⊢ ∑ x ∈ range n, (v S) ((O x) u) = ∑ y ∈ range n, ∑ x ∈ range 128, A y S x • (v x) u -/ exact sumr fun x hx => h x hx S hS u
end

theorem rep_E (σ) {x} (hx : x < 49) : Rep (m.comp σ 7) (m.E σ x) (acE · · x) :=
  Rep.mul (A := fun S T => acAm 7 (x / 7) T S) (fun _ hS u => (m.comp_ac σ 7 (by omega) u hS).2) fun _ hS u => (m.comp_ac σ 7 (by omega) u hS).1
theorem rep0 (T) {x} (hx : x < 49) : Rep (m.cp · T) (m.E 0 x) (acE · · x) := fun S hS u =>
  (congrArg (m.comp 0 7 S) (m.comp_hop 1 0 T _ _ (by simp) u)).trans (m.rep_E 0 hx S hS _)
theorem rep1 (S) {x} (hx : x < 49) : Rep (m.cp S) (m.E 1 x) (acE · · x) := fun T hT u => by
  --> ⊢ (m.cp S T) ((m.E 1 x) u) = ∑ T_1 ∈ range 128, (fun x1 x2 => acE x1 x2 x) T T_1 • (m.cp S T_1) u
  simp [cp, m.rep_E 1 hx T hT]

def rho (Ψ : Fock) (S T U V : ℕ) := inner ℝ (m.cp S T Ψ) (m.cp U V Ψ)
def model (t : ℕ) (Ψ : Fock) : ℝ := acF0 t * inner ℝ Ψ Ψ + ∑ y ∈ range 49, (acK t y * inner ℝ Ψ ((m.E 0 y + m.E 1 y) Ψ) +
  ∑ x ∈ range 49, acG t x y * inner ℝ Ψ ((m.E 0 x + m.E 1 x) ((m.E 0 y + m.E 1 y) Ψ)))

theorem E_comm (x y u) : m.E 1 x (m.E 0 y u) = m.E 0 y (m.E 1 x u) := by
  simp [E, m.ac, m.aa 1 _ 0, m.cc 1 _ 0]

theorem model_eq (t Ψ) : m.model t Ψ = S4 128 fun S T U V => acFf t S T U V * m.rho Ψ S T U V := by
  have ff (S T U V) : acFf t S T U V = acF t S T U V := by
    unfold acFf; split_ifs with h; swap; /-> h : ¬(acNz T V = 0 ∧ ¬S = U ∧ ¬T = V)  ⊢ acF t S T U V = acF t S T U V -/ rfl
    --> h : acNz T V = 0 ∧ ¬S = U ∧ ¬T = V  ⊢ 0 = acF t S T U V
    have := h.1; simp only [acNz, sum_eq_zero_iff, ite_eq_left_iff, one_ne_zero, imp_false, not_not] at this
    --> this : ∀ i ∈ range 49, acE T V i = 0
    simp +contextual only [acF, this]; /-> ⊢ 0 = acF0 t * dlt S U * dlt T V + acA t S U * dlt T V + dlt S U * acA t T V + 2 * ∑ x ∈ range 49, acB t S U x * 0 -/ simp [dlt_eq, h.2]
  let B σ y := ∑ x ∈ range 49, acG t x y • m.E σ x
  let A σ := ∑ y ∈ range 49, (acK t y • m.E σ y + B σ y * m.E σ y)
  have rB {v σ} (h : ∀ x < 49, Rep v (m.E σ x) (acE · · x)) (y) : Rep v (B σ y) (acB t · · y) := .sum fun x hx => (h x hx).smul _
  have rA {v σ} (h : ∀ x < 49, Rep v (m.E σ x) (acE · · x)) : Rep v (A σ) (acA t) := .sum fun y hy => ((h y hy).smul _).add ((rB h y).mul (h y hy))
  have e : m.model t Ψ = inner ℝ Ψ (acF0 t • Ψ + A 0 Ψ + A 1 Ψ + (2 : ℝ) • ∑ y ∈ range 49, B 0 y (m.E 1 y Ψ)) := by
    have : ∑ y ∈ range 49, ∑ x ∈ range 49, acG t x y * inner ℝ Ψ (m.E 1 x (m.E 0 y Ψ)) = ∑ y ∈ range 49, ∑ x ∈ range 49, acG t x y * inner ℝ Ψ (m.E 0 x (m.E 1 y Ψ)) := by
      rw [sum_comm]; /-> ⊢ ∑ y ∈ range 49, ∑ x ∈ range 49, acG t y x * inner ℝ Ψ ((m.E 1 y) ((m.E 0 x) Ψ)) = … -/ exact sumr fun _ _ => sumr fun _ _ => by rw [E_comm, acG, acG, max_comm, min_comm]
    simp only [model, A, B, LinearMap.add_apply, LinearMap.sum_apply, LinearMap.smul_apply, Module.End.mul_apply, map_add, inner_add_right, inner_sum, real_inner_smul_right, mul_add, sum_add_distrib, this]
    ring
  rw [e, ← m.cp_inner]; refine sumr fun S hS => sumr fun T hT => ?_
  --> S : ℕ;  hS : S < 128;  T : ℕ;  hT : T < 128
  --> ⊢ (fun S T => inner ℝ ((m.cp S T) Ψ) ((m.cp S T) (acF0 t • Ψ + (A 0) Ψ + (A 1) Ψ + 2 • ∑ y ∈ range 49, (B 0 y) ((m.E 1 y) Ψ)))) S T = ∑ r ∈ range 128, ∑ s ∈ range 128, (fun S T U V => acFf t S T U V * m.rho Ψ S T U V) S T r s
  have mix : ∑ y ∈ range 49, m.cp S T (B 0 y (m.E 1 y Ψ)) = ∑ U ∈ range 128, ∑ V ∈ range 128, (∑ y ∈ range 49, acB t S U y * acE T V y) • m.cp U V Ψ := by
    simp only [sum_smul, sum_comm (s := range 128) (t := range 49)]
    --> ⊢ … = ∑ y ∈ range 49, ∑ x ∈ range 128, ∑ x_1 ∈ range 128, (acB t S x y * acE T x_1 y) • (m.cp x x_1) Ψ
    exact sumr fun y hy => by simp only [rB (fun _ => m.rep0 T) y S hS, m.rep1 _ hy T hT, smul_sum, mul_smul]
  have a0 := rA (fun _ => m.rep0 T) S hS Ψ
  --> a0 : (m.cp S T) ((A 0) Ψ) = ∑ T_1 ∈ range 128, acA t S T_1 • (m.cp T_1 T) Ψ
  beta_reduce at a0 ⊢
  --> ⊢ … = ∑ r ∈ range 128, ∑ s ∈ range 128, acFf t S T r s * m.rho Ψ S T r s
  simp only [map_add, map_smul]
  --> ⊢ inner ℝ ((m.cp S T) Ψ) (acF0 t • (m.cp S T) Ψ + (m.cp S T) ((A 0) Ψ) + (m.cp S T) ((A 1) Ψ) + 2 • (m.cp S T) (∑ y ∈ range 49, (B 0 y) ((m.E 1 y) Ψ))) = …
  rw [map_sum, mix, a0, rA (fun _ => m.rep1 S) T hT]
  --> ⊢ inner ℝ ((m.cp S T) Ψ) (acF0 t • (m.cp S T) Ψ + ∑ T_1 ∈ range 128, acA t S T_1 • (m.cp T_1 T) Ψ + ∑ T_1 ∈ range 128, acA t T T_1 • (m.cp S T_1) Ψ + 2 • ∑ U ∈ range 128, ∑ V ∈ range 128, (∑ y ∈ range 49, acB t S U y * acE T V y) • (m.cp U V) Ψ) = …
  simp only [ff, acF, add_mul, sum_add_distrib, inner_add_right, inner_sum, real_inner_smul_right, mul_assoc (2 : ℝ), ← mul_sum, rho]
  simp [dlt_eq, hS, hT]

theorem spin_eq (Ψ) {S T} (hS : S < 128) (hT : T < 128) : m.cp S T (∑ q ∈ range 7, m.c 1 q (m.a 0 q (m.up Ψ))) =
    ∑ U ∈ range 128, ∑ V ∈ range 128, acSp S T U V • m.cp U V Ψ := by
  have e : ∑ q ∈ range 7, m.c 1 q (m.a 0 q (m.up Ψ)) = ∑ p ∈ range 7, (m.E 1 (7 * p + p) Ψ - ∑ q ∈ range 7, m.E 0 (7 * p + q) (m.E 1 (7 * q + p) Ψ)) := by
    simp only [up, map_sum]; rw [sum_comm]; refine sumr fun p hp => ?_
    --> p : ℕ;  hp : p < 7
    --> ⊢ ∑ x ∈ range 7, (m.c 1 x) ((m.a 0 x) ((m.c 0 p) ((m.a 1 p) Ψ))) = (m.E 1 (7 * p + p)) Ψ - …
    rw [sumr fun q hq => m.E_apply 0 p hq _]
    --> ⊢ … = (m.E 1 (7 * p + p)) Ψ - ∑ i ∈ range 7, (m.c 0 p) ((m.a 0 i) ((m.E 1 (7 * i + p)) Ψ))
    simp only [m.E_apply _ _ hp, m.ac, map_sub, map_smul, sum_sub_distrib, m.cc 1 _ 0]; /-> ⊢ ∑ x ∈ range 7, (if True then dlt x p else 0) • (m.c 1 x) ((m.a 1 p) Ψ) - ∑ x ∈ range 7, -(m.c 0 p) ((m.c 1 x) ((m.a 0 x) ((m.a 1 p) Ψ))) = (m.c 1 p) ((m.a 1 p) Ψ) - (∑ x ∈ range 7, (if 0 = 1 then dlt x x else 0) • (m.c 0 p) ((m.a 1 p) Ψ) - ∑ x ∈ range 7, (m.c 0 p) ((m.c 1 x) ((m.a 0 x) ((m.a 1 p) Ψ)))) -/ simp [dlt_eq, hp]
  simp only [e, acSp, sum_smul, sum_comm (s := range 128) (t := range 7), map_sum]
  --> ⊢ ∑ x ∈ range 7, (m.cp S T) ((m.E 1 (7 * x + x)) Ψ - ∑ q ∈ range 7, (m.E 0 (7 * x + q)) ((m.E 1 (7 * q + x)) Ψ)) = ∑ y ∈ range 7, ∑ x ∈ range 128, ∑ x_1 ∈ range 128, (dlt S x * acE T x_1 (7 * y + y) - ∑ q ∈ range 7, acE S x (7 * y + q) * acE T x_1 (7 * q + y)) • (m.cp x x_1) Ψ
  refine sumr fun p hp => ?_
  --> p : ℕ;  hp : p < 7
  --> ⊢ (m.cp S T) ((m.E 1 (7 * p + p)) Ψ - ∑ q ∈ range 7, (m.E 0 (7 * p + q)) ((m.E 1 (7 * q + p)) Ψ)) = ∑ x ∈ range 128, ∑ x_1 ∈ range 128, (dlt S x * acE T x_1 (7 * p + p) - ∑ q ∈ range 7, acE S x (7 * p + q) * acE T x_1 (7 * q + p)) • (m.cp x x_1) Ψ
  simp only [map_sub, map_sum, sub_smul, sum_sub_distrib, sum_smul, sum_comm (s := range 128) (t := range 7)]
  --> ⊢ (m.cp S T) ((m.E 1 (7 * p + p)) Ψ) - ∑ x ∈ range 7, (m.cp S T) ((m.E 0 (7 * p + x)) ((m.E 1 (7 * x + p)) Ψ)) = ∑ x ∈ range 128, ∑ x_1 ∈ range 128, (dlt S x * acE T x_1 (7 * p + p)) • (m.cp x x_1) Ψ - ∑ y ∈ range 7, ∑ x ∈ range 128, ∑ x_1 ∈ range 128, (acE S x (7 * p + y) * acE T x_1 (7 * y + p)) • (m.cp x x_1) Ψ
  congr 1
  --> ⊢ (m.cp S T) ((m.E 1 (7 * p + p)) Ψ) = …
  · rw [m.rep1 S (by omega) T hT]; /-> ⊢ ∑ T_1 ∈ range 128, (fun x1 x2 => acE x1 x2 (7 * p + p)) T T_1 • (m.cp S T_1) Ψ = … -/ simp [dlt_eq, hS]
  --> ⊢ ∑ x ∈ range 7, (m.cp S T) ((m.E 0 (7 * p + x)) ((m.E 1 (7 * x + p)) Ψ)) = ∑ y ∈ range 7, ∑ x ∈ range 128, ∑ x_1 ∈ range 128, (acE S x (7 * p + y) * acE T x_1 (7 * y + p)) • (m.cp x x_1) Ψ
  · exact sumr fun q hq => by simp only [m.rep0 T (show 7 * p + q < 49 by omega) S hS, m.rep1 _ (show 7 * q + p < 49 by omega) T hT, smul_sum, mul_smul]

/-- The vectors with `x` and `y` electrons of the two spins. -/
def sec (x y : ℝ) : Submodule ℝ Fock := (m.tot 0).eigenspace x ⊓ (m.tot 1).eigenspace y
theorem mem_sec {x y u} : u ∈ m.sec x y ↔ m.tot 0 u = x • u ∧ m.tot 1 u = y • u := by simp [sec]
variable {m} {x y x' y' : ℝ} {u w Ψ : Fock}
theorem cp_sec (h : u ∈ m.sec x y) (S T) : m.cp S T u ∈ m.sec (x - acPop 7 S) (y - acPop 7 T) := by
  have e (s σ S) := m.comp_comm σ 7 S (m.tot s) _ (fun p _ => m.tot_a s σ p) (fun p _ => m.tot_c s σ p)
  --> e : ∀ (s σ : Fin 2) (S : ℕ) (u : Fock), (m.tot s) ((m.comp σ 7 S) u) = (m.comp σ 7 S) ((m.tot s) u) - ((if σ = s then 1 else 0) * ↑(acPop 7 S)) • (m.comp σ 7 S) u
  rw [mem_sec] at h ⊢
  --> h : (m.tot 0) u = x • u ∧ (m.tot 1) u = y • u
  --> ⊢ (m.tot 0) ((m.cp S T) u) = (x - ↑(acPop 7 S)) • (m.cp S T) u ∧ (m.tot 1) ((m.cp S T) u) = (y - ↑(acPop 7 T)) • (m.cp S T) u
  simp [cp, e, h, sub_smul]
theorem sec_orth (h : u ∈ m.sec x y) (g : w ∈ m.sec x' y') (ne : inner ℝ u w ≠ 0) : x = x' ∧ y = y' := by
  rw [mem_sec] at h g
  --> h : (m.tot 0) u = x • u ∧ (m.tot 1) u = y • u;  g : (m.tot 0) w = x' • w ∧ (m.tot 1) w = y' • w
  have a := m.tot_symm 0 u w; have b := m.tot_symm 1 u w
  --> a : inner ℝ ((m.tot 0) u) w = inner ℝ u ((m.tot 0) w)
  --> b : inner ℝ ((m.tot 1) u) w = inner ℝ u ((m.tot 1) w)
  simp only [h, g, real_inner_smul_left, real_inner_smul_right] at a b
  --> a : x * inner ℝ u w = x' * inner ℝ u w;  b : y * inner ℝ u w = y' * inner ℝ u w
  exact ⟨mul_right_cancel₀ ne a, mul_right_cancel₀ ne b⟩
theorem sec_neg (h : u ∈ m.sec x y) (n : x < 0 ∨ y < 0) (w) : inner ℝ u w = 0 := by
  rw [mem_sec] at h
  --> h : (m.tot 0) u = x • u ∧ (m.tot 1) u = y • u
  have a := m.le_tot 0 ∅ u; have b := m.le_tot 1 ∅ u
  --> a : ∑ p ∈ ∅, inner ℝ ((m.a 0 p) u) ((m.a 0 p) u) ≤ inner ℝ u ((m.tot 0) u)
  --> b : ∑ p ∈ ∅, inner ℝ ((m.a 1 p) u) ((m.a 1 p) u) ≤ inner ℝ u ((m.tot 1) u)
  simp only [h, sum_empty, real_inner_smul_right] at a b
  --> a : 0 ≤ x * inner ℝ u u;  b : 0 ≤ y * inner ℝ u u
  have z : inner ℝ u u = 0 := le_antisymm (by rcases n with n | n <;> nlinarith) real_inner_self_nonneg
  have := real_inner_mul_inner_self_le u w
  --> this : inner ℝ u w * inner ℝ u w ≤ inner ℝ u u * inner ℝ w w
  rw [z] at this; /-> this : inner ℝ u w * inner ℝ u w ≤ 0 * inner ℝ w w -/ nlinarith
theorem sec_a (h : u ∈ m.sec x y) (p) : m.a 0 p u ∈ m.sec (x - 1) y ∧ m.a 1 p u ∈ m.sec x (y - 1) := by
  rw [mem_sec] at h; /-> h : (m.tot 0) u = x • u ∧ (m.tot 1) u = y • u -/ simp [mem_sec, m.tot_a, h, sub_smul]
theorem sec_zero (h : u ∈ m.sec x y) (z : x + y = 0) (v : x ≠ 0 ∨ m.vac u = 0) : u = 0 := by
  rw [mem_sec] at h
  --> h : (m.tot 0) u = x • u ∧ (m.tot 1) u = y • u
  refine m.vac_zero u (by rw [h.1, h.2, ← add_smul, z, zero_smul]) (v.elim (fun n => ?_) id)
  --> n : x ≠ 0  ⊢ m.vac u = 0
  simpa [h, n] using m.vac_tot 0 u

variable (m) in
def blk (a b i : ℕ) : Module.End ℝ Fock := m.cp (acEl a (i / acSz b)) (acEl b (i % acSz b))
variable (m) in
def vec (g a b k : ℕ) : Module.End ℝ Fock := ∑ i ∈ range (acSz a * acSz b), acV g (acJ a b) i k • m.blk a b i
variable (m) in
def ra (σ : Fin 2) (r : ℕ) : Module.End ℝ Fock := ∑ p ∈ range acRm, acR r p • m.a σ p
variable (m) in
def Conds (Ψ : Fock) : Prop := m.up Ψ ∈ m.null ∧ (∀ k < acNd 0 0, m.vac (m.vec 0 5 4 k Ψ) = 0) ∧
  (∀ r < acRn, ∀ k < acNd (acGr r) 1, m.vac (m.ra 0 r (m.vec (acGr r) 4 4 k Ψ)) = 0) ∧ ∀ p, m.up (m.a 0 p Ψ) + m.a 1 p Ψ ∈ m.null
variable (m) in
def rydE (t : ℕ) (u : Fock) : ℝ := ∑ σ, ∑ r ∈ range acRn, acEps t (acGr r) * inner ℝ (m.ra σ r u) (m.ra σ r u)
variable (m) in
def ryd (u w : Fock) : ℝ := ∑ σ, ∑ r ∈ range acRn, inner ℝ (m.ra σ r u) (m.ra σ r w)

theorem ryd_eq (u w) : m.ryd u w = ∑ σ, S2 acRm fun p q => acRR p q * inner ℝ (m.a σ p u) (m.a σ q w) := by
  refine sum_congr rfl fun σ _ => ?_
  --> σ : Fin 2;  x✝ : σ ∈ univ  ⊢ ∑ r ∈ range acRn, inner ℝ ((m.ra σ r) u) ((m.ra σ r) w) = …
  simp only [ra, LinearMap.sum_apply, LinearMap.smul_apply, sum_inner, real_inner_smul_left]
  --> ⊢ ∑ x ∈ range acRn, ∑ x_1 ∈ range acRm, acR x x_1 * inner ℝ ((m.a σ x_1) u) (∑ x_2 ∈ range acRm, acR x x_2 • (m.a σ x_2) w) = …
  simp only [inner_sum, real_inner_smul_right, S2, acRR, sum_mul, mul_sum, mul_assoc]
  --> ⊢ ∑ x ∈ range acRn, ∑ x_1 ∈ range acRm, ∑ i ∈ range acRm, acR x x_1 * (acR x i * inner ℝ ((m.a σ x_1) u) ((m.a σ i) w)) = ∑ x ∈ range acRm, ∑ q ∈ range acRm, ∑ x_1 ∈ range acRn, acR x_1 x * (acR x_1 q * inner ℝ ((m.a σ x) u) ((m.a σ q) w))
  exact sum_comm.trans (sumr fun _ _ => sum_comm)
theorem sec_ra (h : u ∈ m.sec x y) (r) : m.ra 0 r u ∈ m.sec (x - 1) y ∧ m.ra 1 r u ∈ m.sec x (y - 1) := by
  simp only [ra, LinearMap.sum_apply, LinearMap.smul_apply]
  --> ⊢ ∑ x ∈ range acRm, acR r x • (m.a 0 x) u ∈ m.sec (x - 1) y ∧ ∑ x ∈ range acRm, acR r x • (m.a 1 x) u ∈ m.sec x (y - 1)
  exact ⟨Submodule.sum_mem _ fun p _ => Submodule.smul_mem _ _ (sec_a h p).1, Submodule.sum_mem _ fun p _ => Submodule.smul_mem _ _ (sec_a h p).2⟩

theorem sum_strings (h : Act.Facts) (f : ℕ → ℕ → ℝ) : S2 128 f =
    ∑ a ∈ range 8, ∑ b ∈ range 8, ∑ i ∈ range (acSz a * acSz b), f (acEl a (i / acSz b)) (acEl b (i % acSz b)) := by
  have one (f : ℕ → ℝ) : ∑ S ∈ range 128, f S = ∑ a ∈ range 8, ∑ i ∈ range (acSz a), f (acEl a i) := by
    rw [sum_sigma']
    --> ⊢ ∑ S ∈ range 128, f S = ∑ x ∈ (range 8).sigma fun a => range (acSz a), f (acEl x.fst x.snd)
    have h1 := h.1; have h2 := h.2.1
    --> h1 : ∀ S < 128, acPos S < acSz (acPop 7 S) ∧ acEl (acPop 7 S) (acPos S) = S ∧ acPop 7 S < 8
    --> h2 : ∀ a < 8, ∀ i < acSz a, acEl a i < 128 ∧ acPop 7 (acEl a i) = a ∧ acPos (acEl a i) = i
    refine sum_nbij' (fun S => ⟨acPop 7 S, acPos S⟩) (fun p => acEl p.1 p.2) ?_ ?_ ?_ ?_ ?_ <;> simp +contextual [h1, h2]
  simp only [S2, one]
  --> ⊢ ∑ a ∈ range 8, ∑ i ∈ range (acSz a), ∑ a_1 ∈ range 8, ∑ i_1 ∈ range (acSz a_1), f (acEl a i) (acEl a_1 i_1) = …
  refine sumr fun a _ => sum_comm.trans (sumr fun b _ => (sum_range_div_mod _ _ fun i j => f (acEl a i) (acEl b j)).symm)

theorem comp_anti (σ k S) (O : Module.End ℝ Fock) (ha : ∀ p < k, ∀ u, m.a σ p (O u) = -O (m.a σ p u)) (hc : ∀ p < k, ∀ u, m.c σ p (O u) = -O (m.c σ p u)) (u) :
    m.comp σ k S (O u) = ((-1 : ℝ) ^ acPop k S) • O (m.comp σ k S u) := by
  induction k generalizing u S with
  --> ha : ∀ p < 0, ∀ (u : Fock), (m.a σ p) (O u) = -O ((m.a σ p) u)
  --> hc : ∀ p < 0, ∀ (u : Fock), (m.c σ p) (O u) = -O ((m.c σ p) u)
  --> ⊢ (m.comp σ 0 S) (O u) = (-1) ^ acPop 0 S • O ((m.comp σ 0 S) u)
  | zero => rw [acPop]; /-> ⊢ (m.comp σ 0 S) (O u) = ((-1) ^ if 0 = 0 then 0 else acPop (0 - 1) (S / 2) + S % 2) • O ((m.comp σ 0 S) u) -/ simp [comp]
  | succ k ih =>
    --> ih : ∀ (S : ℕ), (∀ p < k, ∀ (u : Fock), (m.a σ p) (O u) = -O ((m.a σ p) u)) → (∀ p < k, ∀ (u : Fock), (m.c σ p) (O u) = -O ((m.c σ p) u)) → ∀ (u : Fock), (m.comp σ k S) (O u) = (-1) ^ acPop k S • O ((m.comp σ k S) u)
    --> ha : ∀ p < k + 1, ∀ (u : Fock), (m.a σ p) (O u) = -O ((m.a σ p) u)
    --> hc : ∀ p < k + 1, ∀ (u : Fock), (m.c σ p) (O u) = -O ((m.c σ p) u)
    --> ⊢ (m.comp σ (k + 1) S) (O u) = (-1) ^ acPop (k + 1) S • O ((m.comp σ (k + 1) S) u)
    have ih := fun S => ih S (fun p hp => ha p (by omega)) (fun p hp => hc p (by omega))
    --> ih : ∀ (S : ℕ) (u : Fock), (m.comp σ k S) (O u) = (-1) ^ acPop k S • O ((m.comp σ k S) u)
    rw [comp_succ, comp_succ, acPop.eq_1 (k + 1)]
    --> ⊢ (m.comp σ k (S / 2)) (if S % 2 = 0 then (m.a σ k) ((m.c σ k) (O u)) else (m.a σ k) (O u)) = ((-1) ^ if k + 1 = 0 then 0 else acPop (k + 1 - 1) (S / 2) + S % 2) • O ((m.comp σ k (S / 2)) (if S % 2 = 0 then (m.a σ k) ((m.c σ k) u) else (m.a σ k) u))
    rcases Nat.mod_two_eq_zero_or_one S with h | h <;> simp [h, ha k (by omega), hc k (by omega), ih, pow_succ]

theorem cp_ra (S T σ r u) : m.cp S T (m.ra σ r u) = ((-1 : ℝ) ^ (acPop 7 S + acPop 7 T)) • m.ra σ r (m.cp S T u) := by
  simp only [ra, LinearMap.sum_apply, LinearMap.smul_apply, map_sum, map_smul, smul_sum]; refine sumr fun p _ => ?_
  --> p : ℕ;  x✝ : p < acRm
  --> ⊢ acR r p • (m.cp S T) ((m.a σ p) u) = (-1) ^ (acPop 7 S + acPop 7 T) • acR r p • (m.a σ p) ((m.cp S T) u)
  by_cases l : p < 7
  --> l : p < 7
  · simp [acR, l]
  --> l : ¬p < 7
  have e (τ S) := comp_anti (m := m) τ 7 S (m.a σ p) (fun q _ u => m.aa ..) fun q hq u => by simp [m.ac, dlt_eq, show p ≠ q by omega]
  --> e : ∀ (τ : Fin 2) (S : ℕ) (u : Fock), (m.comp τ 7 S) ((m.a σ p) u) = (-1) ^ acPop 7 S • (m.a σ p) ((m.comp τ 7 S) u)
  simp only [cp, Module.End.mul_apply, e, map_smul]; /-> ⊢ acR r p • (-1) ^ acPop 7 T • (-1) ^ acPop 7 S • (m.a σ p) ((m.comp 0 7 S) ((m.comp 1 7 T) u)) = (-1) ^ (acPop 7 S + acPop 7 T) • acR r p • (m.a σ p) ((m.comp 0 7 S) ((m.comp 1 7 T) u)) -/ module

theorem cp_up {S T} (hS : S < 128) (hT : T < 128) (u) : m.vac (m.cp S T (m.up u)) = (-1) ^ acPop 7 T * S2 128 fun U V => acUp S T U V * m.vac (m.cp U V u) := by
  simp only [up, map_sum, S2, acUp, sum_mul, sum_comm (s := range 128) (t := range 7)]; rw [mul_sum]; refine sumr fun p hp => ?_
  --> p : ℕ;  hp : p < 7
  --> ⊢ m.vac ((m.cp S T) ((m.c 0 p) ((m.a 1 p) u))) = (-1) ^ acPop 7 T * ∑ x ∈ range 128, ∑ x_1 ∈ range 128, acAm 7 p x S * acAm 7 p T x_1 * m.vac ((m.cp x x_1) u)
  have e := comp_anti (m := m) 1 7 T (m.c 0 p) (fun q _ u => by simp [m.ac]) fun q _ u => m.cc ..
  --> e : ∀ (u : Fock), (m.comp 1 7 T) ((m.c 0 p) u) = (-1) ^ acPop 7 T • (m.c 0 p) ((m.comp 1 7 T) u)
  simp only [cp, Module.End.mul_apply]
  --> ⊢ m.vac ((m.comp 0 7 S) ((m.comp 1 7 T) ((m.c 0 p) ((m.a 1 p) u)))) = (-1) ^ acPop 7 T * ∑ x ∈ range 128, ∑ x_1 ∈ range 128, acAm 7 p x S * acAm 7 p T x_1 * m.vac ((m.comp 0 7 x) ((m.comp 1 7 x_1) u))
  rw [e, map_smul, (m.comp_ac 0 7 hp _ hS).2, (m.comp_ac 1 7 hp _ hT).1]
  --> ⊢ m.vac ((-1) ^ acPop 7 T • ∑ T_1 ∈ range (2 ^ 7), acAm 7 p T_1 S • (m.comp 0 7 T_1) (∑ T_2 ∈ range (2 ^ 7), acAm 7 p T T_2 • (m.comp 1 7 T_2) u)) = …
  simp only [map_sum, map_smul, smul_eq_mul, mul_sum, mul_assoc, Nat.reducePow]

theorem cp_null (S T) (h : u ∈ m.null) : m.vac (m.cp S T u) = 0 := by
  have nv {u} (hu : u ∈ m.null) : m.vac u = 0 := m.mem_null.1 hu []
  rw [cp, Module.End.mul_apply]; /-> ⊢ m.vac ((m.comp 0 7 S) ((m.comp 1 7 T) u)) = 0 -/ exact nv (m.comp_null 0 7 _ le_rfl (m.comp_null 1 7 _ le_rfl h))

theorem triplet (h : Act.Facts) (hΨ : Ψ ∈ m.sec 5 4) (hc : ∀ p, m.up (m.a 0 p Ψ) + m.a 1 p Ψ ∈ m.null) {g k} (hk : k < acNd g 2) (r) :
    m.vac (m.ra 1 r (m.vec g 5 3 k Ψ)) = m.vac (m.ra 0 r (m.vec g 4 4 k Ψ)) := by
  have idx {a b i} (ha : a < 8) (hb : b < 8) (hi : i < acSz a * acSz b) :=
    And.intro (h.2.1 a ha (i / acSz b) (Nat.div_lt_of_lt_mul (by rwa [mul_comm]))) (h.2.1 b hb (i % acSz b) (Nat.mod_lt _ (Nat.pos_of_lt_mul_left hi)))
  --> idx : ∀ {a b i : ℕ}, a < 8 → b < 8 → i < acSz a * acSz b → (acEl a (i / acSz b) < 128 ∧ acPop 7 (acEl a (i / acSz b)) = a ∧ acPos (acEl a (i / acSz b)) = i / acSz b) ∧ acEl b (i % acSz b) < 128 ∧ acPop 7 (acEl b (i % acSz b)) = b ∧ acPos (acEl b (i % acSz b)) = i % acSz b
  have e {a b} (ha : a < 8) (hb : b < 8) (s : a + b = 8) (σ) : m.vac (m.ra σ r (m.vec g a b k Ψ)) = ∑ i ∈ range (acSz a * acSz b), acV g (acJ a b) i k * m.vac (m.blk a b i (m.ra σ r Ψ)) := by
    simp only [vec, LinearMap.sum_apply, LinearMap.smul_apply, map_sum, map_smul, smul_eq_mul]; refine sumr fun i hi => ?_
    --> i : ℕ;  hi : i < acSz a * acSz b  ⊢ acV g (acJ a b) i k * m.vac ((m.ra σ r) ((m.blk a b i) Ψ)) = …
    rw [blk, cp_ra, (idx ha hb hi).1.2.1, (idx ha hb hi).2.2.1, s]; /-> ⊢ acV g (acJ a b) i k * m.vac ((m.ra σ r) ((m.cp (acEl a (i / acSz b)) (acEl b (i % acSz b))) Ψ)) = acV g (acJ a b) i k * m.vac ((-1) ^ 8 • (m.ra σ r) ((m.cp (acEl a (i / acSz b)) (acEl b (i % acSz b))) Ψ)) -/ norm_num
  have n : m.up (m.ra 0 r Ψ) + m.ra 1 r Ψ ∈ m.null := by
    have := Submodule.sum_mem m.null (t := range acRm) fun p _ => m.null.smul_mem (acR r p) (hc p)
    --> this : ∑ i ∈ range acRm, acR r i • (m.up ((m.a 0 i) Ψ) + (m.a 1 i) Ψ) ∈ m.null
    simp only [up, smul_add, smul_sum, sum_add_distrib] at this
    --> this : ∑ x ∈ range acRm, ∑ x_1 ∈ range 7, acR r x • (m.c 0 x_1) ((m.a 1 x_1) ((m.a 0 x) Ψ)) + ∑ x ∈ range acRm, acR r x • (m.a 1 x) Ψ ∈ m.null
    simp only [up, ra, LinearMap.sum_apply, LinearMap.smul_apply, map_sum, map_smul]; /-> ⊢ ∑ x ∈ range 7, ∑ x_1 ∈ range acRm, acR r x_1 • (m.c 0 x) ((m.a 1 x) ((m.a 0 x_1) Ψ)) + ∑ x ∈ range acRm, acR r x • (m.a 1 x) Ψ ∈ m.null -/ rwa [sum_comm]
  have su := (sec_ra hΨ r).1
  --> su : (m.ra 0 r) Ψ ∈ m.sec (5 - 1) 4
  rw [e (by omega) (by omega) rfl, e (by omega) (by omega) rfl]
  --> ⊢ ∑ i ∈ range (acSz 5 * acSz 3), acV g (acJ 5 3) i k * m.vac ((m.blk 5 3 i) ((m.ra 1 r) Ψ)) = ∑ i ∈ range (acSz 4 * acSz 4), acV g (acJ 4 4) i k * m.vac ((m.blk 4 4 i) ((m.ra 0 r) Ψ))
  generalize m.ra 0 r Ψ = u at n su; generalize m.ra 1 r Ψ = w at n
  --> u : Fock;  su : u ∈ m.sec (5 - 1) 4;  w : Fock;  n : m.up u + w ∈ m.null
  --> ⊢ ∑ i ∈ range (acSz 5 * acSz 3), acV g (acJ 5 3) i k * m.vac ((m.blk 5 3 i) w) = ∑ i ∈ range (acSz 4 * acSz 4), acV g (acJ 4 4) i k * m.vac ((m.blk 4 4 i) u)
  have b (i) (hi : i < acSz 5 * acSz 3) : m.vac (m.blk 5 3 i w) = ∑ j ∈ range (acSz 4 * acSz 4), acUb j i * m.vac (m.blk 4 4 j u) := by
    have x := idx (by omega) (by omega) hi
    --> x : (acEl 5 (i / acSz 3) < 128 ∧ acPop 7 (acEl 5 (i / acSz 3)) = 5 ∧ acPos (acEl 5 (i / acSz 3)) = i / acSz 3) ∧ acEl 3 (i % acSz 3) < 128 ∧ acPop 7 (acEl 3 (i % acSz 3)) = 3 ∧ acPos (acEl 3 (i % acSz 3)) = i % acSz 3
    have := cp_null (acEl 5 (i / acSz 3)) (acEl 3 (i % acSz 3)) n
    --> this : m.vac ((m.cp (acEl 5 (i / acSz 3)) (acEl 3 (i % acSz 3))) (m.up u + w)) = 0
    rw [map_add, map_add, cp_up x.1.1 x.2.1, x.2.2.1, sum_strings h, ← sum_product', sum_eq_single_of_mem (4, 4) (by simp)] at this
    --> this : (-1) ^ 3 * ∑ i_1 ∈ range (acSz (4, 4).1 * acSz (4, 4).2), acUp (acEl 5 (i / acSz 3)) (acEl 3 (i % acSz 3)) (acEl (4, 4).1 (i_1 / acSz (4, 4).2)) (acEl (4, 4).2 (i_1 % acSz (4, 4).2)) * m.vac ((m.cp (acEl (4, 4).1 (i_1 / acSz (4, 4).2)) (acEl (4, 4).2 (i_1 % acSz (4, 4).2))) u) + m.vac (… w) = 0
    · simp only [blk, acUb] at this ⊢; linarith
    --> this : (-1) ^ 3 * ∑ x ∈ range 8 ×ˢ range 8, ∑ i_1 ∈ range (acSz x.1 * acSz x.2), acUp (acEl 5 (i / acSz 3)) (acEl 3 (i % acSz 3)) (acEl x.1 (i_1 / acSz x.2)) (acEl x.2 (i_1 % acSz x.2)) * m.vac ((m.cp (acEl x.1 (i_1 / acSz x.2)) (acEl x.2 (i_1 % acSz x.2))) u) + m.vac (… w) = 0
    --> ⊢ ∀ b ∈ range 8 ×ˢ range 8, b ≠ (4, 4) → ∑ i_1 ∈ range (acSz b.1 * acSz b.2), acUp (acEl 5 (i / acSz 3)) (acEl 3 (i % acSz 3)) (acEl b.1 (i_1 / acSz b.2)) (acEl b.2 (i_1 % acSz b.2)) * m.vac ((m.cp (acEl b.1 (i_1 / acSz b.2)) (acEl b.2 (i_1 % acSz b.2))) u) = 0
    rintro ⟨c, d⟩ hcd ne; simp only [mem_product, mem_range] at hcd
    --> c d : ℕ;  ne : (c, d) ≠ (4, 4);  hcd : c < 8 ∧ d < 8
    --> ⊢ ∑ i_1 ∈ range (acSz (c, d).1 * acSz (c, d).2), acUp (acEl 5 (i / acSz 3)) (acEl 3 (i % acSz 3)) (acEl (c, d).1 (i_1 / acSz (c, d).2)) (acEl (c, d).2 (i_1 % acSz (c, d).2)) * m.vac ((m.cp (acEl (c, d).1 (i_1 / acSz (c, d).2)) (acEl (c, d).2 (i_1 % acSz (c, d).2))) u) = 0
    refine sum_eq_zero fun j hj => mul_eq_zero_of_right _ (by_contra fun n => ne ?_)
    --> j : ℕ;  hj : j ∈ range (acSz (c, d).1 * acSz (c, d).2)
    --> n : ¬m.vac ((m.cp (acEl (c, d).1 (j / acSz (c, d).2)) (acEl (c, d).2 (j % acSz (c, d).2))) u) = 0
    --> ⊢ (c, d) = (4, 4)
    have y := idx hcd.1 hcd.2 (mem_range.1 hj)
    --> y : (acEl c (j / acSz d) < 128 ∧ acPop 7 (acEl c (j / acSz d)) = c ∧ acPos (acEl c (j / acSz d)) = j / acSz d) ∧ acEl d (j % acSz d) < 128 ∧ acPop 7 (acEl d (j % acSz d)) = d ∧ acPos (acEl d (j % acSz d)) = j % acSz d
    have s := (mem_sec m).1 (cp_sec su (acEl c (j / acSz d)) (acEl d (j % acSz d)))
    --> s : (m.tot 0) ((m.cp (acEl c (j / acSz d)) (acEl d (j % acSz d))) u) = (5 - 1 - ↑(acPop 7 (acEl c (j / acSz d)))) • (m.cp (acEl c (j / acSz d)) (acEl d (j % acSz d))) u ∧ (m.tot 1) ((m.cp (acEl c (j / acSz d)) (acEl d (j % acSz d))) u) = (4 - ↑(acPop 7 (acEl d (j % acSz d)))) • (m.cp (acEl c (j / acSz d)) (acEl d (j % acSz d))) u
    rw [y.1.2.1, y.2.2.1] at s
    --> s : … = (5 - 1 - ↑c) • … ∧ … = (4 - ↑d) • …
    have s0 := congrArg m.vac s.1; have s1 := congrArg m.vac s.2
    --> s0 : m.vac ((m.tot 0) ((m.cp (acEl c (j / acSz d)) (acEl d (j % acSz d))) u)) = m.vac ((5 - 1 - ↑c) • (m.cp (acEl c (j / acSz d)) (acEl d (j % acSz d))) u)
    --> s1 : m.vac ((m.tot 1) ((m.cp (acEl c (j / acSz d)) (acEl d (j % acSz d))) u)) = m.vac ((4 - ↑d) • (m.cp (acEl c (j / acSz d)) (acEl d (j % acSz d))) u)
    rw [m.vac_tot, map_smul, smul_eq_mul] at s0 s1
    --> s0 : 0 = (5 - 1 - ↑c) * m.vac ((m.cp (acEl c (j / acSz d)) (acEl d (j % acSz d))) u)
    --> s1 : 0 = (4 - ↑d) * m.vac ((m.cp (acEl c (j / acSz d)) (acEl d (j % acSz d))) u)
    have s0 := (mul_eq_zero.1 s0.symm).resolve_right n; have s1 := (mul_eq_zero.1 s1.symm).resolve_right n
    --> s0 : 5 - 1 - ↑c = 0;  s1 : 4 - ↑d = 0
    rw [Prod.mk.injEq]; /-> ⊢ c = 4 ∧ d = 4 -/ constructor <;> rify <;> linarith
  rw [sumr fun i hi => by rw [b i hi]]
  --> ⊢ ∑ i ∈ range (acSz 5 * acSz 3), acV g (acJ 5 3) i k * ∑ j ∈ range (acSz 4 * acSz 4), acUb j i * m.vac ((m.blk 4 4 j) u) = …
  simp only [acV, show acJ 5 3 = 2 from rfl, show acJ 4 4 = 1 from rfl, hk, and_true, OfNat.ofNat_ne_one, if_true, if_false, mul_sum, sum_mul, mul_assoc]
  --> ⊢ ∑ x ∈ range (acSz 5 * acSz 3), ∑ i ∈ range (acSz 4 * acSz 4), acVd g 2 x k * (acUb i x * m.vac ((m.blk 4 4 i) u)) = ∑ x ∈ range (acSz 4 * acSz 4), ∑ x_1 ∈ range (acSz 5 * acSz 3), acVd g 2 x_1 k * (acUb x x_1 * m.vac ((m.blk 4 4 x) u))
  exact sum_comm

set_option maxHeartbeats 300000 in
theorem active (h : Act.Facts) {t : ℕ} (ht : t < 2) (hΨ : Ψ ∈ m.sec (5 + t) (4 - 2 * t)) (hc : t = 0 → m.Conds Ψ) :
    m.rydE t Ψ ≤ m.model t Ψ := by
  have idx {a b i} (ha : a < 8) (hb : b < 8) (hi : i < acSz a * acSz b) :=
    And.intro (h.2.1 a ha (i / acSz b) (Nat.div_lt_of_lt_mul (by rwa [mul_comm]))) (h.2.1 b hb (i % acSz b) (Nat.mod_lt _ (Nat.pos_of_lt_mul_left hi)))
  --> idx : ∀ {a b i : ℕ}, a < 8 → b < 8 → i < acSz a * acSz b → (acEl a (i / acSz b) < 128 ∧ acPop 7 (acEl a (i / acSz b)) = a ∧ acPos (acEl a (i / acSz b)) = i / acSz b) ∧ acEl b (i % acSz b) < 128 ∧ acPop 7 (acEl b (i % acSz b)) = b ∧ acPos (acEl b (i % acSz b)) = i % acSz b
  have sc {a b i} (ha : a < 8) (hb : b < 8) (hi : i < acSz a * acSz b) {Φ} (hΦ : Φ ∈ m.sec (5 + t) (4 - 2 * t)) : m.blk a b i Φ ∈ m.sec (5 + t - a) (4 - 2 * t - b) := by
    have := cp_sec hΦ (acEl a (i / acSz b)) (acEl b (i % acSz b))
    --> this : (m.cp (acEl a (i / acSz b)) (acEl b (i % acSz b))) Φ ∈ m.sec (5 + ↑t - ↑(acPop 7 (acEl a (i / acSz b)))) (4 - 2 * ↑t - ↑(acPop 7 (acEl b (i % acSz b))))
    rwa [(idx ha hb hi).1.2.1, (idx ha hb hi).2.2.1] at this
  have row {a b i} (ha : a < 8) (hb : b < 8) (hi : i < acSz a * acSz b) (F : ℕ → ℕ → ℝ) : S2 128 (fun U V => F U V * inner ℝ (m.blk a b i Ψ) (m.cp U V Ψ)) =
      ∑ j ∈ range (acSz a * acSz b), F (acEl a (j / acSz b)) (acEl b (j % acSz b)) * inner ℝ (m.blk a b i Ψ) (m.blk a b j Ψ) := by
    rw [sum_strings h, ← sum_product', sum_eq_single_of_mem (a, b) (by simp [ha, hb])]; /-> ⊢ ∑ i_1 ∈ range (acSz (a, b).1 * acSz (a, b).2), F (acEl (a, b).1 (i_1 / acSz (a, b).2)) (acEl (a, b).2 (i_1 % acSz (a, b).2)) * inner ℝ ((m.blk a b i) Ψ) ((m.cp (acEl (a, b).1 (i_1 / acSz (a, b).2)) (acEl (a, b).2 (i_1 % acSz (a, b).2))) Ψ) = … -/ rfl
    --> ⊢ ∀ b_1 ∈ range 8 ×ˢ range 8, b_1 ≠ (a, b) → ∑ i_1 ∈ range (acSz b_1.1 * acSz b_1.2), F (acEl b_1.1 (i_1 / acSz b_1.2)) (acEl b_1.2 (i_1 % acSz b_1.2)) * inner ℝ ((m.blk a b i) Ψ) ((m.cp (acEl b_1.1 (i_1 / acSz b_1.2)) (acEl b_1.2 (i_1 % acSz b_1.2))) Ψ) = 0
    rintro ⟨c, d⟩ hcd ne; simp only [mem_product, mem_range] at hcd
    --> c d : ℕ;  ne : (c, d) ≠ (a, b);  hcd : c < 8 ∧ d < 8
    --> ⊢ ∑ i_1 ∈ range (acSz (c, d).1 * acSz (c, d).2), F (acEl (c, d).1 (i_1 / acSz (c, d).2)) (acEl (c, d).2 (i_1 % acSz (c, d).2)) * inner ℝ ((m.blk a b i) Ψ) ((m.cp (acEl (c, d).1 (i_1 / acSz (c, d).2)) (acEl (c, d).2 (i_1 % acSz (c, d).2))) Ψ) = 0
    refine sum_eq_zero fun j hj => mul_eq_zero_of_right _ (by_contra fun n => ne ?_)
    --> j : ℕ;  hj : j ∈ range (acSz (c, d).1 * acSz (c, d).2)
    --> n : ¬inner ℝ ((m.blk a b i) Ψ) ((m.cp (acEl (c, d).1 (j / acSz (c, d).2)) (acEl (c, d).2 (j % acSz (c, d).2))) Ψ) = 0
    --> ⊢ (c, d) = (a, b)
    simpa [eq_comm] using sec_orth (sc ha hb hi hΨ) (sc hcd.1 hcd.2 (mem_range.1 hj) hΨ) n
  have e1 : m.rydE t Ψ = S2 128 fun S T => m.rydE t (m.cp S T Ψ) := by
    simp only [rydE, S2, sum_comm (s := range 128) (t := (univ : Finset (Fin 2))), sum_comm (s := range 128) (t := range acRn), ← mul_sum]
    --> ⊢ ∑ σ, ∑ r ∈ range acRn, acEps t (acGr r) * inner ℝ ((m.ra σ r) Ψ) ((m.ra σ r) Ψ) = ∑ x, ∑ x_1 ∈ range acRn, acEps t (acGr x_1) * ∑ i ∈ range 128, ∑ i_1 ∈ range 128, inner ℝ ((m.ra x x_1) ((m.cp i i_1) Ψ)) ((m.ra x x_1) ((m.cp i i_1) Ψ))
    refine sum_congr rfl fun σ _ => sumr fun r _ => ?_
    --> σ : Fin 2;  x✝¹ : σ ∈ univ;  r : ℕ;  x✝ : r < acRn
    --> ⊢ … = acEps t (acGr r) * ∑ i ∈ range 128, ∑ i_1 ∈ range 128, inner ℝ ((m.ra σ r) ((m.cp i i_1) Ψ)) ((m.ra σ r) ((m.cp i i_1) Ψ))
    rw [← m.cp_inner]
    --> ⊢ (acEps t (acGr r) * S2 128 fun S T => inner ℝ ((m.cp S T) ((m.ra σ r) Ψ)) ((m.cp S T) ((m.ra σ r) Ψ))) = …
    simp only [S2, cp_ra, real_inner_smul_left, real_inner_smul_right, ← mul_assoc, ← mul_pow, neg_mul_neg, one_mul, one_pow]
  rw [e1, model_eq, show S4 128 _ = S2 128 fun S T => S2 128 fun U V => acFf t S T U V * m.rho Ψ S T U V from rfl, sum_strings h, sum_strings h]
  --> ⊢ ∑ a ∈ range 8, ∑ b ∈ range 8, ∑ i ∈ range (acSz a * acSz b), m.rydE t ((m.cp (acEl a (i / acSz b)) (acEl b (i % acSz b))) Ψ) ≤ ∑ a ∈ range 8, ∑ b ∈ range 8, ∑ i ∈ range (acSz a * acSz b), S2 128 fun U V => acFf t (acEl a (i / acSz b)) (acEl b (i % acSz b)) U V * m.rho Ψ (acEl a (i / acSz b)) (acEl b (i % acSz b)) U V
  refine sum_le_sum fun a ha => ?_; refine sum_le_sum fun b hb => ?_
  --> a : ℕ;  ha : a ∈ range 8;  b : ℕ;  hb : b ∈ range 8
  --> ⊢ ∑ i ∈ range (acSz a * acSz b), m.rydE t ((m.cp (acEl a (i / acSz b)) (acEl b (i % acSz b))) Ψ) ≤ ∑ i ∈ range (acSz a * acSz b), S2 128 fun U V => acFf t (acEl a (i / acSz b)) (acEl b (i % acSz b)) U V * m.rho Ψ (acEl a (i / acSz b)) (acEl b (i % acSz b)) U V
  rw [mem_range] at ha hb
  --> ha : a < 8;  hb : b < 8
  refine le_of_le_of_eq ?_ (sumr fun i hi => (row ha hb hi _).symm)
  --> ⊢ … ≤ ∑ i ∈ range (acSz a * acSz b), ∑ j ∈ range (acSz a * acSz b), acFf t (acEl a (i / acSz b)) (acEl b (i % acSz b)) (acEl a (j / acSz b)) (acEl b (j % acSz b)) * inner ℝ ((m.blk a b i) Ψ) ((m.blk a b j) Ψ)
  change ∑ i ∈ _, m.rydE t (m.blk a b i Ψ) ≤ ∑ i ∈ _, ∑ j ∈ _, acBl t a b i j * _
  --> ⊢ ∑ i ∈ range (acSz a * acSz b), m.rydE t ((m.blk a b i) Ψ) ≤ ∑ i ∈ range (acSz a * acSz b), ∑ j ∈ range (acSz a * acSz b), acBl t a b i j * …
  set n := acSz a * acSz b with hn
  --> ⊢ ∑ i ∈ range n, m.rydE t ((m.blk a b i) Ψ) ≤ ∑ i ∈ range n, ∑ j ∈ range n, …
  let q : ℝ := 9 - t - a - b
  let v i := m.blk a b i Ψ
  have vs (c : ℕ → ℝ) : ∑ i ∈ range n, c i • v i ∈ m.sec (5 + t - a) (4 - 2 * t - b) :=
    sum_mem fun i hi => Submodule.smul_mem _ _ (sc ha hb (mem_range.1 hi) hΨ)
  have top (u) : m.rydE t u ≤ acEps t 0 * m.ryd u u := by
    simp only [ryd, mul_sum]
    --> ⊢ m.rydE t u ≤ ∑ x, ∑ i ∈ range acRn, acEps t 0 * inner ℝ ((m.ra x i) u) ((m.ra x i) u)
    exact sum_le_sum fun σ _ => sum_le_sum fun r hr => mul_le_mul_of_nonneg_right ((h.2.2.1.2.2 r (mem_range.1 hr)).2.2 t ht) real_inner_self_nonneg
  by_cases! ok : ¬ (a < 6 + t ∧ b < 5 - 2 * t)
  --> ok : ¬(a < 6 + t ∧ b < 5 - 2 * t)
  · have z (i) (hi : i ∈ range n) := sec_neg (sc ha hb (mem_range.1 hi) hΨ) (by
      --> i : ℕ;  hi : i ∈ range n  ⊢ 5 + ↑t - ↑a < 0 ∨ 4 - 2 * ↑t - ↑b < 0
      rcases (by omega : 5 + t < a ∨ 4 < b + 2 * t) with h | h <;> rify at h
      --> h : 5 + ↑t < ↑a
      exacts [.inl (by linarith), .inr (by linarith)])
    --> z : ∀ i ∈ range n, ∀ (w : Fock), inner ℝ ((m.blk a b i) Ψ) w = 0
    refine (sum_le_sum fun i _ => top _).trans ?_
    --> ⊢ ∑ i ∈ range n, acEps t 0 * m.ryd ((m.blk a b i) Ψ) ((m.blk a b i) Ψ) ≤ …
    simp +contextual only [ryd_eq, ← m.adj', z]; /-> ⊢ (∑ x ∈ range n, acEps t 0 * ∑ x, S2 acRm fun p q => acRR p q * 0) ≤ ∑ x ∈ range n, ∑ x_1 ∈ range n, acBl t a b x x_1 * 0 -/ simp [S2]
  --> ok : a < 6 + t ∧ b < 5 - 2 * t
  obtain ⟨p1, p2⟩ := h.2.2.2.1 t ht a ok.1 b ok.2
  --> p1 : ∀ g < if t = 0 ∧ a + b = 8 then 3 else 1, psd (acSz a * acSz b) fun i j => acBl t a b i j - acEps t g * (9 - ↑t - ↑a - ↑b) * dlt i j + 1000000 * (acSl a b i j + ∑ k ∈ range (acN t g a b), acV g (acJ a b) i k * acV g (acJ a b) j k)
  --> p2 : ¬(t = 0 ∧ a + b = 8) ∨ psd (acSz a * acSz b) fun i j => acBl t a b i j
  have tr (g) (hg : g < if t = 0 ∧ a + b = 8 then 3 else 1) (O : Module.End ℝ Fock) (z : ∀ k < acN t g a b, O (m.vec g a b k Ψ) = 0)
      (z2 : ∑ i ∈ range n, ∑ j ∈ range n, acSl a b i j * inner ℝ (O (v i)) (O (v j)) = 0) :
      acEps t g * q * ∑ i ∈ range n, inner ℝ (O (v i)) (O (v i)) ≤ ∑ i ∈ range n, ∑ j ∈ range n, acBl t a b i j * inner ℝ (O (v i)) (O (v j)) := by
    have := Fock.sum_inner_nonneg (p1 g hg) fun i => O (v i)
    --> this : 0 ≤ ∑ i ∈ range (acSz a * acSz b), ∑ j ∈ range (acSz a * acSz b), (acBl t a b i j - acEps t g * (9 - ↑t - ↑a - ↑b) * dlt i j + 1000000 * (acSl a b i j + ∑ k ∈ range (acN t g a b), acV g (acJ a b) i k * acV g (acJ a b) j k)) * inner ℝ (O (v i)) (O (v j))
    have z1 : ∑ i ∈ range n, ∑ j ∈ range n, (∑ k ∈ range (acN t g a b), acV g (acJ a b) i k * acV g (acJ a b) j k) * inner ℝ (O (v i)) (O (v j)) = 0 := by
      refine sum_eq_zero fun i _ => ?_
      --> i : ℕ;  x✝ : i ∈ range n
      simp only [sum_mul]; rw [sum_comm]; refine sum_eq_zero fun k hk => ?_
      --> k : ℕ;  hk : k ∈ range (acN t g a b)
      --> ⊢ ∑ x ∈ range n, acV g (acJ a b) i k * acV g (acJ a b) x k * inner ℝ (O (v i)) (O (v x)) = 0
      simpa [vec, inner_sum, real_inner_smul_right, mul_sum, mul_assoc] using congrArg (acV g (acJ a b) i k * inner ℝ (O (v i)) ·) (z k (mem_range.1 hk))
    simp only [← hn, add_mul, sub_mul, sum_add_distrib, sum_sub_distrib, mul_assoc (1000000 : ℝ), mul_assoc (acEps t g * _), ← mul_sum, z1, z2] at this
    --> this : 0 ≤ ∑ x ∈ range n, ∑ x_1 ∈ range n, acBl t a b x x_1 * inner ℝ (O (v x)) (O (v x_1)) - acEps t g * (9 - ↑t - ↑a - ↑b) * ∑ i ∈ range n, ∑ i_1 ∈ range n, dlt i i_1 * inner ℝ (O (v i)) (O (v i_1)) + 1000000 * (0 + 0)
    simpa +contextual only [dlt_eq, ite_mul, one_mul, zero_mul, sum_ite_eq, if_true, add_zero, mul_zero, sub_nonneg] using this
  have vk (g k) : m.vec g a b k Ψ ∈ m.sec (5 + t - a) (4 - 2 * t - b) := by simpa [vec] using vs (acV g (acJ a b) · k)
  have le {u} (hu : u ∈ m.sec (5 + t - a) (4 - 2 * t - b)) : m.ryd u u ≤ q * inner ℝ u u := by
    have a := m.le_tot 0 (range acRm) u; have b := m.le_tot 1 (range acRm) u
    --> ha : a✝ < 8;  hb : b✝ < 8;  hn : n = acSz a✝ * acSz b✝
    --> vs : ∀ (c : ℕ → ℝ), ∑ i ∈ range n, c i • v i ∈ m.sec (5 + ↑t - ↑a✝) (4 - 2 * ↑t - ↑b✝)
    --> ok : a✝ < 6 + t ∧ b✝ < 5 - 2 * t
    --> p1 : ∀ g < if t = 0 ∧ a✝ + b✝ = 8 then 3 else 1, psd (acSz a✝ * acSz b✝) fun i j => acBl t a✝ b✝ i j - acEps t g * (9 - ↑t - ↑a✝ - ↑b✝) * dlt i j + 1000000 * (acSl a✝ b✝ i j + ∑ k ∈ range (acN t g a✝ b✝), acV g (acJ a✝ b✝) i k * acV g (acJ a✝ b✝) j k)
    --> p2 : ¬(t = 0 ∧ a✝ + b✝ = 8) ∨ psd (acSz a✝ * acSz b✝) fun i j => acBl t a✝ b✝ i j
    --> tr : ∀ g < if t = 0 ∧ a✝ + b✝ = 8 then 3 else 1, ∀ (O : Module.End ℝ Fock), (∀ k < acN t g a✝ b✝, O ((m.vec g a✝ b✝ k) Ψ) = 0) → ∑ i ∈ range n, ∑ j ∈ range n, acSl a✝ b✝ i j * inner ℝ (O (v i)) (O (v j)) = 0 → … ≤ ∑ i ∈ range n, ∑ j ∈ range n, acBl t a✝ b✝ i j * inner ℝ (O (v i)) (O (v j))
    --> vk : ∀ (g k : ℕ), (m.vec g a✝ b✝ k) Ψ ∈ m.sec (5 + ↑t - ↑a✝) (4 - 2 * ↑t - ↑b✝)
    --> hu : u ∈ m.sec (5 + ↑t - ↑a✝) (4 - 2 * ↑t - ↑b✝)
    --> a : ∑ p ∈ range acRm, inner ℝ ((m.a 0 p) u) ((m.a 0 p) u) ≤ inner ℝ u ((m.tot 0) u)
    --> b : ∑ p ∈ range acRm, inner ℝ ((m.a 1 p) u) ((m.a 1 p) u) ≤ inner ℝ u ((m.tot 1) u)
    simp only [(mem_sec m).1 hu, real_inner_smul_right] at a b
    --> a : ∑ p ∈ range acRm, inner ℝ ((m.a 0 p) u) ((m.a 0 p) u) ≤ (5 + ↑t - ↑a✝) * inner ℝ u u
    --> b : ∑ p ∈ range acRm, inner ℝ ((m.a 1 p) u) ((m.a 1 p) u) ≤ (4 - 2 * ↑t - ↑b✝) * inner ℝ u u
    have c (σ) := Fock.sum_inner_nonneg h.2.2.2.2.1 fun p => m.a σ p u
    --> c : ∀ (σ : Fin 2), 0 ≤ ∑ i ∈ range acRm, ∑ j ∈ range acRm, (dlt i j - acRR i j) * inner ℝ ((m.a σ i) u) ((m.a σ j) u)
    simp only [sub_mul, sum_sub_distrib] at c
    --> c : ∀ (σ : Fin 2), 0 ≤ ∑ x ∈ range acRm, ∑ x_1 ∈ range acRm, dlt x x_1 * inner ℝ ((m.a σ x) u) ((m.a σ x_1) u) - ∑ x ∈ range acRm, ∑ x_1 ∈ range acRm, acRR x x_1 * inner ℝ ((m.a σ x) u) ((m.a σ x_1) u)
    simp +contextual only [dlt_eq, ite_mul, one_mul, zero_mul, sum_ite_eq, if_true] at c
    --> c : ∀ (σ : Fin 2), 0 ≤ ∑ x ∈ range acRm, inner ℝ ((m.a σ x) u) ((m.a σ x) u) - …
    simp only [ryd_eq, S2, Fin.sum_univ_two, q]; /-> ⊢ ∑ x ∈ range acRm, ∑ x_1 ∈ range acRm, acRR x x_1 * inner ℝ ((m.a 0 x) u) ((m.a 0 x_1) u) + ∑ x ∈ range acRm, ∑ x_1 ∈ range acRm, acRR x x_1 * inner ℝ ((m.a 1 x) u) ((m.a 1 x_1) u) ≤ (9 - ↑t - ↑a✝ - ↑b✝) * inner ℝ u u -/ linarith [c 0, c 1]
  have e0 := h.2.2.1.2.1 t ht
  --> e0 : 0 ≤ acEps t 0
  have fin : ∑ i ∈ range n, m.rydE t (m.blk a b i Ψ) ≤ acEps t 0 * q * ∑ i ∈ range n, inner ℝ (v i) (v i) := by
    rw [mul_sum]; refine sum_le_sum fun i hi => (top _).trans ?_
    --> i : ℕ;  hi : i ∈ range n
    --> ⊢ acEps t 0 * m.ryd ((m.blk a b i) Ψ) ((m.blk a b i) Ψ) ≤ acEps t 0 * q * inner ℝ (v i) (v i)
    rw [mul_assoc]; /-> ⊢ acEps t 0 * m.ryd ((m.blk a b i) Ψ) ((m.blk a b i) Ψ) ≤ acEps t 0 * (q * inner ℝ (v i) (v i)) -/ exact mul_le_mul_of_nonneg_left (le (sc ha hb (mem_range.1 hi) hΨ)) e0
  have g0 : 0 < if t = 0 ∧ a + b = 8 then 3 else 1 := by split <;> omega
  by_cases t1 : ¬ (t = 0 ∧ 8 ≤ a + b)
  --> t1 : ¬(t = 0 ∧ 8 ≤ a + b)
  · have : a + b ≠ 9 := by omega
    exact fin.trans (tr 0 g0 1 (by rw [acN, if_neg t1]; simp) (by simp [acSl, this]))
  --> t1 : ¬¬(t = 0 ∧ 8 ≤ a + b)
  by_cases full : a + b = 9
  --> full : a + b = 9
  · obtain ⟨rfl, rfl, rfl⟩ : t = 0 ∧ a = 5 ∧ b = 4 := by omega
    --> ⊢ ∑ i ∈ range n, m.rydE 0 ((m.blk 5 4 i) Ψ) ≤ ∑ i ∈ range n, ∑ j ∈ range n, acBl 0 5 4 i j * inner ℝ ((m.blk 5 4 i) Ψ) ((m.blk 5 4 j) Ψ)
    have q0 : q = 0 := by norm_num [q]
    have := tr 0 g0 1 (fun k hk => sec_zero (vk 0 k) (by norm_num) (.inr ((hc rfl).2.1 k hk))) (sum_eq_zero fun i hi => by
      --> i : ℕ;  hi : i ∈ range n  ⊢ ∑ j ∈ range n, acSl 5 4 i j * inner ℝ (1 (v i)) (1 (v j)) = 0
      rw [mem_range] at hi
      --> hi : i < n
      refine (row ha hb hi (acSp _ _)).symm.trans ?_
      --> ⊢ (S2 128 fun U V => acSp (acEl 5 (i / acSz 4)) (acEl 4 (i % acSz 4)) U V * inner ℝ ((m.blk 5 4 i) Ψ) ((m.cp U V) Ψ)) = 0
      simp only [S2, ← real_inner_smul_right, ← inner_sum]
      --> ⊢ inner ℝ ((m.blk 5 4 i) Ψ) (∑ i_1 ∈ range 128, ∑ i_2 ∈ range 128, acSp (acEl 5 (i / acSz 4)) (acEl 4 (i % acSz 4)) i_1 i_2 • (m.cp i_1 i_2) Ψ) = 0
      rw [← m.spin_eq Ψ (idx ha hb hi).1.1 (idx ha hb hi).2.1]
      --> ⊢ inner ℝ ((m.blk 5 4 i) Ψ) ((m.cp (acEl 5 (i / acSz 4)) (acEl 4 (i % acSz 4))) (∑ q ∈ range 7, (m.c 1 q) ((m.a 0 q) (m.up Ψ)))) = 0
      have nv {u} (hu : u ∈ m.null) : m.vac u = 0 := m.mem_null.1 hu []
      rw [← blk.eq_1]
      --> ⊢ inner ℝ ((m.blk 5 4 i) Ψ) ((m.blk 5 4 i) (∑ q ∈ range 7, (m.c 1 q) ((m.a 0 q) (m.up Ψ)))) = 0
      refine (congrArg _ (sec_zero (sc ha hb hi (Submodule.sum_mem _ fun p _ => ?_)) (by norm_num) (.inr (nv ?_)))).trans (inner_zero_right _)
      --> p : ℕ;  x✝ : p ∈ range 7  ⊢ (m.c 1 p) ((m.a 0 p) (m.up Ψ)) ∈ m.sec (5 + ↑0) (4 - 2 * ↑0)
      · simp only [up, map_sum]; refine sum_mem fun r _ => ?_
        --> r : ℕ;  x✝ : r ∈ range 7
        --> ⊢ (m.c 1 p) ((m.a 0 p) ((m.c 0 r) ((m.a 1 r) Ψ))) ∈ m.sec (5 + ↑0) (4 - 2 * ↑0)
        rw [mem_sec] at hΨ ⊢; /-> hΨ : (m.tot 0) Ψ = (5 + ↑0) • Ψ ∧ (m.tot 1) Ψ = (4 - 2 * ↑0) • Ψ  ⊢ (m.tot 0) ((m.c 1 p) …) = (5 + ↑0) • (m.c 1 p) ((m.a 0 p) ((m.c 0 r) ((m.a 1 r) Ψ))) ∧ (m.tot 1) ((m.c 1 p) ((m.a 0 p) ((m.c 0 r) ((m.a 1 r) Ψ)))) = (4 - 2 * ↑0) • (m.c 1 p) ((m.a 0 p) ((m.c 0 r) ((m.a 1 r) Ψ))) -/ simp [m.tot_a, m.tot_c, hΨ]
      --> ⊢ (m.blk 5 4 i) (∑ i ∈ range 7, (m.c 1 i) ((m.a 0 i) (m.up Ψ))) ∈ m.null
      · rw [blk, cp, Module.End.mul_apply]
        --> ⊢ (m.comp 0 7 (acEl 5 (i / acSz 4))) ((m.comp 1 7 (acEl 4 (i % acSz 4))) …) ∈ m.null
        exact m.comp_null 0 7 _ le_rfl (m.comp_null 1 7 _ le_rfl (Submodule.sum_mem _ fun p hp => m.null_c (m.null_a (hc rfl).1 _ (mem_range.1 hp)) _ _)))
    --> this : acEps 0 0 * q * ∑ i ∈ range n, inner ℝ (1 (v i)) (1 (v i)) ≤ ∑ i ∈ range n, ∑ j ∈ range n, acBl 0 5 4 i j * inner ℝ (1 (v i)) (1 (v j))
    exact fin.trans this
  --> full : ¬a + b = 9
  · have c : t = 0 ∧ a + b = 8 := by clear g0; omega
    have q1 : q = 1 := by have := c.2; rify at this; simp only [q, c.1, Nat.cast_zero]; /-> this : ↑a + ↑b = 8  ⊢ 9 - 0 - ↑a - ↑b = 1 -/ linarith
    have pF : psd n (acBl t a b) := p2.resolve_left (not_not.2 c)
    have pG : psd n fun i j => q * inner ℝ (v i) (v j) - m.ryd (v i) (v j) := fun c => by
      --> c : ℕ → ℝ
      change 0 ≤ quad n _ c
      --> ⊢ 0 ≤ quad n (fun i j => q * inner ℝ (v i) (v j) - m.ryd (v i) (v j)) c
      have := le (vs c)
      --> this : m.ryd (∑ i ∈ range n, c i • v i) (∑ i ∈ range n, c i • v i) ≤ q * inner ℝ (∑ i ∈ range n, c i • v i) (∑ i ∈ range n, c i • v i)
      simp only [ryd, map_sum, map_smul, Fock.inner_sum_sum] at this
      --> this : ∑ x, ∑ x_1 ∈ range acRn, ∑ i ∈ range n, ∑ j ∈ range n, c i * inner ℝ ((m.ra x x_1) (v i)) ((m.ra x x_1) (v j)) * c j ≤ q * ∑ i ∈ range n, ∑ j ∈ range n, c i * inner ℝ (v i) (v j) * c j
      simp only [quad_sub, quad_mul, ryd, quad_sum]; /-> ⊢ 0 ≤ q * quad n (fun i j => inner ℝ (v i) (v j)) c - ∑ x, ∑ a ∈ range acRn, quad n (fun i j => inner ℝ ((m.ra x a) (v i)) ((m.ra x a) (v j))) c -/ exact sub_nonneg.2 this
    have t1 := psd_trace pF pG fun i _ j _ => by simp only [ryd, real_inner_comm]
    --> t1 : 0 ≤ ∑ i ∈ range n, ∑ j ∈ range n, acBl t a b i j * (q * inner ℝ (v i) (v j) - m.ryd (v i) (v j))
    have t2 := sum_le_sum (s := univ) fun σ _ => sum_le_sum (s := range acRn) fun r hr => tr (acGr r) (by rw [if_pos c]; exact (h.2.2.1.2.2 r (mem_range.1 hr)).1) (m.ra σ r) (fun k hk => by
      --> σ : Fin 2;  x✝ : σ ∈ univ;  r : ℕ;  hr : r ∈ range acRn;  k : ℕ;  hk : k < acN t (acGr r) a b
      --> ⊢ (m.ra σ r) ((m.vec (acGr r) a b k) Ψ) = 0
      rw [acN, if_pos (not_not.1 ‹¬¬_›)] at hk; rw [mem_range] at hr
      --> hr : r < acRn;  hk : k < acNd (acGr r) (acJ a b)
      obtain ⟨s0, s1⟩ := sec_ra (vk (acGr r) k) r
      --> s0 : (m.ra 0 r) ((m.vec (acGr r) a b k) Ψ) ∈ m.sec (5 + ↑t - ↑a - 1) (4 - 2 * ↑t - ↑b)
      --> s1 : (m.ra 1 r) ((m.vec (acGr r) a b k) Ψ) ∈ m.sec (5 + ↑t - ↑a) (4 - 2 * ↑t - ↑b - 1)
      obtain ⟨rfl, ⟨rfl, rfl⟩ | ⟨rfl, rfl⟩⟩ : t = 0 ∧ (a = 4 ∧ b = 4 ∨ a = 5 ∧ b = 3) := by clear g0; omega
      --> ⊢ (m.ra σ r) ((m.vec (acGr r) 4 4 k) Ψ) = 0
      · obtain rfl | rfl : σ = 0 ∨ σ = 1 := by omega
        --> ⊢ (m.ra 0 r) ((m.vec (acGr r) 4 4 k) Ψ) = 0
        exacts [sec_zero s0 (by norm_num) (.inr ((hc rfl).2.2.1 r hr k hk)), sec_zero s1 (by norm_num) (by norm_num)]
      --> ⊢ (m.ra σ r) ((m.vec (acGr r) 5 3 k) Ψ) = 0
      · obtain rfl | rfl : σ = 0 ∨ σ = 1 := by omega
        --> ⊢ (m.ra 0 r) ((m.vec (acGr r) 5 3 k) Ψ) = 0
        exacts [sec_zero s0 (by norm_num) (by norm_num), sec_zero s1 (by norm_num) (.inr ((triplet h (by simpa using hΨ) (hc rfl).2.2.2 hk r).trans
          ((hc rfl).2.2.1 r hr k (lt_of_lt_of_le hk (h.2.2.1.2.2 r hr).2.1))))]) (by simp [acSl, full])
    --> t2 : ∑ i, ∑ i_1 ∈ range acRn, acEps t (acGr i_1) * q * ∑ i_2 ∈ range n, inner ℝ ((m.ra i i_1) (v i_2)) ((m.ra i i_1) (v i_2)) ≤ ∑ i, ∑ i_1 ∈ range acRn, ∑ i_2 ∈ range n, ∑ j ∈ range n, acBl t a b i_2 j * inner ℝ ((m.ra i i_1) (v i_2)) ((m.ra i i_1) (v j))
    simp only [q1, mul_one, mul_sum _ _ (acEps _ _), sum_comm (s := range acRn) (t := range n), sum_comm (s := (univ : Finset (Fin 2))) (t := range n)] at t2
    --> t2 : ∑ y ∈ range n, ∑ x, ∑ x_1 ∈ range acRn, acEps t (acGr x_1) * inner ℝ ((m.ra x x_1) (v y)) ((m.ra x x_1) (v y)) ≤ ∑ x ∈ range n, ∑ y ∈ range n, ∑ x_1, ∑ x_2 ∈ range acRn, acBl t a b x y * inner ℝ ((m.ra x_1 x_2) (v x)) ((m.ra x_1 x_2) (v y))
    simp only [← mul_sum] at t2
    --> t2 : … ≤ ∑ x ∈ range n, ∑ x_1 ∈ range n, acBl t a b x x_1 * ∑ i, ∑ i_1 ∈ range acRn, inner ℝ ((m.ra i i_1) (v x)) ((m.ra i i_1) (v x_1))
    simp only [q1, one_mul, mul_sub (acBl _ _ _ _ _), sum_sub_distrib, ryd] at t1
    --> t1 : 0 ≤ ∑ x ∈ range n, ∑ x_1 ∈ range n, acBl t a b x x_1 * inner ℝ (v x) (v x_1) - ∑ x ∈ range n, ∑ x_1 ∈ range n, acBl t a b x x_1 * ∑ σ, ∑ r ∈ range acRn, inner ℝ ((m.ra σ r) (v x)) ((m.ra σ r) (v x_1))
    simp only [rydE]; simp only [v] at t1 t2; linarith

end HN.Modes
end
end

-- Module Inter
section
noncomputable section
namespace HN
open QM Finset Numerics Real

theorem pmAdd_eq (b x y) : pmAdd b x y = x + sgn b * y := by unfold pmAdd sgn; split <;> ring

def JJ (k : ℝ → ℝ) (ρ σ : Space → ℝ) : ℝ := ∫ x, ∫ y, ρ x * σ y * k ‖x - y‖
def pbKf (r : ℝ) : ℝ := gsF 3 r
def ubKf (r : ℝ) : ℝ := 1 / r
theorem pbKf_weight : Weight fun x : Space => pbKf ‖x‖ := by unfold pbKf; /-> ⊢ Weight fun x => gsF 3 ‖x‖ -/ fun_prop
theorem ubKf_weight : Weight fun x : Space => ubKf ‖x‖ := by unfold ubKf; fun_prop
variable {k : ℝ → ℝ} {ρ σ : Space → ℝ} {a b : ℝ}

theorem JJ_comm (hk : Weight fun x : Space => k ‖x‖) (hρ : Rapid ρ) (hσ : Rapid σ) : JJ k ρ σ = JJ k σ ρ := by
  rw [JJ, integral_integral_swap ((HermiteGaussian.integrable_pair hk hρ hσ).congr (.of_forall fun _ => mul_comm ..))]
  unfold JJ; congr 1; ext x; congr 1; ext y; rw [norm_sub_rev]; ring

/-- Linear on rapidly decaying functions. -/
def Lin (L : (Space → ℝ) → ℝ) : Prop := ∀ (n : ℕ) (c : ℕ → ℝ) (f : ℕ → Space → ℝ) (g : Space → ℝ), (∀ i < n, Rapid (f i)) →
  (∀ x, g x = ∑ i ∈ range n, c i * f i x) → L g = ∑ i ∈ range n, c i * L (f i)

theorem Lin.two {L} (h : Lin L) {f g u : Space → ℝ} (hf : Rapid f) (hg : Rapid g) (s : ℝ) (e : ∀ x, u x = f x + s * g x) : L u = L f + s * L g := by
  simpa [sum_range_succ] using h 2 (fun i => if i = 0 then 1 else s) (fun i => if i = 0 then f else g) u (fun i _ => by split <;> assumption) (by simpa [sum_range_succ] using e)

theorem lin_right (hk : Weight fun x : Space => k ‖x‖) (hρ : Rapid ρ) : Lin (JJ k ρ) := fun n c f g hf e => by
  --> ⊢ JJ k ρ g = ∑ i ∈ range n, c i * JJ k ρ (f i)
  simpa [JJ, e] using interaction_sum_sum hk (range 1) (range n) (fun _ => 1) c (ρ := fun _ => ρ) (fun _ _ => hρ) fun i hi => hf i (mem_range.1 hi)
theorem lin_left (hk : Weight fun x : Space => k ‖x‖) (hρ : Rapid ρ) : Lin (JJ k · ρ) := fun n c f g hf e => by
  --> ⊢ (fun x => JJ k x ρ) g = ∑ i ∈ range n, c i * (fun x => JJ k x ρ) (f i)
  simpa [JJ, e] using interaction_sum_sum hk (range n) (range 1) c (fun _ => 1) (σ := fun _ => ρ) (fun i hi => hf i (mem_range.1 hi)) fun _ _ => hρ
theorem lin_weight (hρ : Weight ρ) : Lin fun f => ∫ x, ρ x * f x := fun n c f g hf e => by
  --> ⊢ (fun f => ∫ (x : Space), ρ x * f x) g = ∑ i ∈ range n, c i * (fun f => ∫ (x : Space), ρ x * f x) (f i)
  simp only [e, mul_comm (ρ _)]
  --> ⊢ ∫ (x : Space), (∑ i ∈ range n, c i * f i x) * ρ x = ∑ x ∈ range n, c x * ∫ (x_1 : Space), f x x_1 * ρ x_1
  exact Calculus.integral_sum_mul _ _ fun i hi => (hρ.rapid_mul (hf i (mem_range.1 hi))).integrable
theorem lin_int : Lin fun f => ∫ x, f x := by simpa using lin_weight (.const 1)

def Par (n : ℕ) (f : Space → ℝ) : Prop := ∀ x, f (mir x) = (-1) ^ n * f x
theorem Par.mul {m n} (h : Par m ρ) (g : Par n σ) : Par (m + n) (ρ * σ) := fun x => by simp [h x, g x]; /-> ⊢ (-1) ^ m * ρ x * ((-1) ^ n * σ x) = (-1) ^ (m + n) * (ρ x * σ x) -/ ring
theorem Par.int {n} (h : Par n ρ) (o : ¬ n % 2 = 0) : ∫ x, ρ x = 0 := by
  have := int_mir ρ
  --> this : ∫ (x : Space), ρ (mir x) = ∫ (x : Space), ρ x
  simp [h _, (Nat.odd_iff.2 (by omega : n % 2 = 1)).neg_one_pow, integral_neg] at this; /-> this : -∫ (a : Space), ρ a = ∫ (a : Space), ρ a -/ linarith
theorem Par.JJ {m n} (h : Par m ρ) (g : Par n σ) (o : ¬ (m + n) % 2 = 0) : JJ k ρ σ = 0 := by
  refine Par.int (fun x => ?_) o
  --> x : Space
  --> ⊢ ∫ (y : Space), ρ (mir x) * σ y * k ‖mir x - y‖ = (-1) ^ (m + n) * ∫ (y : Space), ρ x * σ y * k ‖x - y‖
  rw [← integral_const_mul]; beta_reduce; rw [← int_mir]
  --> ⊢ ∫ (x_1 : Space), ρ (mir x) * σ (mir x_1) * k ‖mir x - mir x_1‖ = ∫ (a : Space), (-1) ^ (m + n) * (ρ x * σ a * k ‖x - a‖)
  congr 1; ext y; rw [h, g, ← map_sub, mir.norm_map]; /-> y : Space  ⊢ (-1) ^ m * ρ x * ((-1) ^ n * σ y) * k ‖x - y‖ = (-1) ^ (m + n) * (ρ x * σ y * k ‖x - y‖) -/ ring

theorem JJ_smul (c d : ℝ) : JJ k (fun x => c * ρ x) (fun x => d * σ x) = c * d * JJ k ρ σ := by
  simp only [JJ, ← integral_const_mul]; congr 1; ext; congr 1; ext; ring

theorem wKer_eq {g : ℝ} (hg : 0 ≤ g) (ha : 0 < a) (hb : 0 < b) (A B) :
    JJ (fun r => gsF 3 r * exp (-g * r ^ 2)) (sg a A) (sg b B) = wKer g a b (‖A - B‖ ^ 2) := by
  have hm : 0 < a * b / (a + b) := by positivity
  rw [JJ, inter_sg (K := fun x => gsF 3 ‖x‖ * exp (-g * ‖x‖ ^ 2)) (pbKf_weight.mul_slow ((slow_gauss hg).comp_real (by fun_prop))) ha hb]
  --> ⊢ ovl (a + b) * ∫ (x : Space), gsF 3 ‖x - B‖ * rexp (-g * ‖x - B‖ ^ 2) * sg (a * b / (a + b)) A x = wKer g a b (‖A - B‖ ^ 2)
  have e (x : Space) : gsF 3 ‖x - B‖ * exp (-g * ‖x - B‖ ^ 2) = ∑ j ∈ range (gsN 3), gsC 3 j * sg (gsE 3 j + g) B x := by
    rw [gsF, sum_mul]; refine sumr fun j _ => ?_; rw [sg, neg_add, add_mul, exp_add]; /-> j : ℕ;  x✝ : j < gsN 3  ⊢ gsC 3 j * rexp (-gsE 3 j * ‖x - B‖ ^ 2) * rexp (-g * ‖x - B‖ ^ 2) = gsC 3 j * (rexp (-gsE 3 j * ‖x - B‖ ^ 2) * rexp (-g * ‖x - B‖ ^ 2)) -/ ring
  simp only [e]
  --> ⊢ ovl (a + b) * ∫ (x : Space), (∑ j ∈ range (gsN 3), gsC 3 j * sg (gsE 3 j + g) B x) * sg (a * b / (a + b)) A x = wKer g a b (‖A - B‖ ^ 2)
  rw [Calculus.integral_sum_mul _ _ fun j _ => ((sg_rapid hm).slow_mul (sg_slow (add_nonneg (gsE_nonneg 3 j) hg))).integrable]
  --> ⊢ ovl (a + b) * ∑ i ∈ range (gsN 3), gsC 3 i * ∫ (x : Space), sg (gsE 3 i + g) B x * sg (a * b / (a + b)) A x = wKer g a b (‖A - B‖ ^ 2)
  simp only [mul_comm (sg (gsE _ _ + g) _ _), int_sg2 hm (add_nonneg (gsE_nonneg _ _) hg)]; /-> ⊢ ovl (a + b) * ∑ x ∈ range (gsN 3), gsC 3 x * ovl2 (a * b / (a + b)) (gsE 3 x + g) (‖A - B‖ ^ 2) = wKer g a b (‖A - B‖ ^ 2) -/ rfl

theorem pbKer_eq (ha : 0 < a) (hb : 0 < b) (A B) : JJ pbKf (sg a A) (sg b B) = pbKer a b (‖A - B‖ ^ 2) := by
  have := wKer_eq le_rfl ha hb A B
  --> this : JJ (fun r => gsF 3 r * rexp (-0 * r ^ 2)) (sg a A) (sg b B) = wKer 0 a b (‖A - B‖ ^ 2)
  simp only [neg_zero, zero_mul, exp_zero, mul_one] at this
  --> this : JJ (fun r => gsF 3 r) (sg a A) (sg b B) = wKer 0 a b (‖A - B‖ ^ 2)
  refine this.trans ?_
  --> ⊢ wKer 0 a b (‖A - B‖ ^ 2) = pbKer a b (‖A - B‖ ^ 2)
  simp only [wKer, pbKer, add_zero, ovl2, wInv]; congr 1
  --> ⊢ ∑ x ∈ range (gsN 3), gsC 3 x * (rexp (-(a * b / (a + b) * gsE 3 x / (a * b / (a + b) + gsE 3 x)) * ‖A - B‖ ^ 2) * ovl (a * b / (a + b) + gsE 3 x)) = ∑ j ∈ range (gsN 3), gsC 3 j * (rexp (-(a * b / (a + b) * ‖A - B‖ ^ 2) * (gsE 3 j / thePi) * (thePi / (a * b / (a + b) + gsE 3 j))) * (thePi / (a * b / (a + b) + gsE 3 j) * √(thePi / (a * b / (a + b) + gsE 3 j))))
  refine sumr fun j _ => ?_
  --> j : ℕ;  x✝ : j < gsN 3
  --> ⊢ gsC 3 j * (rexp (-(a * b / (a + b) * gsE 3 j / (a * b / (a + b) + gsE 3 j)) * ‖A - B‖ ^ 2) * ovl (a * b / (a + b) + gsE 3 j)) = …
  congr 3; have := pi_pos; unfold thePi; /-> this : 0 < π  ⊢ … * ‖A - B‖ ^ 2 = -(a * b / (a + b) * ‖A - B‖ ^ 2) * (gsE 3 j / π) * (π / (a * b / (a + b) + gsE 3 j)) -/ field_simp

theorem ubKer_eq (ha : 0 < a) (hb : 0 < b) (A B) : JJ ubKf (sg a A) (sg b B) = ubKer a b (‖A - B‖ ^ 2) := by
  have hm : 0 < a * b / (a + b) := by positivity
  rw [JJ, inter_sg ubKf_weight ha hb]; unfold ubKf
  --> ⊢ ovl (a + b) * ∫ (x : Space), 1 / ‖x - B‖ * sg (a * b / (a + b)) A x = ubKer a b (‖A - B‖ ^ 2)
  rw [nuc_sg hm, ubKer, cou2, ← mul_assoc, ovl_eq ha, ovl_eq hb, ovl_eq hm, ovl_eq (by positivity), ← mul_pow, ← mul_pow,
    ← sqrt_mul (by positivity), ← sqrt_mul (by positivity)]
  --> ⊢ √(π / (a + b) * (π / (a * b / (a + b)))) ^ 3 * nsoft (a * b / (a + b)) (‖A - B‖ ^ 2) = √(π / a * (π / b)) ^ 3 * nsoft (a * b / (a + b)) (‖A - B‖ ^ 2)
  congr 3; /-> ⊢ π / (a + b) * (π / (a * b / (a + b))) = π / a * (π / b) -/ field_simp

theorem int_sg (ha : 0 < a) (A) : ∫ x, sg a A x = ovl a := by
  simpa [sg, ovl2] using int_sg2 (A := A) (B := A) ha le_rfl

end HN
end
end

-- Module PBas
def PBas.Facts : Prop :=
  (((Numerics.«pbN» (1 : ℕ)) ≤ Numerics.«pbN0») ∧ (∀ «m» : ℕ, «m» < Numerics.«pbN0» → (((0 : ℝ) < (Numerics.«pbB» «m» (0 : ℕ))) ∧ ((Numerics.«pbRef» «m») < Numerics.«pbM»)))) ∧
  (∀ «b» : ℕ, «b» < (2 : ℕ) → (∀ «i» : ℕ, «i» < (Numerics.«pbN» «b») → ((0 : ℝ) < (Numerics.«pbW» … (the rest restates the numerics in Lean)
section
noncomputable section
namespace HN
open QM Finset Numerics Real

def pbg (m : ℕ) : Space → ℝ := sg (pbG m 0) !₂[pbG m 1, pbG m 2, pbG m 3]
def pbd (m : ℕ) : Space → ℝ := pbg (tri1 m) * pbg (tri2 m)
def pba (a : ℕ) : Space → ℝ := fun x => pbg (pbAi a) x + sgn (pbAp a) * pbg (pbRef (pbAi a)) x
def pbo (p : ℕ) : Space → ℝ := fun x => ∑ k ∈ range (pbN (pbPar p)), pbO p k * pba (pbPar p * pbN0 + k) x
theorem pbPar_lt (p) : pbPar p < 2 := Nat.mod_lt _ (by omega)
theorem pblo {β k} (hβ : β < 2) (hk : k < pbN β) : β * pbN0 + k < pbM ∧ pbAp (β * pbN0 + k) = β ∧ pbAi (β * pbN0 + k) = k := by
  unfold pbM pbAp pbAi pbN0; /-> ⊢ β * pbN 0 + k < pbN 0 + pbN 1 ∧ (if β * pbN 0 + k < pbN 0 then 0 else 1) = β ∧ (if β * pbN 0 + k < pbN 0 then β * pbN 0 + k else β * pbN 0 + k - pbN 0) = k -/ interval_cases β <;> split_ifs <;> omega

variable (h : PBas.Facts)
include h
theorem pbG_pos {m} (hm : m < pbM) : 0 < pbG m 0 := by
  have := h.1.1; unfold pbM at hm; unfold pbG; split
  --> hm : m < pbN0 + pbN 1;  this : pbN 1 ≤ pbN0;  h✝ : m < pbN0  ⊢ 0 < pbB m 0
  · exact (h.1.2 _ ‹_›).1
  --> hm : m < pbN0 + pbN 1;  this : pbN 1 ≤ pbN0;  h✝ : ¬m < pbN0
  --> ⊢ 0 < if 0 = 3 then -pbB (m - pbN0) 0 else pbB (m - pbN0) 0
  · exact (h.1.2 _ (by omega)).1
theorem pbg_trial {m} (hm : m < pbM) : Trial (pbg m) := sg_trial (pbG_pos h hm)
theorem pbAi_lt {a} (ha : a < pbM) : pbAi a < pbM ∧ pbRef (pbAi a) < pbM := by
  have := h.1.1
  --> this : pbN 1 ≤ pbN0
  have : pbAi a < pbN0 := by unfold pbM at ha; unfold pbAi; /-> ha : a < pbN0 + pbN 1  ⊢ (if a < pbN0 then a else a - pbN0) < pbN0 -/ split <;> omega
  exact ⟨by unfold pbM; omega, (h.1.2 _ this).2⟩
theorem pba_trial {a} (ha : a < pbM) : Trial (pba a) :=
  (pbg_trial h (pbAi_lt h ha).1).add ((pbg_trial h (pbAi_lt h ha).2).const_mul _)
theorem pbo_trial (p) : Trial (pbo p) := .sum _ fun k hk => (pba_trial h (pblo (pbPar_lt p) (mem_range.1 hk)).1).const_mul _
theorem pba_eq {β k} (hβ : β < 2) (hk : k < pbN β) : pba (β * pbN0 + k) = pairG β (pbB k) := by
  have lt : k < pbN0 := by have := h.1.1; unfold pbN0 at *; /-> this : pbN 1 ≤ pbN 0  ⊢ k < pbN 0 -/ interval_cases β <;> omega
  ext x; rw [pba, (pblo hβ hk).2.1, (pblo hβ hk).2.2, pbRef]
  --> x : Space  ⊢ pbg k x + sgn β * pbg (if pbB k 3 = 0 then k else k + pbN0) x = pairG β (pbB k) x
  split_ifs with z <;> simp [pbg, pbG, lt, pairG, z]
theorem pbo_par (p) : Par (pbPar p) (pbo p) := fun x => by
  --> ⊢ pbo p (mir x) = (-1) ^ pbPar p * pbo p x
  simp only [pbo, mul_sum]; refine sumr fun k hk => ?_
  --> k : ℕ;  hk : k < pbN (pbPar p)
  --> ⊢ pbO p k * pba (pbPar p * pbN0 + k) (mir x) = (-1) ^ pbPar p * (pbO p k * pba (pbPar p * pbN0 + k) x)
  rw [pba_eq h (pbPar_lt p) hk, pairG_mir]
  --> ⊢ pbO p k * (sgn (pbPar p) * pairG (pbPar p) (pbB k) x) = (-1) ^ pbPar p * (pbO p k * pairG (pbPar p) (pbB k) x)
  have := pbPar_lt p; generalize pbPar p = β at *; /-> β : ℕ;  hk : k < pbN β;  this : β < 2  ⊢ pbO p k * (sgn β * pairG β (pbB k) x) = (-1) ^ β * (pbO p k * pairG β (pbB k) x) -/ interval_cases β <;> simp [sgn]

theorem pbd_eq {m} (hm : tri1 m < pbM) : 0 < pbE m ∧ pbd m = fun x => pbK m * sg (pbE m) !₂[pbX m 1, pbX m 2, pbX m 3] x := by
  have p := add_pos (pbG_pos h hm) (pbG_pos h ((tri2_le m).trans_lt hm))
  --> p : 0 < pbG (tri1 m) 0 + pbG (tri2 m) 0
  refine ⟨p, funext fun x => (sg_mul p x).trans ?_⟩
  --> x : Space
  --> ⊢ rexp (-(pbG (tri1 m) 0 * pbG (tri2 m) 0 / (pbG (tri1 m) 0 + pbG (tri2 m) 0)) * ‖!₂[pbG (tri1 m) 1, pbG (tri1 m) 2, pbG (tri1 m) 3] - !₂[pbG (tri2 m) 1, pbG (tri2 m) 2, pbG (tri2 m) 3]‖ ^ 2) * sg (pbG (tri1 m) 0 + pbG (tri2 m) 0) (productCentre (pbG (tri1 m) 0) !₂[pbG (tri1 m) 1, pbG (tri1 m) 2, pbG (tri1 m) 3] (pbG (tri2 m) 0) !₂[pbG (tri2 m) 1, pbG (tri2 m) 2, pbG (tri2 m) 3]) x = …
  rw [dist_sq]; congr 2; ext k; /-> k : Fin 3  ⊢ ….ofLp k = !₂[pbX m 1, pbX m 2, pbX m 3].ofLp k -/ fin_cases k <;> rfl
theorem pbd_rapid {m} (hm : tri1 m < pbM) : Rapid (pbd m) := (pbd_eq h hm).2 ▸ (sg_rapid (pbd_eq h hm).1).const_mul _

theorem pbadapt {L} (hL : Lin L) (F : ℕ → ℝ) (hF : ∀ m, tri1 m < pbM → L (pbd m) = F m) {a b} (ha : a < pbM) (hb : b < pbM) :
    L (pba a * pba b) = F (tri (pbAi a) (pbAi b)) + sgn (pbAp b) * F (tri (pbAi a) (pbRef (pbAi b))) +
      sgn (pbAp a) * (F (tri (pbRef (pbAi a)) (pbAi b)) + sgn (pbAp b) * F (tri (pbRef (pbAi a)) (pbRef (pbAi b)))) := by
  obtain ⟨a1, a2⟩ := pbAi_lt h ha; obtain ⟨b1, b2⟩ := pbAi_lt h hb
  --> a1 : pbAi a < pbM;  a2 : pbRef (pbAi a) < pbM;  b1 : pbAi b < pbM;  b2 : pbRef (pbAi b) < pbM
  have r {m} (hm : m < pbM) {f : Space → ℝ} (hf : Trial f) : Rapid (pbg m * f) := (pbg_trial h hm).rapid.mul_slow hf.slow
  have e {m n} (hm : m < pbM) (hn : n < pbM) : L (pbg m * pbg n) = F (tri m n) := by
    rw [← hF _ (by rw [tri1_tri]; omega), pbd, tri_mul]
  have s {m} (hm : m < pbM) := hL.two (u := pbg m * pba b) (r hm (pbg_trial h b1)) (r hm (pbg_trial h b2)) (sgn (pbAp b)) fun x => by simp [pba]; /-> m : ℕ;  hm : m < pbM;  x : Space  ⊢ pbg m x * (pbg (pbAi b) x + sgn (pbAp b) * pbg (pbRef (pbAi b)) x) = pbg m x * pbg (pbAi b) x + sgn (pbAp b) * (pbg m x * pbg (pbRef (pbAi b)) x) -/ ring
  --> s : ∀ {m : ℕ}, m < pbM → L (pbg m * pba b) = L (pbg m * pbg (pbAi b)) + sgn (pbAp b) * L (pbg m * pbg (pbRef (pbAi b)))
  rw [hL.two (r a1 (pba_trial h hb)) (r a2 (pba_trial h hb)) (sgn (pbAp a)) fun x => by simp [pba]; ring, s a1, s a2, e a1 b1, e a1 b2, e a2 b1, e a2 b2]

theorem pborb : Orbitals pbM pbo := by
  refine ⟨fun p _ => pbo_trial h p, fun p hp q hq => ?_⟩
  --> p : ℕ;  hp : p < pbM;  q : ℕ;  hq : q < pbM
  --> ⊢ ∫ (y : Space), pbo p y * pbo q y = if p = q then 1 else 0
  have l1 := pbPar_lt p; have l2 := pbPar_lt q
  --> l1 : pbPar p < 2;  l2 : pbPar q < 2
  by_cases e : pbPar p = pbPar q
  --> e : pbPar p = pbPar q
  · have gs := orbitals_of_gramSchmidt (M := pbN (pbPar q)) (n := pbN (pbPar q)) (b := fun k => pba (pbPar q * pbN0 + k)) (U := pbU (pbPar q))
      (fun k hk => pba_trial h (pblo l2 hk).1) (pbS (pbPar q)) (pbC (pbPar q)) (pbW (pbPar q))
      (fun m hm n hn => by
        --> m : ℕ;  hm : m < pbN (pbPar q);  n : ℕ;  hn : n < pbN (pbPar q)
        --> ⊢ ∫ (y : Space), pba (pbPar q * pbN0 + m) y * pba (pbPar q * pbN0 + n) y = pbS (pbPar q) m n
        rw [pbS, if_pos ⟨hm, hn⟩]
        --> ⊢ … = pbS1 (pbPar q * pbN0 + m) (pbPar q * pbN0 + n)
        exact pbadapt h lin_int pbS0 (fun m hm => by rw [(pbd_eq h hm).2, integral_const_mul, int_sg (pbd_eq h hm).1]; rfl) (pblo l2 hm).1 (pblo l2 hn).1)
      (fun j _ i _ => by rw [pbW]; rfl) (fun i p => by rw [pbU]) (h.2.1 _ l2)
    --> gs : Orbitals (pbN (pbPar q)) (combine (pbN (pbPar q)) (fun k => pba (pbPar q * pbN0 + k)) (pbU (pbPar q)))
    have := gs.overlap (pbIdx p) (e ▸ (h.2.2.1 p hp).1) _ (h.2.2.1 q hq).1
    --> this : ∫ (y : Space), combine (pbN (pbPar q)) (fun k => pba (pbPar q * pbN0 + k)) (pbU (pbPar q)) (pbIdx p) y * combine (pbN (pbPar q)) (fun k => pba (pbPar q * pbN0 + k)) (pbU (pbPar q)) (pbIdx q) y = if pbIdx p = pbIdx q then 1 else 0
    have i := (h.2.2.1 p hp).2 q hq
    --> i : p = q ∨ ¬pbPar p = pbPar q ∨ ¬pbIdx p = pbIdx q
    simp only [pbo, pbO, e]; /-> ⊢ ∫ (y : Space), (∑ x ∈ range (pbN (pbPar q)), pbU (pbPar q) (pbIdx p) x * pba (pbPar q * pbN0 + x) y) * ∑ k ∈ range (pbN (pbPar q)), pbU (pbPar q) (pbIdx q) k * pba (pbPar q * pbN0 + k) y = if p = q then 1 else 0 -/ refine this.trans (if_congr (by grind) rfl rfl)
  --> e : ¬pbPar p = pbPar q
  · rw [if_neg (by grind)]; /-> ⊢ ∫ (y : Space), pbo p y * pbo q y = 0 -/ exact ((pbo_par h p).mul (pbo_par h q)).int (by omega)

theorem pbstep {L} (hL : Lin L) {f : Space → ℝ} (hf : Trial f) (p) (F : ℕ → ℝ) (hF : ∀ a < pbM, pbAp a = pbPar p → F a = L (f * pba a)) :
    ∑ k ∈ range (pbN (pbPar p)), pbO p k * F (pbPar p * pbN0 + k) = L (f * pbo p) := by
  rw [hL (pbN (pbPar p)) (pbO p) (fun k => f * pba (pbPar p * pbN0 + k)) _ (fun k hk => hf.rapid.mul_slow (pba_trial h (pblo (pbPar_lt p) hk).1).slow)
    fun x => by simp [pbo, mul_sum, mul_left_comm]]
  --> ⊢ … = ∑ i ∈ range (pbN (pbPar p)), pbO p i * L (f * pba (pbPar p * pbN0 + i))
  exact sumr fun k hk => by rw [hF _ (pblo (pbPar_lt p) hk).1 (pblo (pbPar_lt p) hk).2.1]

theorem pbEri_eq (p q r s) : pbEri p q r s = JJ pbKf (pbo p * pbo q) (pbo r * pbo s) := by
  have ra {a b} (ha : a < pbM) (hb : b < pbM) : Rapid (pba a * pba b) := (pba_trial h ha).rapid.mul_slow (pba_trial h hb).slow
  have ro (p q) : Rapid (pbo p * pbo q) := (pbo_trial h p).rapid.mul_slow (pbo_trial h q).slow
  have t2 {m} (hm : tri1 m < pbM) := (tri2_le m).trans_lt hm
  --> t2 : ∀ {m : ℕ}, tri1 m < pbM → tri2 m < pbM
  have i0 {m n} (hm : tri1 m < pbM) (hn : tri1 n < pbM) (le : n ≤ m ∧ m + n ≤ pbMm m + pbMm n) : JJ pbKf (pbd m) (pbd n) = pbI0 m n := by
    rw [(pbd_eq h hm).2, (pbd_eq h hn).2, JJ_smul, pbKer_eq (pbd_eq h hm).1 (pbd_eq h hn).1, dist_sq, pbI0, if_pos le]; /-> ⊢ pbK m * pbK n * pbKer (pbE m) (pbE n) (dsq (!₂[pbX m 1, pbX m 2, pbX m 3].ofLp 0 - !₂[pbX n 1, pbX n 2, pbX n 3].ofLp 0) (!₂[pbX m 1, pbX m 2, pbX m 3].ofLp 1 - !₂[pbX n 1, pbX n 2, pbX n 3].ofLp 1) (!₂[pbX m 1, pbX m 2, pbX m 3].ofLp 2 - !₂[pbX n 1, pbX n 2, pbX n 3].ofLp 2)) = pbK m * pbK n * pbKer (pbE m) (pbE n) (dsq (pbX m 1 - pbX n 1) (pbX m 2 - pbX n 2) (pbX m 3 - pbX n 3)) -/ rfl
  have i2 {m n} (hm : tri1 m < pbM) (hn : tri1 n < pbM) (le : m + n ≤ pbMm m + pbMm n) : JJ pbKf (pbd m) (pbd n) = pbI0 (max m n) (min m n) := by
    rcases le_total n m with l | l
    --> l : n ≤ m
    · simp [l, i0 hm hn ⟨l, le⟩]
    --> l : m ≤ n
    · rw [JJ_comm pbKf_weight (pbd_rapid h hm) (pbd_rapid h hn)]; /-> ⊢ JJ pbKf (pbd n) (pbd m) = pbI0 (max m n) (min m n) -/ simp [l, i0 hn hm ⟨l, by omega⟩]
  have mm {m} (hm : tri1 m < pbM) : tri1 (pbMm m) < pbM ∧ pbMm (pbMm m) = m ∧ ∀ x, pbd (pbMm m) x = pbd m (mir x) := by
    obtain ⟨r, inv⟩ := h.2.2.2.1
    --> r : ∀ m < pbM, pbRf m < pbM ∧ pbG (pbRf m) 3 = -pbG m 3 ∧ ∀ k < 3, pbG (pbRf m) k = pbG m k
    --> inv : ∀ m < pbT, pbMm (pbMm m) = m
    have g {m} (hm : m < pbM) (x) : pbg (pbRf m) x = pbg m (mir x) := by
      obtain ⟨-, a, b⟩ := r m hm
      --> a : pbG (pbRf m) 3 = -pbG m 3;  b : ∀ k < 3, pbG (pbRf m) k = pbG m k
      rw [pbg, pbg, sg_mir, a, b 0 (by omega), b 1 (by omega), b 2 (by omega)]
    refine ⟨by rw [pbMm, tri1_tri]; exact max_lt (r _ hm).1 (r _ (t2 hm)).1, inv m ?_, fun x => by rw [pbd, pbMm, tri_mul, Pi.mul_apply, g hm, g (t2 hm)]; /-> x : Space  ⊢ pbg (tri1 m) (mir x) * pbg (tri2 m) (mir x) = pbd m (mir x) -/ rfl⟩
    --> ⊢ m < pbT
    have := (tri1_spec m).2; have := tri_step (tri1 m)
    --> this✝ : m ≤ tri1 m * (tri1 m + 1) / 2 + tri1 m
    --> this : (tri1 m + 1) * (tri1 m + 1 + 1) / 2 = tri1 m * (tri1 m + 1) / 2 + tri1 m + 1
    have : (tri1 m + 1) * (tri1 m + 1 + 1) / 2 ≤ pbT := Nat.div_le_div_right (Nat.mul_le_mul hm (by omega))
    omega
  have i1 {m} (hm : tri1 m < pbM) (n) (hn : tri1 n < pbM) : JJ pbKf (pbd m) (pbd n) = pbI1 m n := by
    unfold pbI1; split_ifs with l
    --> l : m + n ≤ pbMm m + pbMm n  ⊢ JJ pbKf (pbd m) (pbd n) = pbI0 (max m n) (min m n)
    · exact i2 hm hn l
    --> l : ¬m + n ≤ pbMm m + pbMm n
    --> ⊢ JJ pbKf (pbd m) (pbd n) = pbI0 (max (pbMm m) (pbMm n)) (min (pbMm m) (pbMm n))
    rw [← i2 (mm hm).1 (mm hn).1 (by rw [(mm hm).2.1, (mm hn).2.1]; omega), JJ, JJ, ← int_mir]
    --> ⊢ ∫ (x : Space) (y : Space), pbd m (mir x) * pbd n y * pbKf ‖mir x - y‖ = ∫ (x : Space) (y : Space), pbd (pbMm m) x * pbd (pbMm n) y * pbKf ‖x - y‖
    congr 1; ext x; rw [← int_mir]; /-> x : Space  ⊢ ∫ (x_1 : Space), pbd m (mir x) * pbd n (mir x_1) * pbKf ‖mir x - mir x_1‖ = ∫ (y : Space), … -/ simp only [(mm hm).2.2, (mm hn).2.2, ← map_sub, mir.norm_map]
  have i3 {a b c d} (ha : a < pbM) (hb : b < pbM) (hc : c < pbM) (hd : d < pbM) : pbI3 a b c d = JJ pbKf (pba a * pba b) (pba c * pba d) := by
    rw [pbadapt h (lin_left pbKf_weight (ra hc hd)) (pbI2 · c d) (fun m hm => by
      --> m : ℕ;  hm : tri1 m < pbM  ⊢ JJ pbKf (pbd m) (pba c * pba d) = pbI2 m c d
      rw [pbadapt h (lin_right pbKf_weight (pbd_rapid h hm)) _ (i1 hm) hc hd]; simp only [pbI2, pmAdd_eq]) ha hb]
    --> ⊢ pbI3 a b c d = pbI2 (tri (pbAi a) (pbAi b)) c d + sgn (pbAp b) * pbI2 (tri (pbAi a) (pbRef (pbAi b))) c d + sgn (pbAp a) * (pbI2 (tri (pbRef (pbAi a)) (pbAi b)) c d + sgn (pbAp b) * pbI2 (tri (pbRef (pbAi a)) (pbRef (pbAi b))) c d)
    simp only [pbI3, pmAdd_eq]
  have q1 {m s c} (hm : tri1 m < pbM) (hc : c < pbM) (e : (pbAp (tri1 m) + pbAp (tri2 m) + (pbAp c + pbPar s)) % 2 = 0) :
      pbQ1 m s c = JJ pbKf (pba (tri1 m) * pba (tri2 m)) (pba c * pbo s) :=
    (if_pos e).trans <| pbstep h (lin_right pbKf_weight (ra hm (t2 hm))) (pba_trial h hc) s (fun d => pbQ0 m (tri c d)) fun d hd pd => by
      --> m c : ℕ;  hm : tri1 m < pbM;  hc : c < pbM
      --> e : (pbAp (tri1 m) + pbAp (tri2 m) + (pbAp c + pbPar s)) % 2 = 0;  d : ℕ;  hd : d < pbM
      --> pd : pbAp d = pbPar s  ⊢ pbQ0 m (tri c d) = JJ pbKf (pba (tri1 m) * pba (tri2 m)) (pba c * pba d)
      rw [pbQ0, if_pos (by rwa [tri_add, pd]), i3 hm (t2 hm) (by rw [tri1_tri]; omega) (by rw [tri2_tri]; omega), tri_mul]
  have q2 {n m} (hm : tri1 m < pbM) (e : (pbAp (tri1 m) + pbAp (tri2 m) + (pbPar (tri1 n) + pbPar (tri2 n))) % 2 = 0) :
      pbQ2 n m = JJ pbKf (pba (tri1 m) * pba (tri2 m)) (pbo (tri2 n) * pbo (tri1 n)) :=
    (if_pos e).trans <| pbstep h (lin_right pbKf_weight (ra hm (t2 hm))) (pbo_trial h _) _ (pbQ1 m (tri2 n)) fun d hd pd => by
      --> n m : ℕ;  hm : tri1 m < pbM
      --> e : (pbAp (tri1 m) + pbAp (tri2 m) + (pbPar (tri1 n) + pbPar (tri2 n))) % 2 = 0;  d : ℕ;  hd : d < pbM
      --> pd : pbAp d = pbPar (tri1 n)
      --> ⊢ pbQ1 m (tri2 n) d = JJ pbKf (pba (tri1 m) * pba (tri2 m)) (pbo (tri2 n) * pba d)
      rw [q1 hm hd (by rwa [pd]), mul_comm (pba d)]
  have q3 {n q a} (ha : a < pbM) (e : q ≤ tri1 n ∧ (pbAp a + pbPar q + (pbPar (tri1 n) + pbPar (tri2 n))) % 2 = 0) :
      pbQ3 n q a = JJ pbKf (pba a * pbo q) (pbo (tri2 n) * pbo (tri1 n)) :=
    (if_pos e).trans <| pbstep h (lin_left pbKf_weight (ro _ _)) (pba_trial h ha) q (fun d => pbQ2 n (tri a d)) fun d hd pd => by
      --> n a : ℕ;  ha : a < pbM
      --> e : q ≤ tri1 n ∧ (pbAp a + pbPar q + (pbPar (tri1 n) + pbPar (tri2 n))) % 2 = 0;  d : ℕ;  hd : d < pbM
      --> pd : pbAp d = pbPar q  ⊢ pbQ2 n (tri a d) = JJ pbKf (pba a * pba d) (pbo (tri2 n) * pbo (tri1 n))
      rw [q2 (by rw [tri1_tri]; omega) (by rw [tri_add, pd]; exact e.2), tri_mul]
  have q4 {n m} (le : tri1 m ≤ tri1 n) : pbQ4 n m = JJ pbKf (pbo (tri2 m) * pbo (tri1 m)) (pbo (tri2 n) * pbo (tri1 n)) := by
    by_cases e : (pbPar (tri1 m) + pbPar (tri2 m) + (pbPar (tri1 n) + pbPar (tri2 n))) % 2 = 0
    --> e : (pbPar (tri1 m) + pbPar (tri2 m) + (pbPar (tri1 n) + pbPar (tri2 n))) % 2 = 0
    · exact (if_pos ⟨le, e⟩).trans <| pbstep h (lin_left pbKf_weight (ro _ _)) (pbo_trial h _) _ (pbQ3 n (tri2 m)) fun d hd pd => by
        --> d : ℕ;  hd : d < pbM;  pd : pbAp d = pbPar (tri1 m)
        --> ⊢ pbQ3 n (tri2 m) d = JJ pbKf (pbo (tri2 m) * pba d) (pbo (tri2 n) * pbo (tri1 n))
        rw [q3 hd ⟨(tri2_le m).trans le, by rwa [pd]⟩, mul_comm (pba d)]
    --> e : ¬(pbPar (tri1 m) + pbPar (tri2 m) + (pbPar (tri1 n) + pbPar (tri2 n))) % 2 = 0
    · rw [((pbo_par h _).mul (pbo_par h _)).JJ ((pbo_par h _).mul (pbo_par h _)) (by omega)]
      --> ⊢ pbQ4 n m = 0
      exact if_neg fun x => e x.2
  unfold pbEri; split_ifs with l
  --> l : max p q ≤ max r s  ⊢ pbQ4 (tri r s) (tri p q) = JJ pbKf (pbo p * pbo q) (pbo r * pbo s)
  · rw [q4 (by simpa only [tri1_tri] using l)]; /-> ⊢ JJ pbKf (pbo (tri2 (tri p q)) * pbo (tri1 (tri p q))) (pbo (tri2 (tri r s)) * pbo (tri1 (tri r s))) = … -/ simp only [mul_comm (pbo (tri2 _)), tri_mul]
  --> l : ¬max p q ≤ max r s  ⊢ pbQ4 (tri p q) (tri r s) = JJ pbKf (pbo p * pbo q) (pbo r * pbo s)
  · rw [q4 (by simp only [tri1_tri]; omega), JJ_comm pbKf_weight (ro _ _) (ro _ _)]; simp only [mul_comm (pbo (tri2 _)), tri_mul]

theorem pbo_eq (p x) : pbo p x = ∑ m ∈ range pbM, pbUf p m * pbg m x := by
  simp only [pbUf, sum_mul]; rw [sum_comm]; refine sumr fun k hk => ?_
  --> k : ℕ;  hk : k < pbN (pbPar p)
  --> ⊢ pbO p k * pba (pbPar p * pbN0 + k) x = ∑ x_1 ∈ range pbM, pbO p k * (dlt (pbAi (pbPar p * pbN0 + k)) x_1 + sgn (pbAp (pbPar p * pbN0 + k)) * dlt (pbRef (pbAi (pbPar p * pbN0 + k))) x_1) * pbg x_1 x
  obtain ⟨a, b⟩ := pbAi_lt h (pblo (pbPar_lt p) hk).1
  --> a : pbAi (pbPar p * pbN0 + k) < pbM;  b : pbRef (pbAi (pbPar p * pbN0 + k)) < pbM
  simp only [mul_assoc, add_mul, ← mul_sum, sum_add_distrib]
  --> ⊢ … = pbO p k * (∑ x_1 ∈ range pbM, dlt (pbAi (pbPar p * pbN0 + k)) x_1 * pbg x_1 x + sgn (pbAp (pbPar p * pbN0 + k)) * ∑ i ∈ range pbM, dlt (pbRef (pbAi (pbPar p * pbN0 + k))) i * pbg i x)
  simp [dlt_eq, a, b, pba]

end HN
end
end

-- Module Sos
def Sos.Facts : Prop :=
  (((16 : ℕ) ≤ Numerics.«pbM») ∧ (∀ «t» : ℕ, «t» < (2 : ℕ) → (Numerics.psd Numerics.«pbM» fun «p» «q» : ℕ => (((Numerics.«zX» «t» «p» «q») + (Numerics.«zX2» «t» «p» «q»)) + ((|(Numerics.«zX3» «t»)|) * (Numerics.«dlt» «p» «q»)))))) ∧
  ((Numerics.«acRm») = Numerics.«pbM») ∧
  True
section
noncomputable section
namespace HN.Modes
open QM Finset Numerics set_option maxHeartbeats 100000
variable (m : Modes) {Ψ : Fock}

theorem zZ_eq (g p q r s) : zZ g p q r s = ∑ b ∈ range 2, ∑ k ∈ range (zR g b), zL g b k p q * zL g b k r s := by
  rw [sum_eq_single_of_mem (zP p q) (mem_range.2 (Nat.mod_lt _ (by omega))) fun b _ ne => by simp [zL, ne.symm], zZ]
  --> ⊢ (if zP p q = zP r s then zS g p q * zS g r s * (↑((if r ≤ p then zDot g p q r s else zDot g r s p q) + zR g (zP p q) * (1048704 * 1048704)) - ↑(1048704 * (zSum g p q + zSum g r s))) else 0) = ∑ k ∈ range (zR g (zP p q)), zL g (zP p q) k p q * zL g (zP p q) k r s
  by_cases e : zP p q = zP r s
  swap; /-> e : ¬zP p q = zP r s -/ · simp [zL, e, Ne.symm e]
  --> e : zP p q = zP r s
  have : (if r ≤ p then zDot g p q r s else zDot g r s p q) = ∑ k ∈ range (zR g (zP r s)), zD g p q k * zD g r s k := by
    split_ifs with l
    --> l : r ≤ p  ⊢ zDot g p q r s = ∑ k ∈ range (zR g (zP r s)), zD g p q k * zD g r s k
    · simp [zDot, l, e]
    --> l : ¬r ≤ p  ⊢ zDot g r s p q = ∑ k ∈ range (zR g (zP r s)), zD g p q k * zD g r s k
    · simp [zDot, (not_le.1 l).le, e, mul_comm]
  rw [this, if_pos e, e, ← sum_const_nat (s := range (zR g (zP r s))) (fun _ _ => rfl) |>.trans (by rw [card_range] : _ = zR g (zP r s) * (1048704 * 1048704))]
  --> ⊢ zS g p q * zS g r s * (↑(∑ k ∈ range (zR g (zP r s)), zD g p q k * zD g r s k + ∑ x ∈ range (zR g (zP r s)), 1048704 * 1048704) - …) = ∑ k ∈ range (zR g (zP r s)), zL g (zP r s) k p q * zL g (zP r s) k r s
  simp only [zSum, zL, e, if_true, Nat.cast_add, Nat.cast_mul, Nat.cast_sum, ← sum_add_distrib, mul_sum, ← sum_sub_distrib]
  --> ⊢ ∑ i ∈ range (zR g (zP r s)), zS g p q * zS g r s * (↑(zD g p q i) * ↑(zD g r s i) + ↑1048704 * ↑1048704 - ↑1048704 * (↑(zD g p q i) + ↑(zD g r s i))) = ∑ x ∈ range (zR g (zP r s)), zS g p q * (↑(zD g p q x) - 1048704) * (zS g r s * (↑(zD g r s x) - 1048704))
  exact sumr fun k _ => by push_cast; /-> k : ℕ;  x✝ : k < zR g (zP r s)  ⊢ zS g p q * zS g r s * (↑(zD g p q k) * ↑(zD g r s k) + 1048704 * 1048704 - 1048704 * (↑(zD g p q k) + ↑(zD g r s k))) = zS g p q * (↑(zD g p q k) - 1048704) * (zS g r s * (↑(zD g r s k) - 1048704)) -/ ring

theorem sq_sum (M : ℕ) (x : ℝ) (L : ℕ → ℕ → ℝ) (u : Fock) (v : ℕ → ℕ → Fock) :
    0 ≤ x ^ 2 * inner ℝ u u + 2 * S2 M (fun p q => x * L p q * inner ℝ u (v p q)) + S4 M fun p q r s => L p q * L r s * inner ℝ (v p q) (v r s) := by
  refine (real_inner_self_nonneg (x := x • u + ∑ p ∈ range M, ∑ q ∈ range M, L p q • v p q)).trans_eq ?_
  --> ⊢ inner ℝ (x • u + ∑ p ∈ range M, ∑ q ∈ range M, L p q • v p q) (x • u + ∑ p ∈ range M, ∑ q ∈ range M, L p q • v p q) = …
  rw [real_inner_add_add_self]; simp only [sum_inner, real_inner_smul_left]
  --> ⊢ x * inner ℝ u (x • u) + 2 * (x * inner ℝ u (∑ p ∈ range M, ∑ q ∈ range M, L p q • v p q)) + ∑ x ∈ range M, ∑ x_1 ∈ range M, L x x_1 * inner ℝ (v x x_1) (∑ p ∈ range M, ∑ q ∈ range M, L p q • v p q) = …
  simp only [inner_sum, real_inner_smul_right, S2, S4, mul_sum, mul_assoc, sq]

theorem zZ_border (g) (x : ℕ → ℕ → ℝ) (u : Fock) (v : ℕ → ℕ → Fock) :
    0 ≤ (∑ b ∈ range 2, ∑ k ∈ range (zR g b), x b k ^ 2) * inner ℝ u u +
      2 * S2 pbM (fun p q => (∑ b ∈ range 2, ∑ k ∈ range (zR g b), x b k * zL g b k p q) * inner ℝ u (v p q)) +
      S4 pbM fun p q r s => zZ g p q r s * inner ℝ (v p q) (v r s) := by
  refine (sum_nonneg (s := (range 2).sigma fun b => range (zR g b)) fun i _ => sq_sum pbM (x i.1 i.2) (zL g i.1 i.2) u v).trans_eq ?_
  --> ⊢ ∑ i ∈ (range 2).sigma fun b => range (zR g b), ((x i.fst i.snd ^ 2 * inner ℝ u u + 2 * S2 pbM fun p q => x i.fst i.snd * zL g i.fst i.snd p q * inner ℝ u (v p q)) + S4 pbM fun p q r s => zL g i.fst i.snd p q * zL g i.fst i.snd r s * inner ℝ (v p q) (v r s)) = …
  simp only [zZ_eq, sum_sigma' (range 2), sum_add_distrib, ← mul_sum]
  simp only [S2, S4, sum_mul, sum_comm (s := range pbM) (t := (range 2).sigma fun b => range (zR g b))]
theorem zZ_pos (g) (v : ℕ → ℕ → Fock) : 0 ≤ S4 pbM fun p q r s => zZ g p q r s * inner ℝ (v p q) (v r s) := by
  simpa [S2] using zZ_border g 0 0 v

theorem γ_comm (Ψ p q) : m.γ Ψ p q = m.γ Ψ q p := by simp only [γ, real_inner_comm]
theorem hop_hop (σ p τ q) (u w : Fock) : inner ℝ (m.c σ p u) (m.c τ q w) = (if σ = τ then dlt p q else 0) * inner ℝ u w - inner ℝ (m.a τ q u) (m.a σ p w) := by
  rw [m.adj, m.ac, inner_sub_right, real_inner_smul_right, adj']
def EE (Ψ : Fock) (p q : ℕ) := m.c 0 q (m.a 0 p Ψ) + m.c 1 q (m.a 1 p Ψ)
theorem EE_inner (Ψ p q) : inner ℝ Ψ (m.EE Ψ p q) = m.γ Ψ p q := by
  rw [γ_comm]; /-> ⊢ inner ℝ Ψ (m.EE Ψ p q) = m.γ Ψ q p -/ simp [EE, γ, inner_add_right, adj']
theorem G0 (Ψ p q r s) : inner ℝ (m.EE Ψ p q) (m.EE Ψ r s) = dlt q s * m.γ Ψ p r + m.D Ψ p s q r := by
  simp [EE, γ, D, inner_add_left, inner_add_right, hop_hop, m.aa _ q _ r]; ring

theorem cG (M) (Z : ℕ → ℕ → ℕ → ℕ → ℝ) (g : ℕ → ℕ → ℝ) : S4 M (fun p q r s => Z p q r s * (dlt q s * g p r)) = S2 M fun p q => (∑ r ∈ range M, Z p r q r) * g p q := by
  rw [S4_23]; refine S2_congr fun p _ q _ => ?_
  rw [sum_mul]; exact sumr fun r hr => by simp [dlt_eq, hr]

theorem sum_lt {n M : ℕ} (h : n ≤ M) (f : ℕ → ℝ) : ∑ p ∈ range M, (if p < n then f p else 0) = ∑ p ∈ range n, f p := by
  rw [← sum_filter]; congr 1; ext; simp; omega

theorem model_rdm (hM : 7 ≤ pbM) (t) (n : inner ℝ Ψ Ψ = 1) :
    m.model t Ψ = acF0 t + S2 pbM (fun p q => zF1 t p q * m.γ Ψ p q) + S4 pbM fun p q r s => zF2 t p q r s * m.D Ψ p q r s := by
  have s (f : ℕ → ℝ) : ∑ x ∈ range 49, f x = S2 7 fun p q => f (7 * p + q) := by
    simpa [Nat.div_add_mod, S2] using sum_range_div_mod 7 7 fun a b => f (7 * a + b)
  have e (p) {q} (hq : q < 7) (u) : (m.E 0 (7 * p + q) + m.E 1 (7 * p + q)) u = m.EE u q p := by simp [EE, m.E_apply _ _ hq]
  have e1 : ∑ y ∈ range 49, acK t y * inner ℝ Ψ ((m.E 0 y + m.E 1 y) Ψ) = S2 7 fun p q => acK t (7 * p + q) * m.γ Ψ p q := by
    rw [s]; /-> ⊢ (S2 7 fun p q => acK t (7 * p + q) * inner ℝ Ψ ((m.E 0 (7 * p + q) + m.E 1 (7 * p + q)) Ψ)) = … -/ exact S2_congr fun p _ q hq => by rw [e _ hq, EE_inner, γ_comm]
  have e2 : ∑ x ∈ range 49, ∑ y ∈ range 49, acG t x y * inner ℝ Ψ ((m.E 0 x + m.E 1 x) ((m.E 0 y + m.E 1 y) Ψ)) =
      S4 7 (fun p q r s => acG t (7 * p + q) (7 * s + r) * (dlt q s * m.γ Ψ p r)) + S4 7 fun p q r s => acG t (7 * p + r) (7 * q + s) * m.D Ψ p q r s := by
    rw [S4_34, S4_23 7 fun p q r s => _ * m.D Ψ p q r s]; simp only [s, S2, S4, ← sum_add_distrib]
    --> ⊢ ∑ x ∈ range 7, ∑ x_1 ∈ range 7, ∑ x_2 ∈ range 7, ∑ x_3 ∈ range 7, acG t (7 * x + x_1) (7 * x_2 + x_3) * inner ℝ Ψ ((m.E 0 (7 * x + x_1) + m.E 1 (7 * x + x_1)) ((m.E 0 (7 * x_2 + x_3) + m.E 1 (7 * x_2 + x_3)) Ψ)) = ∑ x ∈ range 7, ∑ x_1 ∈ range 7, ∑ x_2 ∈ range 7, ∑ x_3 ∈ range 7, (acG t (7 * x + x_1) (7 * x_2 + x_3) * (dlt x_1 x_2 * m.γ Ψ x x_3) + acG t (7 * x + x_1) (7 * x_2 + x_3) * m.D Ψ x x_2 x_1 x_3)
    refine S4_congr fun p _ q hq r _ s hs => ?_
    --> p : ℕ;  x✝¹ : p < 7;  q : ℕ;  hq : q < 7;  r : ℕ;  x✝ : r < 7;  s : ℕ;  hs : s < 7
    --> ⊢ acG t (7 * p + q) (7 * r + s) * inner ℝ Ψ ((m.E 0 (7 * p + q) + m.E 1 (7 * p + q)) ((m.E 0 (7 * r + s) + m.E 1 (7 * r + s)) Ψ)) = acG t (7 * p + q) (7 * r + s) * (dlt q r * m.γ Ψ p s) + acG t (7 * p + q) (7 * r + s) * m.D Ψ p r q s
    rw [e _ hq, e _ hs, ← mul_add, ← G0]; congr 1
    --> ⊢ inner ℝ Ψ (m.EE (m.EE Ψ s r) q p) = inner ℝ (m.EE Ψ p q) (m.EE Ψ s r)
    generalize m.EE Ψ s r = u; /-> u : Fock  ⊢ inner ℝ Ψ (m.EE u q p) = inner ℝ (m.EE Ψ p q) u -/ simp only [EE, inner_add_left, inner_add_right, adj', m.adj]
  rw [model, sum_add_distrib, sum_comm, e1, e2, cG, n]
  --> ⊢ acF0 t * 1 + ((S2 7 fun p q => acK t (7 * p + q) * m.γ Ψ p q) + ((S2 7 fun p q => (∑ r ∈ range 7, acG t (7 * p + r) (7 * r + q)) * m.γ Ψ p q) + S4 7 fun p q r s => acG t (7 * p + r) (7 * q + s) * m.D Ψ p q r s)) = …
  simp only [S2, S4, zF1, zF2, ite_and, ite_mul, zero_mul, sum_ite_irrel, sum_const_zero, sum_lt hM, add_mul, sum_add_distrib]; ring

theorem outside {x y : ℝ} {u : Fock} (h : u ∈ m.sec x y) (M : ℕ) : 0 ≤ (x + y) * inner ℝ u u - ∑ r ∈ range M, ∑ τ, inner ℝ (m.a τ r u) (m.a τ r u) := by
  have a := m.le_tot 0 (range M) u; have b := m.le_tot 1 (range M) u
  --> a : ∑ p ∈ range M, inner ℝ ((m.a 0 p) u) ((m.a 0 p) u) ≤ inner ℝ u ((m.tot 0) u)
  --> b : ∑ p ∈ range M, inner ℝ ((m.a 1 p) u) ((m.a 1 p) u) ≤ inner ℝ u ((m.tot 1) u)
  simp only [(mem_sec m).1 h, real_inner_smul_right] at a b
  --> a : ∑ p ∈ range M, inner ℝ ((m.a 0 p) u) ((m.a 0 p) u) ≤ x * inner ℝ u u
  --> b : ∑ p ∈ range M, inner ℝ ((m.a 1 p) u) ((m.a 1 p) u) ≤ y * inner ℝ u u
  simp only [Fin.sum_univ_two, sum_add_distrib]; /-> ⊢ 0 ≤ (x + y) * inner ℝ u u - (∑ x ∈ range M, inner ℝ ((m.a 0 x) u) ((m.a 0 x) u) + ∑ x ∈ range M, inner ℝ ((m.a 1 x) u) ((m.a 1 x) u)) -/ linarith
theorem outside_psd {x y : ℝ} {v : ℕ → Fock} (h : ∀ p, v p ∈ m.sec x y) (M : ℕ) :
    psd M fun p q => (x + y) * inner ℝ (v p) (v q) - ∑ r ∈ range M, ∑ τ, inner ℝ (m.a τ r (v p)) (m.a τ r (v q)) := fun c => by
  change 0 ≤ quad M _ c
  --> ⊢ 0 ≤ quad M … c
  have := m.outside (sum_mem (t := range M) fun p _ => Submodule.smul_mem _ (c p) (h p)) M
  --> this : 0 ≤ (x + y) * inner ℝ (∑ c_1 ∈ range M, c c_1 • v c_1) (∑ c_1 ∈ range M, c c_1 • v c_1) - ∑ r ∈ range M, ∑ τ, inner ℝ ((m.a τ r) (∑ c_1 ∈ range M, c c_1 • v c_1)) ((m.a τ r) (∑ c_1 ∈ range M, c c_1 • v c_1))
  simp only [map_sum, map_smul, Fock.inner_sum_sum] at this
  --> this : 0 ≤ (x + y) * ∑ i ∈ range M, ∑ j ∈ range M, c i * inner ℝ (v i) (v j) * c j - ∑ x ∈ range M, ∑ x_1, ∑ i ∈ range M, ∑ j ∈ range M, c i * inner ℝ ((m.a x_1 x) (v i)) ((m.a x_1 x) (v j)) * c j
  simp only [quad_sub, quad_mul, quad_sum]; /-> ⊢ 0 ≤ (x + y) * quad M (fun i j => inner ℝ (v i) (v j)) c - ∑ x ∈ range M, ∑ a, quad M (fun i j => inner ℝ ((m.a a x) (v i)) ((m.a a x) (v j))) c -/ exact this

theorem contraction {x y : ℝ} (j : ℤ) (hj : x + y = j + 1) (h : Ψ ∈ m.sec x y) (n : inner ℝ Ψ Ψ = 1) (M : ℕ) :
    let C p q := (x + y - 1) * m.γ Ψ p q - ∑ r ∈ range M, m.D Ψ p r q r
    let Q := x + y - ∑ r ∈ range M, m.γ Ψ r r
    psd M C ∧ psd M (fun p q => 2 * Q * dlt p q - C p q) ∧ ∑ p ∈ range M, C p p ≤ (x + y - 1) * Q := by
  intro C Q
  --> C : ℕ → ℕ → ℝ;  Q : ℝ
  --> ⊢ psd M C ∧ (psd M fun p q => 2 * Q * dlt p q - C p q) ∧ ∑ p ∈ range M, C p p ≤ (x + y - 1) * Q
  have hh := (mem_sec m).1 h
  --> hh : (m.tot 0) Ψ = x • Ψ ∧ (m.tot 1) Ψ = y • Ψ
  refine ⟨?_, ?_, ?_⟩
  --> ⊢ psd M C
  · refine psd_congr (psd_add (m.outside_psd (fun p => (sec_a h p).1) M) (m.outside_psd (fun p => (sec_a h p).2) M)) fun p _ q _ => ?_
    --> p : ℕ;  x✝¹ : p < M;  q : ℕ;  x✝ : q < M
    --> ⊢ (x - 1 + y) * inner ℝ ((m.a 0 p) Ψ) ((m.a 0 q) Ψ) - ∑ r ∈ range M, ∑ τ, inner ℝ ((m.a τ r) ((m.a 0 p) Ψ)) ((m.a τ r) ((m.a 0 q) Ψ)) + ((x + (y - 1)) * inner ℝ ((m.a 1 p) Ψ) ((m.a 1 q) Ψ) - ∑ r ∈ range M, ∑ τ, inner ℝ ((m.a τ r) ((m.a 1 p) Ψ)) ((m.a τ r) ((m.a 1 q) Ψ))) = C p q
    simp only [C, γ, D, Fin.sum_univ_two, sum_add_distrib]; ring
  --> ⊢ psd M fun p q => 2 * Q * dlt p q - C p q
  · refine psd_congr (psd_transpose (psd_add (m.outside_psd (x := x + 1) (y := y) (v := (m.c 0 · Ψ)) (fun p => by simp [mem_sec, m.tot_c, hh, add_smul]) M)
      (m.outside_psd (x := x) (y := y + 1) (v := (m.c 1 · Ψ)) (fun p => by simp [mem_sec, m.tot_c, hh, add_smul]) M))) fun p hp q hq => ?_
    --> p : ℕ;  hp : p < M;  q : ℕ;  hq : q < M
    --> ⊢ (x + 1 + y) * inner ℝ ((m.c 0 q) Ψ) ((m.c 0 p) Ψ) - ∑ r ∈ range M, ∑ τ, inner ℝ ((m.a τ r) ((m.c 0 q) Ψ)) ((m.a τ r) ((m.c 0 p) Ψ)) + ((x + (y + 1)) * inner ℝ ((m.c 1 q) Ψ) ((m.c 1 p) Ψ) - ∑ r ∈ range M, ∑ τ, inner ℝ ((m.a τ r) ((m.c 1 q) Ψ)) ((m.a τ r) ((m.c 1 p) Ψ))) = 2 * Q * dlt p q - C p q
    simp only [m.ac, inner_sub_left, inner_sub_right, real_inner_smul_left, real_inner_smul_right, hop_hop]
    simp only [m.adj, adj', n, m.aa _ p, m.aa _ q, inner_neg_left, inner_neg_right]
    simp only [C, Q, γ, D, Fin.sum_univ_two, if_true, Fin.zero_eq_one_iff, Fin.one_eq_zero_iff, OfNat.ofNat_ne_one, if_false, zero_mul, sub_zero, zero_sub, sum_add_distrib, sum_sub_distrib, sum_neg_distrib, ← mul_sum, mul_sub]
    simp only [dlt_eq, ite_mul, zero_mul, one_mul, sum_ite_eq', mem_range, hp, hq, if_true, eq_comm (a := q)]
    simp only [sum_const_zero]; split_ifs <;> ring
  --> ⊢ ∑ p ∈ range M, C p p ≤ (x + y - 1) * Q
  · have key (l : Finset (ℕ × Fin 2)) : ∀ (j : ℤ) (u : Fock), 0 ≤ (j : ℝ) * (j + 1) * inner ℝ u u - 2 * j * ∑ p ∈ l, inner ℝ (m.a p.2 p.1 u) (m.a p.2 p.1 u) +
        ∑ p ∈ l, ∑ r ∈ l, inner ℝ (m.a r.2 r.1 (m.a p.2 p.1 u)) (m.a r.2 r.1 (m.a p.2 p.1 u)) := by
      induction l using Finset.induction with
      | empty =>
        --> ⊢ ∀ (j : ℤ) (u : Fock), 0 ≤ ↑j * (↑j + 1) * inner ℝ u u - 2 * ↑j * ∑ p ∈ ∅, … + ∑ p ∈ ∅, ∑ r ∈ ∅, …
        intro j u
        --> hj : x + y = ↑j✝ + 1;  u : Fock
        have : 0 ≤ j * (j + 1) := by rcases le_or_gt 0 j with h | h <;> nlinarith
        rify at this
        --> this : 0 ≤ ↑j * (↑j + 1)
        simpa only [sum_empty, mul_zero, sub_zero, add_zero] using mul_nonneg this real_inner_self_nonneg
      | insert z l hz ih =>
        --> z : ℕ × Fin 2;  hz : z ∉ l
        --> ih : ∀ (j : ℤ) (u : Fock), 0 ≤ ↑j * (↑j + 1) * inner ℝ u u - 2 * ↑j * ∑ p ∈ l, inner ℝ ((m.a p.2 p.1) u) ((m.a p.2 p.1) u) + ∑ p ∈ l, ∑ r ∈ l, inner ℝ ((m.a r.2 r.1) ((m.a p.2 p.1) u)) ((m.a r.2 r.1) ((m.a p.2 p.1) u))
        --> ⊢ ∀ (j : ℤ) (u : Fock), 0 ≤ ↑j * (↑j + 1) * inner ℝ u u - 2 * ↑j * ∑ p ∈ insert z l, … + ∑ p ∈ insert z l, ∑ r ∈ insert z l, …
        intro j u
        --> hj : x + y = ↑j✝ + 1;  u : Fock
        have a := ih (j - 1) (m.a z.2 z.1 u); have b := ih j (m.c z.2 z.1 u)
        --> a : 0 ≤ ↑(j - 1) * (↑(j - 1) + 1) * inner ℝ ((m.a z.2 z.1) u) ((m.a z.2 z.1) u) - 2 * ↑(j - 1) * ∑ p ∈ l, inner ℝ ((m.a p.2 p.1) ((m.a z.2 z.1) u)) ((m.a p.2 p.1) ((m.a z.2 z.1) u)) + ∑ p ∈ l, ∑ r ∈ l, inner ℝ ((m.a r.2 r.1) ((m.a p.2 p.1) ((m.a z.2 z.1) u))) ((m.a r.2 r.1) ((m.a p.2 p.1) ((m.a z.2 z.1) u)))
        --> b : 0 ≤ ↑j * (↑j + 1) * inner ℝ ((m.c z.2 z.1) u) ((m.c z.2 z.1) u) - 2 * ↑j * ∑ p ∈ l, inner ℝ ((m.a p.2 p.1) ((m.c z.2 z.1) u)) ((m.a p.2 p.1) ((m.c z.2 z.1) u)) + ∑ p ∈ l, ∑ r ∈ l, inner ℝ ((m.a r.2 r.1) ((m.a p.2 p.1) ((m.c z.2 z.1) u))) ((m.a r.2 r.1) ((m.a p.2 p.1) ((m.c z.2 z.1) u)))
        have e (p) (hp : p ∈ l) (u) : m.a p.2 p.1 (m.c z.2 z.1 u) = -m.c z.2 z.1 (m.a p.2 p.1 u) := by
          have : (if p.2 = z.2 then dlt p.1 z.1 else 0) = 0 := by grind [dlt_eq]
          rw [m.ac, this]; /-> ⊢ 0 • u - (m.c z.2 z.1) ((m.a p.2 p.1) u) = -(m.c z.2 z.1) ((m.a p.2 p.1) u) -/ simp
        simp +contextual only [e, map_neg, neg_neg, inner_neg_neg, hop_hop, if_true, dlt_eq, one_mul, sum_sub_distrib] at b
        simp only [sum_insert hz, aa0, inner_zero_left, sum_add_distrib]
        --> ⊢ 0 ≤ ↑j * (↑j + 1) * inner ℝ u u - 2 * ↑j * (inner ℝ ((m.a z.2 z.1) u) ((m.a z.2 z.1) u) + ∑ p ∈ l, …) + (0 + ∑ r ∈ l, inner ℝ ((m.a r.2 r.1) ((m.a z.2 z.1) u)) ((m.a r.2 r.1) ((m.a z.2 z.1) u)) + (∑ x ∈ l, inner ℝ ((m.a z.2 z.1) ((m.a x.2 x.1) u)) ((m.a z.2 z.1) ((m.a x.2 x.1) u)) + ∑ x ∈ l, ∑ r ∈ l, inner ℝ ((m.a r.2 r.1) ((m.a x.2 x.1) u)) ((m.a r.2 r.1) ((m.a x.2 x.1) u))))
        have e2 (p) (_ : p ∈ l) (u) := m.aa p.2 p.1 z.2 z.1 u
        --> e2 : ∀ p ∈ l, ∀ (u : Fock), (m.a p.2 p.1) ((m.a z.2 z.1) u) = -(m.a z.2 z.1) ((m.a p.2 p.1) u)
        simp +contextual only [e2, map_neg, neg_neg, inner_neg_neg] at a ⊢
        --> a : 0 ≤ … - 2 * ↑(j - 1) * ∑ x ∈ l, inner ℝ ((m.a z.2 z.1) ((m.a x.2 x.1) u)) ((m.a z.2 z.1) ((m.a x.2 x.1) u)) + ∑ x ∈ l, ∑ x_1 ∈ l, inner ℝ ((m.a z.2 z.1) ((m.a x_1.2 x_1.1) ((m.a x.2 x.1) u))) ((m.a z.2 z.1) ((m.a x_1.2 x_1.1) ((m.a x.2 x.1) u)))
        --> ⊢ 0 ≤ … + (0 + … + (∑ x ∈ l, inner ℝ ((m.a z.2 z.1) ((m.a x.2 x.1) u)) ((m.a z.2 z.1) ((m.a x.2 x.1) u)) + …))
        push_cast at a; /-> a : 0 ≤ (↑j - 1) * (↑j - 1 + 1) * … - 2 * (↑j - 1) * … + … -/ linarith
    have := key (range M ×ˢ univ) j Ψ
    --> this : 0 ≤ ↑j * (↑j + 1) * inner ℝ Ψ Ψ - 2 * ↑j * ∑ p ∈ range M ×ˢ univ, inner ℝ ((m.a p.2 p.1) Ψ) ((m.a p.2 p.1) Ψ) + ∑ p ∈ range M ×ˢ univ, ∑ r ∈ range M ×ˢ univ, inner ℝ ((m.a r.2 r.1) ((m.a p.2 p.1) Ψ)) ((m.a r.2 r.1) ((m.a p.2 p.1) Ψ))
    simp only [C, Q, γ, D, hj, n, sum_product, Fin.sum_univ_two, sum_add_distrib, sum_sub_distrib, ← mul_sum] at this ⊢
    linarith

theorem sos (ha : Act.Facts) (h : Sos.Facts) {t : ℕ} (ht : t < 2) (hΨ : Ψ ∈ m.sec (5 + t) (4 - 2 * t)) (n : inner ℝ Ψ Ψ = 1) (hc : t = 0 → m.Conds Ψ) :
    0 ≤ zC t + S2 pbM (fun p q => zH p q * m.γ Ψ p q) + 1.01 * S2 pbM (fun p q => gemR p * gemR q * m.γ Ψ p q) + S4 pbM fun p q r s => zW t p q r s * m.D Ψ p q r s := by
  have hM := h.1.1
  --> hM : 16 ≤ pbM
  have f := active ha ht hΨ hc
  --> f : m.rydE t Ψ ≤ m.model t Ψ
  rw [m.model_rdm (by omega) t n] at f
  --> f : m.rydE t Ψ ≤ (acF0 t + S2 pbM fun p q => zF1 t p q * m.γ Ψ p q) + S4 pbM fun p q r s => zF2 t p q r s * m.D Ψ p q r s
  have ry : m.rydE t Ψ = S2 pbM fun p q => zRy t p q * m.γ Ψ p q := by
    simp only [rydE, γ, S2, mul_sum, sum_comm (s := range pbM) (t := (univ : Finset (Fin 2)))]; refine sum_congr rfl fun σ _ => ?_
    --> σ : Fin 2;  x✝ : σ ∈ univ
    --> ⊢ ∑ r ∈ range acRn, acEps t (acGr r) * inner ℝ ((m.ra σ r) Ψ) ((m.ra σ r) Ψ) = ∑ x ∈ range pbM, ∑ x_1 ∈ range pbM, zRy t x x_1 * inner ℝ ((m.a σ x) Ψ) ((m.a σ x_1) Ψ)
    simp only [ra, LinearMap.sum_apply, LinearMap.smul_apply, sum_inner, real_inner_smul_left, h.2.1]
    --> ⊢ ∑ x ∈ range acRn, acEps t (acGr x) * ∑ x_1 ∈ range pbM, acR x x_1 * inner ℝ ((m.a σ x_1) Ψ) (∑ x_2 ∈ range pbM, acR x x_2 • (m.a σ x_2) Ψ) = …
    simp only [inner_sum, real_inner_smul_right, zRy, sum_mul, mul_sum, mul_assoc]
    --> ⊢ ∑ x ∈ range acRn, ∑ x_1 ∈ range pbM, ∑ i ∈ range pbM, acEps t (acGr x) * (acR x x_1 * (acR x i * inner ℝ ((m.a σ x_1) Ψ) ((m.a σ i) Ψ))) = ∑ x ∈ range pbM, ∑ x_1 ∈ range pbM, ∑ x_2 ∈ range acRn, acEps t (acGr x_2) * (acR x_2 x * (acR x_2 x_1 * …))
    exact sum_comm.trans (sumr fun _ _ => sum_comm)
  have r1 (Z : ℕ → ℕ → ℕ → ℕ → ℝ) : S4 pbM (fun p q r s => Z p q r s * m.D Ψ p s q r) = S4 pbM fun a b c d => Z a c d b * m.D Ψ a b c d := by rw [S4_34, S4_23]
  have r2 (Z : ℕ → ℕ → ℕ → ℕ → ℝ) : S4 pbM (fun p q r s => Z p q r s * m.D Ψ p s r q) = S4 pbM fun a b c d => Z a d c b * m.D Ψ a b c d := by rw [S4_34, S4_23, S4_34]
  have ad (f g : ℕ → ℕ → ℕ → ℕ → ℝ) : S4 pbM (fun p q r s => f p q r s + g p q r s) = S4 pbM f + S4 pbM g := by simp only [S4, sum_add_distrib]
  have sm (c : ℝ) (f : ℕ → ℕ → ℕ → ℕ → ℝ) : S4 pbM (fun p q r s => c • f p q r s) = c * S4 pbM f := by simp only [S4, smul_eq_mul, mul_sum]
  have g0 := zZ_border (3 * t) (fun b k => dlt b 0 * zX0 t k) Ψ (m.EE Ψ)
  --> g0 : 0 ≤ ((∑ b ∈ range 2, ∑ k ∈ range (zR (3 * t) b), (dlt b 0 * zX0 t k) ^ 2) * inner ℝ Ψ Ψ + 2 * S2 pbM fun p q => (∑ b ∈ range 2, ∑ k ∈ range (zR (3 * t) b), dlt b 0 * zX0 t k * zL (3 * t) b k p q) * inner ℝ Ψ (m.EE Ψ p q)) + S4 pbM fun p q r s => zZ (3 * t) p q r s * inner ℝ (m.EE Ψ p q) (m.EE Ψ r s)
  simp only [n, EE_inner, G0, mul_add, ad, cG, r1, ← zB.eq_1] at g0
  --> g0 : 0 ≤ (… * 1 + 2 * S2 pbM fun p q => zB t p q * m.γ Ψ p q) + ((S2 pbM fun p q => (∑ r ∈ range pbM, zZ (3 * t) p r q r) * m.γ Ψ p q) + S4 pbM fun a b c d => zZ (3 * t) a c d b * m.D Ψ a b c d)
  have g1 : 0 ≤ S4 pbM fun p q r s => (3 : ℝ) • (zZ (3 * t + 1) p q r s * (dlt q s * m.γ Ψ p r)) + (-1 : ℝ) • (zZ (3 * t + 1) p q r s * m.D Ψ p s q r) + (-2 : ℝ) • (zZ (3 * t + 1) p q r s * m.D Ψ p s r q) := by
    have a (σ τ) := zZ_pos (3 * t + 1) fun p q => m.c σ q (m.a τ p Ψ)
    --> a : ∀ (σ τ : Fin 2), 0 ≤ S4 pbM fun p q r s => zZ (3 * t + 1) p q r s * inner ℝ ((m.c σ q) ((m.a τ p) Ψ)) ((m.c σ s) ((m.a τ r) Ψ))
    have b := zZ_pos (3 * t + 1) fun p q => m.c 0 q (m.a 0 p Ψ) - m.c 1 q (m.a 1 p Ψ)
    --> b : 0 ≤ S4 pbM fun p q r s => zZ (3 * t + 1) p q r s * inner ℝ ((m.c 0 q) ((m.a 0 p) Ψ) - (m.c 1 q) ((m.a 1 p) Ψ)) ((m.c 0 s) ((m.a 0 r) Ψ) - (m.c 1 s) ((m.a 1 r) Ψ))
    have c := add_nonneg (a 0 1) (a 1 0)
    --> c : 0 ≤ (S4 pbM fun p q r s => zZ (3 * t + 1) p q r s * inner ℝ ((m.c 0 q) ((m.a 1 p) Ψ)) ((m.c 0 s) ((m.a 1 r) Ψ))) + S4 pbM fun p q r s => zZ (3 * t + 1) p q r s * inner ℝ ((m.c 1 q) ((m.a 0 p) Ψ)) ((m.c 1 s) ((m.a 0 r) Ψ))
    refine (add_nonneg b (add_nonneg c c)).trans_eq ?_
    simp only [← ad]; refine S4_congr fun p _ q _ r _ s _ => ?_
    --> p : ℕ;  x✝³ : p < pbM;  q : ℕ;  x✝² : q < pbM;  r : ℕ;  x✝¹ : r < pbM;  s : ℕ;  x✝ : s < pbM
    --> ⊢ (long)
    simp [γ, D, inner_sub_left, inner_sub_right, hop_hop, m.aa _ q _ r]; ring
  simp only [ad, sm, cG, r1, r2] at g1
  --> g1 : 0 ≤ ((3 * S2 pbM fun p q => (∑ r ∈ range pbM, zZ (3 * t + 1) p r q r) * m.γ Ψ p q) + -1 * S4 pbM fun a b c d => zZ (3 * t + 1) a c d b * m.D Ψ a b c d) + -2 * S4 pbM fun a b c d => zZ (3 * t + 1) a d c b * m.D Ψ a b c d
  have g2 : 0 ≤ S4 pbM fun p q r s => zZ (3 * t + 2) p q r s * m.D Ψ p q r s + (4 : ℝ) • (zZ (3 * t + 2) p q r s * (dlt q s * dlt p r)) + (-2 : ℝ) • (zZ (3 * t + 2) p q r s * (dlt p s * dlt q r)) +
      (-2 : ℝ) • (zZ (3 * t + 2) p q r s * (dlt q s * m.γ Ψ p r)) + (-2 : ℝ) • (zZ (3 * t + 2) p q r s * (dlt p r * m.γ Ψ q s)) +
      zZ (3 * t + 2) p q r s * (dlt p s * m.γ Ψ q r) + zZ (3 * t + 2) p q r s * (dlt q r * m.γ Ψ p s) := by
    have a (σ τ) := zZ_pos (3 * t + 2) fun p q => m.c σ p (m.c τ q Ψ)
    --> a : ∀ (σ τ : Fin 2), 0 ≤ S4 pbM fun p q r s => zZ (3 * t + 2) p q r s * inner ℝ ((m.c σ p) ((m.c τ q) Ψ)) ((m.c σ r) ((m.c τ s) Ψ))
    refine (add_nonneg (add_nonneg (a 0 1) (a 1 0)) (add_nonneg (a 0 0) (a 1 1))).trans_eq ?_
    simp only [← ad]; refine S4_congr fun p _ q _ r _ s _ => ?_
    --> p : ℕ;  x✝³ : p < pbM;  q : ℕ;  x✝² : q < pbM;  r : ℕ;  x✝¹ : r < pbM;  s : ℕ;  x✝ : s < pbM
    --> ⊢ zZ (3 * t + 2) p q r s * inner ℝ ((m.c 0 p) ((m.c 1 q) Ψ)) ((m.c 0 r) ((m.c 1 s) Ψ)) + zZ (3 * t + 2) p q r s * inner ℝ ((m.c 1 p) ((m.c 0 q) Ψ)) ((m.c 1 r) ((m.c 0 s) Ψ)) + (zZ (3 * t + 2) p q r s * inner ℝ ((m.c 0 p) ((m.c 0 q) Ψ)) ((m.c 0 r) ((m.c 0 s) Ψ)) + zZ (3 * t + 2) p q r s * inner ℝ ((m.c 1 p) ((m.c 1 q) Ψ)) ((m.c 1 r) ((m.c 1 s) Ψ))) = …
    simp only [real_inner_comm (m.c _ r _), m.adj, m.ac, map_sub, map_smul, inner_sub_right, real_inner_smul_right, adj', n, dlt_comm r, dlt_comm s]
    simp [γ, D]; ring
  simp only [ad, sm] at g2
  --> g2 : 0 ≤ ((((((S4 pbM fun p q r s => …) + 4 * S4 pbM fun p q r s => zZ (3 * t + 2) p q r s * (dlt q s * dlt p r)) + -2 * S4 pbM fun p q r s => zZ (3 * t + 2) p q r s * (dlt p s * dlt q r)) + -2 * S4 pbM fun p q r s => zZ (3 * t + 2) p q r s * (dlt q s * m.γ Ψ p r)) + -2 * S4 pbM fun p q r s => zZ (3 * t + 2) p q r s * (dlt p r * m.γ Ψ q s)) + S4 pbM fun p q r s => …) + S4 pbM fun p q r s => …
  rw [cG _ _ (m.γ Ψ), S4_12 _ fun p q r s => _ * (dlt p r * m.γ Ψ q s), S4_34 _ fun p q r s => _ * (dlt q r * m.γ Ψ p s), cG _ _ (m.γ Ψ),
    S4_12 _ fun p q r s => _ * (dlt p s * m.γ Ψ q r), cG _ _ (m.γ Ψ), S4_34 _ fun p q r s => _ * (dlt q r * m.γ Ψ p s), cG _ _ (m.γ Ψ)] at g2
  --> g2 : 0 ≤ (((… + -2 * S2 pbM fun p q => (∑ r ∈ range pbM, zZ (3 * t + 2) p r q r) * m.γ Ψ p q) + -2 * S2 pbM fun p q => (∑ r ∈ range pbM, zZ (3 * t + 2) r p r q) * m.γ Ψ p q) + S2 pbM fun p q => (∑ r ∈ range pbM, zZ (3 * t + 2) r p q r) * m.γ Ψ p q) + S2 pbM fun p q => (∑ r ∈ range pbM, zZ (3 * t + 2) p r r q) * m.γ Ψ p q
  have k1 : S4 pbM (fun p q r s => zZ (3 * t + 2) p q r s * (dlt q s * dlt p r)) = S2 pbM fun p q => zZ (3 * t + 2) p q p q := S2_congr fun p hp q hq => by simp [dlt_eq, hp, hq]
  have k2 : S4 pbM (fun p q r s => zZ (3 * t + 2) p q r s * (dlt p s * dlt q r)) = S2 pbM fun p q => zZ (3 * t + 2) p q q p := S2_congr fun p hp q hq => by simp [dlt_eq, hp, hq]
  rw [k1, k2] at g2
  --> g2 : 0 ≤ (((((… + 4 * S2 pbM fun p q => zZ (3 * t + 2) p q p q) + -2 * S2 pbM fun p q => zZ (3 * t + 2) p q q p) + …) + …) + …) + …
  obtain ⟨c1, c2, c3⟩ := m.contraction (8 - t) (by push_cast; ring) hΨ n pbM
  --> c1 : psd pbM fun p q => (5 + ↑t + (4 - 2 * ↑t) - 1) * m.γ Ψ p q - ∑ r ∈ range pbM, m.D Ψ p r q r
  --> c2 : psd pbM fun p q => 2 * (5 + ↑t + (4 - 2 * ↑t) - ∑ r ∈ range pbM, m.γ Ψ r r) * dlt p q - (fun p q => (5 + ↑t + (4 - 2 * ↑t) - 1) * m.γ Ψ p q - ∑ r ∈ range pbM, m.D Ψ p r q r) p q
  --> c3 : ∑ p ∈ range pbM, (fun p q => (5 + ↑t + (4 - 2 * ↑t) - 1) * m.γ Ψ p q - ∑ r ∈ range pbM, m.D Ψ p r q r) p p ≤ (5 + ↑t + (4 - 2 * ↑t) - 1) * (5 + ↑t + (4 - 2 * ↑t) - ∑ r ∈ range pbM, m.γ Ψ r r)
  simp only [show (5 + t + (4 - 2 * t) : ℝ) = 9 - t by ring, show (9 - t - 1 : ℝ) = 8 - t by ring] at c1 c2 c3
  --> c1 : psd pbM fun p q => (8 - ↑t) * m.γ Ψ p q - ∑ r ∈ range pbM, m.D Ψ p r q r
  --> c2 : psd pbM fun p q => 2 * (9 - ↑t - ∑ r ∈ range pbM, m.γ Ψ r r) * dlt p q - ((8 - ↑t) * m.γ Ψ p q - ∑ r ∈ range pbM, m.D Ψ p r q r)
  --> c3 : ∑ x ∈ range pbM, ((8 - ↑t) * m.γ Ψ x x - ∑ r ∈ range pbM, m.D Ψ x r x r) ≤ (8 - ↑t) * (9 - ↑t - ∑ r ∈ range pbM, m.γ Ψ r r)
  obtain ⟨C, hC⟩ : ∃ C : ℕ → ℕ → ℝ, ∀ p q, (8 - t) * m.γ Ψ p q - ∑ r ∈ range pbM, m.D Ψ p r q r = C p q := ⟨_, fun _ _ => rfl⟩
  have Cs (p q) : C p q = C q p := by simp only [← hC, γ, D, real_inner_comm]
  simp only [hC] at c1 c2 c3
  --> c1 : psd pbM fun p q => C p q
  --> c2 : psd pbM fun p q => 2 * (9 - ↑t - ∑ r ∈ range pbM, m.γ Ψ r r) * dlt p q - C p q
  --> c3 : ∑ x ∈ range pbM, C x x ≤ (8 - ↑t) * (9 - ↑t - ∑ r ∈ range pbM, m.γ Ψ r r)
  have tr (f : ℕ → ℕ → ℝ) : ∑ p ∈ range pbM, ∑ q ∈ range pbM, dlt p q * f p q = ∑ p ∈ range pbM, f p p := sumr fun p hp => by simp [dlt_eq, hp]
  have d1 := psd_trace (h.1.2 t ht) c1 fun p _ q _ => Cs p q
  --> d1 : 0 ≤ ∑ i ∈ range pbM, ∑ j ∈ range pbM, (zX t i j + zX2 t i j + |zX3 t| * dlt i j) * C i j
  have d2 := psd_trace (A := zX2 t) (psd_gram pbM (range pbM) (zX2d t)) c2 fun p _ q _ => by rw [Cs, dlt_comm]
  --> d2 : 0 ≤ ∑ i ∈ range pbM, ∑ j ∈ range pbM, zX2 t i j * (2 * (9 - ↑t - ∑ r ∈ range pbM, m.γ Ψ r r) * dlt i j - C i j)
  have d3 := mul_le_mul_of_nonneg_left c3 (abs_nonneg (zX3 t))
  --> d3 : |zX3 t| * ∑ x ∈ range pbM, C x x ≤ |zX3 t| * ((8 - ↑t) * (9 - ↑t - ∑ r ∈ range pbM, m.γ Ψ r r))
  simp only [add_mul, sum_add_distrib, mul_assoc, ← mul_sum, tr] at d1
  --> d1 : 0 ≤ ∑ x ∈ range pbM, ∑ x_1 ∈ range pbM, zX t x x_1 * C x x_1 + ∑ x ∈ range pbM, ∑ x_1 ∈ range pbM, zX2 t x x_1 * C x x_1 + |zX3 t| * ∑ p ∈ range pbM, C p p
  simp only [mul_sub (zX2 _ _ _), sum_sub_distrib, mul_comm _ (dlt _ _), mul_left_comm (zX2 _ _ _) (dlt _ _), tr, ← sum_mul] at d2
  --> d2 : 0 ≤ (∑ i ∈ range pbM, zX2 t i i) * (2 * …) - ∑ x ∈ range pbM, ∑ x_1 ∈ range pbM, zX2 t x x_1 * C x x_1
  have d4 : ∑ p ∈ range pbM, ∑ q ∈ range pbM, zX t p q * C p q = S2 pbM (fun p q => zX t p q * (8 - t) * m.γ Ψ p q) - S4 pbM fun a b c d => (if b = d then zX t a c else 0) * m.D Ψ a b c d := by
    rw [S4_23]; simp only [S2, S4, ← sum_sub_distrib]; refine S2_congr fun p _ q _ => ?_
    --> p : ℕ;  x✝¹ : p < pbM;  q : ℕ;  x✝ : q < pbM
    --> ⊢ zX t p q * C p q = zX t p q * (8 - ↑t) * m.γ Ψ p q - ∑ x ∈ range pbM, ∑ x_1 ∈ range pbM, (if x = x_1 then zX t p q else 0) * m.D Ψ p x q x_1
    rw [← hC, mul_sub, mul_assoc, mul_sum]; congr 1; /-> ⊢ ∑ i ∈ range pbM, zX t p q * m.D Ψ p i q i = … -/ exact sumr fun r hr => by simp [hr]
  have ne : (8 - t : ℝ) ≠ 0 := by interval_cases t <;> norm_num
  generalize hX : ∑ p ∈ range pbM, ∑ q ∈ range pbM, zX t p q * C p q = X at d1 d4
  --> X : ℝ;  hX : ∑ p ∈ range pbM, ∑ q ∈ range pbM, zX t p q * C p q = X
  --> d1 : 0 ≤ X + ∑ x ∈ range pbM, ∑ x_1 ∈ range pbM, zX2 t x x_1 * C x x_1 + |zX3 t| * ∑ p ∈ range pbM, C p p
  --> d4 : X = (S2 pbM fun p q => zX t p q * (8 - ↑t) * m.γ Ψ p q) - S4 pbM fun a b c d => (if b = d then zX t a c else 0) * m.D Ψ a b c d
  rw [S2_congr fun p _ q _ => by rw [zX, div_mul_cancel₀ _ ne]] at d4
  --> d4 : X = (S2 pbM fun p q => (zH p q + 1.01 * (gemR p * gemR q) - 2 * zB t p q - ∑ r ∈ range pbM, zZ (3 * t) p r q r - 3 * ∑ r ∈ range pbM, zZ (3 * t + 1) p r q r + 2 * ∑ r ∈ range pbM, zZ (3 * t + 2) p r q r + 2 * ∑ r ∈ range pbM, zZ (3 * t + 2) r p r q - ∑ r ∈ range pbM, zZ (3 * t + 2) r p q r - ∑ r ∈ range pbM, zZ (3 * t + 2) p r r q + zTr t * dlt p q - zF1 t p q + zRy t p q) * m.γ Ψ p q) - …
  rw [ry] at f
  --> f : (S2 pbM fun p q => zRy t p q * m.γ Ψ p q) ≤ …
  simp only [S2, S4, zW, zC, add_mul _ _ (m.γ _ _ _), sub_mul _ _ (m.γ _ _ _), add_mul _ _ (m.D _ _ _ _ _), sub_mul _ _ (m.D _ _ _ _ _), sum_add_distrib, sum_sub_distrib,
    mul_assoc (2 : ℝ), mul_assoc (3 : ℝ), mul_assoc (1.01 : ℝ), mul_assoc (zTr t), ← mul_sum, tr] at f g0 g1 g2 d4 ⊢
  --> f : ∑ x ∈ range pbM, ∑ x_1 ∈ range pbM, zRy t x x_1 * m.γ Ψ x x_1 ≤ acF0 t + ∑ x ∈ range pbM, ∑ x_1 ∈ range pbM, zF1 t x x_1 * m.γ Ψ x x_1 + ∑ x ∈ range pbM, ∑ x_1 ∈ range pbM, ∑ x_2 ∈ range pbM, ∑ x_3 ∈ range pbM, zF2 t x x_1 x_2 x_3 * m.D Ψ x x_1 x_2 x_3
  --> g0 : 0 ≤ … + 2 * ∑ x ∈ range pbM, ∑ x_1 ∈ range pbM, zB t x x_1 * m.γ Ψ x x_1 + (∑ x ∈ range pbM, ∑ x_1 ∈ range pbM, (∑ r ∈ range pbM, zZ (3 * t) x r x_1 r) * m.γ Ψ x x_1 + ∑ x ∈ range pbM, ∑ x_1 ∈ range pbM, ∑ x_2 ∈ range pbM, ∑ x_3 ∈ range pbM, zZ (3 * t) x x_2 x_3 x_1 * m.D Ψ x x_1 x_2 x_3)
  --> g1 : 0 ≤ 3 * ∑ x ∈ range pbM, ∑ x_1 ∈ range pbM, (∑ r ∈ range pbM, zZ (3 * t + 1) x r x_1 r) * m.γ Ψ x x_1 + -1 * ∑ x ∈ range pbM, ∑ x_1 ∈ range pbM, ∑ x_2 ∈ range pbM, ∑ x_3 ∈ range pbM, zZ (3 * t + 1) x x_2 x_3 x_1 * m.D Ψ x x_1 x_2 x_3 + -2 * ∑ x ∈ range pbM, ∑ x_1 ∈ range pbM, ∑ x_2 ∈ range pbM, ∑ x_3 ∈ range pbM, zZ (3 * t + 1) x x_3 x_2 x_1 * m.D Ψ x x_1 x_2 x_3
  --> ⊢ (long)
  simp only [zTr] at d4 ⊢
  linarith

end HN.Modes
end
end

-- Module Hole
section
noncomputable section
namespace HN
open QM Finset Numerics Filter Topology Function

/-- Dominated convergence. -/
structure DC {E : Type} [NormedAddCommGroup E] [MeasurableSpace E] (F : ℕ → E → ℝ) (f : E → ℝ) : Prop where
  each : ∀ n, Rapid (F n)
  bound : ∃ H, Rapid H ∧ ∀ n x, |F n x| ≤ H x
  lim : ∀ x, Tendsto (F · x) atTop (𝓝 (f x))

section
variable {E G : Type} [NormedAddCommGroup E] [NormedSpace ℝ E] [FiniteDimensional ℝ E] [MeasureSpace E] [BorelSpace E] [(volume : Measure E).IsAddHaarMeasure]
  [NormedAddCommGroup G] [NormedSpace ℝ G] [FiniteDimensional ℝ G] [MeasureSpace G] [BorelSpace G] [(volume : Measure G).IsAddHaarMeasure]
  {F : ℕ → E → ℝ} {f : E → ℝ}

theorem DC.rdm (h : DC F f) (s : Slice E G) {ψ : G → ℝ} (hψ : Test ψ) : Tendsto (fun n => s.rdm ψ (F n) (F n)) atTop (𝓝 (s.rdm ψ f f)) := by
  obtain ⟨H, hH, le⟩ := h.bound
  --> H : E → ℝ;  hH : Rapid H;  le : ∀ (n : ℕ) (x : E), |F n x| ≤ H x
  have hf : Rapid f := hH.mono (measurable_of_tendsto_metrizable (fun n => (h.each n).1) (tendsto_pi_nhds.2 h.lim)) fun x => le_of_tendsto' (h.lim x).abs (le · x)
  have L {g ψ} (hψ : Rapid ψ) (hg : Rapid g) := s.lifts_overlaps (f := g) (g := g) hψ (by fun_prop) (by fun_prop)
  --> L : ∀ {g : E → ℝ} {ψ : G → ℝ}, Rapid ψ → Rapid g → s.Lifts ψ (fun u => (∫ (y : E), g y * u y) * ∫ (y : E), g y * u y) (s.rdm ψ g g)
  simp only [← (L hψ.rapid (h.each _)).2, ← (L hψ.rapid hf).2]
  --> ⊢ Tendsto (fun n => ∫ (x : G), (∫ (y : E), F n y * ψ (s.put x y)) * ∫ (y : E), F n y * ψ (s.put x y) ∂s.rest) atTop (𝓝 (∫ (x : G), (∫ (y : E), f y * ψ (s.put x y)) * ∫ (y : E), f y * ψ (s.put x y) ∂s.rest))
  have i (x) : Integrable fun y => H y * |ψ (s.put x y)| := (hH.mul_slow (s.test hψ x).slow.abs).integrable
  have b (n x y) : ‖F n y * ψ (s.put x y)‖ ≤ H y * |ψ (s.put x y)| := norm_mul_le_of_le (le n y) le_rfl
  refine tendsto_integral_of_dominated_convergence _ (fun n => (L hψ.rapid (h.each n)).1.1) (L hψ.rapid.abs hH).1 (fun n => .of_forall fun x => ?_) (.of_forall fun x => ?_)
  --> n : ℕ;  x : G
  --> ⊢ ‖…‖ ≤ (fun u => (∫ (y : E), H y * u y) * ∫ (y : E), H y * u y) fun y => (fun x => |ψ x|) (s.put x y)
  · have := norm_integral_le_of_norm_le (i x) (.of_forall (b n x))
    --> this : ‖∫ (x_1 : E), F n x_1 * ψ (s.put x x_1)‖ ≤ ∫ (x_1 : E), H x_1 * |ψ (s.put x x_1)|
    exact norm_mul_le_of_le this this
  --> x : G
  --> ⊢ Tendsto (fun n => …) atTop (𝓝 ((∫ (y : E), f y * ψ (s.put x y)) * ∫ (y : E), f y * ψ (s.put x y)))
  · have := tendsto_integral_of_dominated_convergence _ (fun n => ((h.each n).mul_slow (s.test hψ x).slow).integrable.1) (i x)
      (fun n => .of_forall (b n x)) (.of_forall fun y => (h.lim y).mul_const _)
    --> this : Tendsto (fun n => ∫ (a : E), F n a * ψ (s.put x a)) atTop (𝓝 (∫ (a : E), f a * ψ (s.put x a)))
    exact this.mul this

theorem DC.sq (h : DC F f) : Tendsto (fun n => ∫ x, F n x * F n x) atTop (𝓝 (∫ x, f x * f x)) := by
  obtain ⟨H, hH, le⟩ := h.bound
  --> H : E → ℝ;  hH : Rapid H;  le : ∀ (n : ℕ) (x : E), |F n x| ≤ H x
  exact tendsto_integral_of_dominated_convergence _ (fun n => ((h.each n).mul_slow (h.each n).slow).integrable.1) (hH.mul_slow hH.slow).integrable
    (fun n => .of_forall fun x => norm_mul_le_of_le (le n x) (le n x)) (.of_forall fun y => (h.lim y).mul (h.lim y))
end

theorem int_two (f g : Space → ℝ) : ∫ y : Config 2, f (y 0) * g (y 1) = (∫ x, f x) * ∫ x, g x := by
  simpa using integral_fintype_prod_volume_eq_prod (E := fun _ : Fin 2 => Space) ![f, g]

def red (φ : Space → ℝ) (χ : Config 2 → ℝ) (z : Space) : ℝ := ∫ y, φ y * χ ![y, z]
theorem red_rapid {φ χ} (hφ : Rapid φ) (hχ : Rapid χ) : Rapid (red φ χ) := by
  have := (hχ.reduce (f := φ) (by fun_prop) 0).comp (A := fun (z : Space) (_ : Fin 1) => z)
    ⟨.of_lipschitz (K := 1) (LipschitzWith.mk_one fun x y => by simp), 1, fun x => by simp⟩
  --> this : Rapid fun x => reduce 0 φ χ fun x_1 => x
  convert this using 1; ext z; simp only [red, reduce]; congr 1; ext y; congr 2; ext1 i; /-> z y : Space;  i : Fin (Nat.succ 1)  ⊢ ![y, z] i = Fin.insertNth 0 y (fun x => z) i -/ fin_cases i <;> rfl

theorem DC.red {F χ φ} (h : DC F χ) (hφ : Rapid φ) : DC (fun n => red φ (F n)) (red φ χ) := by
  obtain ⟨H, hH, le⟩ := h.bound
  --> H : Config 2 → ℝ;  hH : Rapid H;  le : ∀ (n : ℕ) (x : Config 2), |F n x| ≤ H x
  have i {φ : Space → ℝ} {χ : Config 2 → ℝ} (hφ : Rapid φ) (hχ : Rapid χ) (z) : Integrable fun y => φ y * χ ![y, z] :=
    ((FockSpace.tame hφ).mul ((FockSpace.tame hχ).1.comp (Continuous.measurable (by fun_prop)))).2
  have b (n z y) : ‖φ y * F n ![y, z]‖ ≤ |φ y| * H ![y, z] := norm_mul_le_of_le le_rfl (le n _)
  exact ⟨fun n => red_rapid hφ (h.each n), ⟨_, red_rapid hφ.abs hH, fun n z => norm_integral_le_of_norm_le (G := ℝ) (i hφ.abs hH z) (.of_forall (b n z))⟩,
    fun z => tendsto_integral_of_dominated_convergence _ (fun n => (i hφ (h.each n) z).1) (i hφ.abs hH z) (fun n => .of_forall (b n z)) (.of_forall fun y => (h.lim _).const_mul _)⟩

def sw (χ : Config 2 → ℝ) (y : Config 2) : ℝ := χ (y ∘ Equiv.swap 0 1)
theorem DC.sw {F χ} (h : DC F χ) : DC (fun n => sw (F n)) (sw χ) := by
  obtain ⟨H, hH, le⟩ := h.bound
  --> H : Config 2 → ℝ;  hH : Rapid H;  le : ∀ (n : ℕ) (x : Config 2), |F n x| ≤ H x
  exact ⟨fun n => (h.each n).comp (.perm _), ⟨_, hH.comp (.perm (Equiv.swap 0 1)), fun n _ => le n _⟩, fun _ => h.lim _⟩

def tens (f g : Space → ℝ) (y : Config 2) : ℝ := f (y 0) * g (y 1)
def FR : Submodule ℝ (Config 2 → ℝ) := .span ℝ {χ | ∃ f g, Rapid f ∧ Rapid g ∧ χ = tens f g}
theorem FR_rapid {χ} (h : χ ∈ FR) : Rapid χ := by
  induction h using Submodule.span_induction with
  --> x : Config 2 → ℝ;  h : x ∈ {χ | ∃ f g, Rapid f ∧ Rapid g ∧ χ = tens f g}  ⊢ Rapid x
  | mem x h => obtain ⟨f, g, hf, hg, rfl⟩ := h; /-> f g : Space → ℝ;  hf : Rapid f;  hg : Rapid g  ⊢ Rapid (tens f g) -/ exact hf.pair hg
  --> ⊢ Rapid 0
  | zero => exact Rapid.zero
  --> x y : Config 2 → ℝ;  hx✝ : x ∈ Submodule.span ℝ {χ | ∃ f g, Rapid f ∧ Rapid g ∧ χ = tens f g}
  --> hy✝ : y ∈ Submodule.span ℝ {χ | ∃ f g, Rapid f ∧ Rapid g ∧ χ = tens f g};  a : Rapid x;  b : Rapid y
  --> ⊢ Rapid (x + y)
  | add x y _ _ a b => exact a.add b
  --> c : ℝ;  x : Config 2 → ℝ;  hx✝ : x ∈ Submodule.span ℝ {χ | ∃ f g, Rapid f ∧ Rapid g ∧ χ = tens f g}
  --> a : Rapid x  ⊢ Rapid (c • x)
  | smul c x _ a => exact a.const_mul c
def AFR : Submodule ℝ (Config 2 → ℝ) where
  carrier := {χ | ∃ F, DC F χ ∧ ∀ n, F n ∈ FR}
  zero_mem' := ⟨0, ⟨fun _ => Rapid.zero, ⟨_, Rapid.zero, by simp⟩, fun _ => tendsto_const_nhds⟩, fun _ => zero_mem _⟩
  add_mem' := fun ⟨F, ⟨a, ⟨_, b, c⟩, d⟩, e⟩ ⟨F', ⟨a', ⟨_, b', c'⟩, d'⟩, e'⟩ => ⟨F + F', ⟨fun n => (a n).add (a' n),
    ⟨_, b.add b', fun n x => norm_add_le_of_le (E := ℝ) (c n x) (c' n x)⟩, fun x => (d x).add (d' x)⟩, fun n => add_mem (e n) (e' n)⟩
  smul_mem' := fun t _ ⟨F, ⟨a, ⟨_, b, c⟩, d⟩, e⟩ => ⟨t • F, ⟨fun n => (a n).const_mul t,
    ⟨_, b.const_mul |t|, fun n x => norm_mul_le_of_le (α := ℝ) le_rfl (c n x)⟩, fun x => (d x).const_mul t⟩, fun n => FR.smul_mem t (e n)⟩
theorem tens_AFR {f g} (hf : Rapid f) (hg : Rapid g) : tens f g ∈ AFR :=
  ⟨fun _ => tens f g, ⟨fun _ => hf.pair hg, ⟨_, (hf.pair hg).abs, fun _ _ => le_rfl⟩, fun _ => tendsto_const_nhds⟩, fun _ => Submodule.subset_span ⟨f, g, hf, hg, rfl⟩⟩

def gem (a g : ℝ) (A : Space) (y : Config 2) : ℝ := sg a A (y 0) * sg a A (y 1) * Real.exp (-g * ‖y 0 - y 1‖ ^ 2)
theorem gem_AFR {a g : ℝ} (ha : 0 < a) (hg : 0 ≤ g) (A) : gem a g A ∈ AFR := by
  let u (y : Config 2) := ∑ k, 2 * g * ((y 0 k - A k) * (y 1 k - A k))
  let e := tens (sg (a + g) A) (sg (a + g) A)
  have r : Rapid (sg (a + g) A) := sg_rapid (by positivity)
  have step {χ} (h : χ ∈ FR) : χ * u ∈ FR := by
    induction h using Submodule.span_induction with
    | mem x h =>
      --> x : Config 2 → ℝ;  h : x ∈ {χ | ∃ f g, Rapid f ∧ Rapid g ∧ χ = tens f g}  ⊢ x * u ∈ FR
      obtain ⟨f, f', hf, hg, rfl⟩ := h
      --> f f' : Space → ℝ;  hf : Rapid f;  hg : Rapid f'  ⊢ tens f f' * u ∈ FR
      convert sum_mem (t := univ) fun (k : Fin 3) _ => FR.smul_mem (2 * g) (Submodule.subset_span ⟨fun x => f x * (x k - A k), fun x => f' x * (x k - A k), by fun_prop, by fun_prop, rfl⟩)
      --> ⊢ tens f f' * u = ∑ c, (2 * g) • tens (fun x => f x * (x.ofLp c - A.ofLp c)) fun x => f' x * (x.ofLp c - A.ofLp c)
      ext y; simp [u, tens, Fin.sum_univ_three]; /-> y : Config 2  ⊢ (long) -/ ring
    --> ⊢ 0 * u ∈ FR
    | zero => simp
    --> ha : 0 < a✝;  r : Rapid (sg (a✝ + g) A);  x y : Config 2 → ℝ
    --> hx✝ : x ∈ Submodule.span ℝ {χ | ∃ f g, Rapid f ∧ Rapid g ∧ χ = tens f g}
    --> hy✝ : y ∈ Submodule.span ℝ {χ | ∃ f g, Rapid f ∧ Rapid g ∧ χ = tens f g};  a : x * u ∈ FR
    --> b : y * u ∈ FR  ⊢ (x + y) * u ∈ FR
    | add x y _ _ a b => rw [add_mul]; /-> ⊢ x * u + y * u ∈ FR -/ exact add_mem a b
    --> ha : 0 < a✝;  r : Rapid (sg (a✝ + g) A);  c : ℝ;  x : Config 2 → ℝ
    --> hx✝ : x ∈ Submodule.span ℝ {χ | ∃ f g, Rapid f ∧ Rapid g ∧ χ = tens f g};  a : x * u ∈ FR
    --> ⊢ c • x * u ∈ FR
    | smul c x _ a => rw [smul_mul_assoc]; /-> ⊢ c • (x * u) ∈ FR -/ exact FR.smul_mem c a
  have pw (n : ℕ) : e * u ^ n ∈ FR := by
    induction n with
    --> ⊢ e * u ^ 0 ∈ FR
    | zero => rw [pow_zero, mul_one]; /-> ⊢ e ∈ FR -/ exact Submodule.subset_span ⟨_, _, r, r, rfl⟩
    --> ih : e * u ^ n ∈ FR  ⊢ e * u ^ (n + 1) ∈ FR
    | succ n ih => rw [pow_succ, ← mul_assoc]; /-> ⊢ e * u ^ n * u ∈ FR -/ exact step ih
  have mem (n) : (fun y => e y * ∑ i ∈ range n, u y ^ i / i.factorial) ∈ FR := by
    convert sum_mem (t := range n) fun i _ => FR.smul_mem (i.factorial : ℝ)⁻¹ (pw i) using 1
    --> ⊢ (fun y => e y * ∑ i ∈ range n, u y ^ i / ↑i.factorial) = ∑ c ∈ range n, (↑c.factorial)⁻¹ • (e * u ^ c)
    ext y; /-> y : Config 2  ⊢ e y * ∑ i ∈ range n, u y ^ i / ↑i.factorial = (∑ c ∈ range n, (↑c.factorial)⁻¹ • (e * u ^ c)) y -/ simp [mul_sum, div_eq_inv_mul, mul_left_comm]
  refine ⟨_, ⟨fun n => FR_rapid (mem n), ⟨_, (sg_rapid (A := A) ha).pair (sg_rapid (A := A) ha), fun n y => ?_⟩, fun y => ?_⟩, mem⟩
  --> n : ℕ;  y : Config 2  ⊢ |e y * ∑ i ∈ range n, u y ^ i / ↑i.factorial| ≤ sg a A (y 0) * sg a A (y 1)
  · rw [abs_mul]; grw [abs_sum_le_sum_abs]; simp only [abs_div, abs_pow, Nat.abs_cast]
    --> ⊢ |e y| * ∑ x ∈ range n, |u y| ^ x / ↑x.factorial ≤ sg a A (y 0) * sg a A (y 1)
    grw [Real.sum_le_exp_of_nonneg (abs_nonneg _)]
    --> ⊢ |e y| * Real.exp |u y| ≤ sg a A (y 0) * sg a A (y 1)
    simp only [e, tens, sg, ← Real.exp_add, Real.abs_exp, Real.exp_le_exp]
    --> ⊢ -(a + g) * ‖y 0 - A‖ ^ 2 + -(a + g) * ‖y 1 - A‖ ^ 2 + |u y| ≤ -a * ‖y 0 - A‖ ^ 2 + -a * ‖y 1 - A‖ ^ 2
    have : |u y| ≤ g * (‖y 0 - A‖ ^ 2 + ‖y 1 - A‖ ^ 2) := by
      have h1 := mul_nonneg hg (sq_nonneg ‖y 0 - y 1‖); have h2 := mul_nonneg hg (sq_nonneg ‖y 0 - A - (A - y 1)‖)
      --> h1 : 0 ≤ g * ‖y 0 - y 1‖ ^ 2;  h2 : 0 ≤ g * ‖y 0 - A - (A - y 1)‖ ^ 2
      simp only [u, dist_sq, dsq, Fin.sum_univ_three, abs_le, PiLp.sub_apply] at h1 h2 ⊢; constructor <;> linarith
    linarith
  --> y : Config 2
  --> ⊢ Tendsto (fun x => e y * ∑ i ∈ range x, u y ^ i / ↑i.factorial) atTop (𝓝 (gem a g A y))
  · convert ((NormedSpace.expSeries_div_hasSum_exp (u y)).tendsto_sum_nat).const_mul (e y) using 2
    --> ⊢ gem a g A y = e y * NormedSpace.exp (u y)
    simp only [← Real.exp_eq_exp_ℝ, gem, e, tens, sg, ← Real.exp_add, u, dist_sq, dsq, Fin.sum_univ_three]; congr 1; ring

variable {N up : ℕ} {ψ : Config N → ℝ}
def pairRdm (up : ℕ) (ψ : Config N → ℝ) (s t : ℕ) (χ χ' : Config 2 → ℝ) : ℝ :=
  ∑ i with spin up i = s, ∑ j with spin up j = t ∧ j ≠ i, rdm₂ ψ i j χ χ'

theorem gram_ge {n} {f : ℕ → Space → ℝ} {φ : Space → ℝ} (hf : ∀ i, Rapid (f i)) (hφ : Rapid φ) (one : ∫ y, φ y * φ y = 1) (u : ℕ → Fock) :
    inner ℝ (∑ i ∈ range n, (∫ y, φ y * f i y) • u i) (∑ i ∈ range n, (∫ y, φ y * f i y) • u i) ≤
      ∑ i ∈ range n, ∑ j ∈ range n, (∫ y, f i y * f j y) * inner ℝ (u i) (u j) := by
  have : psd n fun i j => (∫ y, f i y * f j y) - (∫ y, φ y * f i y) * ∫ y, φ y * f j y := fun c => by
    --> c : ℕ → ℝ
    change 0 ≤ quad n _ c
    --> ⊢ 0 ≤ quad n … c
    have := cauchy_schwarz (μ := volume) (Rapid.sum (range n) fun i _ => (hf i).const_mul (c i)).memLp hφ.memLp
    --> this : (∫ (x : Space), (∑ i ∈ range n, c i * f i x) * φ x) ^ 2 ≤ (∫ (x : Space), (∑ i ∈ range n, c i * f i x) ^ 2) * ∫ (x : Space), φ x ^ 2
    simp only [sq] at this
    --> this : … * ∫ (x : Space), (∑ i ∈ range n, c i * f i x) * φ x ≤ (∫ (x : Space), (∑ i ∈ range n, c i * f i x) * ∑ i ∈ range n, c i * f i x) * ∫ (x : Space), φ x * φ x
    rw [integral_sum_mul_sum _ _ _ _ fun i _ j _ => ((hf i).mul_slow (hf j).slow).integrable, Calculus.integral_sum_mul _ _ fun i _ => ((hf i).mul_slow hφ.slow).integrable, one, mul_one] at this
    --> this : (∑ i ∈ range n, c i * ∫ (x : Space), f i x * φ x) * ∑ i ∈ range n, c i * ∫ (x : Space), f i x * φ x ≤ ∑ i ∈ range n, ∑ j ∈ range n, (c i * ∫ (x : Space), f i x * f j x) * c j
    rw [quad_sub, quad_outer, sub_nonneg]; /-> ⊢ (∑ i ∈ range n, (∫ (y : Space), φ y * f i y) * c i) * ∑ i ∈ range n, (∫ (y : Space), φ y * f i y) * c i ≤ quad n (fun i j => ∫ (y : Space), f i y * f j y) c -/ simpa only [quad, mul_comm] using this
  have := Fock.sum_inner_nonneg this u
  --> this : 0 ≤ ∑ i ∈ range n, ∑ j ∈ range n, ((∫ (y : Space), f i y * f j y) - …) * inner ℝ (u i) (u j)
  simp only [sub_mul, sum_sub_distrib, sub_nonneg] at this
  --> this : ∑ x ∈ range n, ∑ x_1 ∈ range n, ((∫ (y : Space), φ y * f x y) * ∫ (y : Space), φ y * f x_1 y) * inner ℝ (u x) (u x_1) ≤ ∑ x ∈ range n, ∑ x_1 ∈ range n, (∫ (y : Space), f x y * f x_1 y) * inner ℝ (u x) (u x_1)
  rw [Fock.inner_sum_sum]; /-> ⊢ ∑ i ∈ range n, ∑ j ∈ range n, (∫ (y : Space), φ y * f i y) * inner ℝ (u i) (u j) * ∫ (y : Space), φ y * f j y ≤ … -/ simpa only [mul_right_comm] using this

theorem hole_FR (hP : Pauli up ψ) (hψ : Test ψ) (n1 : ∫ x, ψ x ^ 2 = 1) {φ : Space → ℝ} (hφ : Rapid φ) (one : ∫ y, φ y * φ y = 1)
    {s t : ℕ} (ne : s ≠ t) {χ} (h : χ ∈ FR) :
    spinRdm₁ up ψ t (red φ χ) (red φ χ) + spinRdm₁ up ψ s (red φ (sw χ)) (red φ (sw χ)) ≤ (∫ y, χ y * χ y) + pairRdm up ψ s t χ χ := by
  obtain ⟨n, f, g, hf, hg, e⟩ : ∃ (n : ℕ) (f g : ℕ → Space → ℝ), (∀ i, Rapid (f i)) ∧ (∀ i, Rapid (g i)) ∧ χ = fun y => ∑ i ∈ range n, 1 * tens (f i) (g i) y := by
    induction h using Submodule.span_induction with
    --> x : Config 2 → ℝ;  h : x ∈ {χ | ∃ f g, Rapid f ∧ Rapid g ∧ χ = tens f g}
    --> ⊢ ∃ n f g, (∀ (i : ℕ), Rapid (f i)) ∧ (∀ (i : ℕ), Rapid (g i)) ∧ x = …
    | mem x h => obtain ⟨f, g, hf, hg, rfl⟩ := h; /-> f g : Space → ℝ;  hf : Rapid f;  hg : Rapid g  ⊢ ∃ n f_1 g_1, (∀ (i : ℕ), Rapid (f_1 i)) ∧ (∀ (i : ℕ), Rapid (g_1 i)) ∧ tens f g = fun y => ∑ i ∈ range n, 1 * tens (f_1 i) (g_1 i) y -/ exact ⟨1, fun _ => f, fun _ => g, fun _ => hf, fun _ => hg, by simp⟩
    --> ⊢ ∃ n f g, (∀ (i : ℕ), Rapid (f i)) ∧ (∀ (i : ℕ), Rapid (g i)) ∧ 0 = …
    | zero => exact ⟨0, 0, 0, fun _ => Rapid.zero, fun _ => Rapid.zero, rfl⟩
    | add x y _ _ a b =>
      --> x y : Config 2 → ℝ;  hx✝ : x ∈ Submodule.span ℝ {χ | ∃ f g, Rapid f ∧ Rapid g ∧ χ = tens f g}
      --> hy✝ : y ∈ Submodule.span ℝ {χ | ∃ f g, Rapid f ∧ Rapid g ∧ χ = tens f g}
      --> a : ∃ n f g, (∀ (i : ℕ), Rapid (f i)) ∧ (∀ (i : ℕ), Rapid (g i)) ∧ x = fun y => ∑ i ∈ range n, 1 * tens (f i) (g i) y
      --> b : ∃ n f g, (∀ (i : ℕ), Rapid (f i)) ∧ (∀ (i : ℕ), Rapid (g i)) ∧ y = fun y => ∑ i ∈ range n, 1 * tens (f i) (g i) y
      --> ⊢ ∃ n f g, (∀ (i : ℕ), Rapid (f i)) ∧ (∀ (i : ℕ), Rapid (g i)) ∧ x + y = …
      obtain ⟨n, f, g, hf, hg, rfl⟩ := a; obtain ⟨n', f', g', hf', hg', rfl⟩ := b
      --> n : ℕ;  f g : ℕ → Space → ℝ;  hf : ∀ (i : ℕ), Rapid (f i);  hg : ∀ (i : ℕ), Rapid (g i)
      --> hx✝ : (fun y => ∑ i ∈ range n, 1 * tens (f i) (g i) y) ∈ …;  n' : ℕ;  f' g' : ℕ → Space → ℝ
      --> hf' : ∀ (i : ℕ), Rapid (f' i);  hg' : ∀ (i : ℕ), Rapid (g' i)
      --> hy✝ : (fun y => ∑ i ∈ range n', 1 * tens (f' i) (g' i) y) ∈ …
      --> ⊢ ∃ n_1 f_1 g_1, (∀ (i : ℕ), Rapid (f_1 i)) ∧ (∀ (i : ℕ), Rapid (g_1 i)) ∧ ((fun y => …) + fun y => ∑ i ∈ range n', 1 * tens (f' i) (g' i) y) = fun y => ∑ i ∈ range n_1, 1 * tens (f_1 i) (g_1 i) y
      refine ⟨n + n', fun i => if i < n then f i else f' (i - n), fun i => if i < n then g i else g' (i - n), fun i => by beta_reduce; split; exacts [hf _, hf' _], fun i => by beta_reduce; split; exacts [hg _, hg' _], ?_⟩
      --> ⊢ … = fun y => ∑ i ∈ range (n + n'), 1 * tens ((fun i => if i < n then f i else f' (i - n)) i) ((fun i => if i < n then g i else g' (i - n)) i) y
      ext y; rw [sum_range_add, Pi.add_apply]; /-> y : Config 2  ⊢ … + … = ∑ x ∈ range n, 1 * tens (… x) (… x) y + ∑ x ∈ range n', 1 * tens ((fun i => if i < n then f i else f' (i - n)) (n + x)) ((fun i => if i < n then g i else g' (i - n)) (n + x)) y -/ congr 1 <;> exact sumr fun i hi => by simp [hi]
    | smul c x _ a =>
      --> c : ℝ;  x : Config 2 → ℝ;  hx✝ : x ∈ Submodule.span ℝ {χ | ∃ f g, Rapid f ∧ Rapid g ∧ χ = tens f g}
      --> a : ∃ n f g, (∀ (i : ℕ), Rapid (f i)) ∧ (∀ (i : ℕ), Rapid (g i)) ∧ x = fun y => ∑ i ∈ range n, 1 * tens (f i) (g i) y
      --> ⊢ ∃ n f g, (∀ (i : ℕ), Rapid (f i)) ∧ (∀ (i : ℕ), Rapid (g i)) ∧ c • x = …
      obtain ⟨n, f, g, hf, hg, rfl⟩ := a
      --> n : ℕ;  f g : ℕ → Space → ℝ;  hf : ∀ (i : ℕ), Rapid (f i);  hg : ∀ (i : ℕ), Rapid (g i)
      --> hx✝ : (fun y => ∑ i ∈ range n, 1 * tens (f i) (g i) y) ∈ …
      --> ⊢ ∃ n_1 f_1 g_1, (∀ (i : ℕ), Rapid (f_1 i)) ∧ (∀ (i : ℕ), Rapid (g_1 i)) ∧ (c • …) = fun y => ∑ i ∈ range n_1, 1 * tens (f_1 i) (g_1 i) y
      exact ⟨n, _, g, fun i => (hf i).const_mul c, hg, by ext; /-> x✝ : Config 2  ⊢ … x✝ = ∑ i ∈ range n, 1 * tens (fun x => c * f i x) (g i) x✝ -/ simp [tens, mul_sum, mul_assoc]⟩
  have R := hψ.rapid
  --> R : Rapid ψ
  have rd (f g : ℕ → Space → ℝ) (hf : ∀ i, Rapid (f i)) (hg : ∀ i, Rapid (g i)) (s) (χ) (e : χ = fun y => ∑ i ∈ range n, 1 * tens (f i) (g i) y) :
      spinRdm₁ up ψ s (red φ χ) (red φ χ) ≤ ∑ i ∈ range n, ∑ j ∈ range n, (∫ y, f i y * f j y) * spinRdm₁ up ψ s (g i) (g j) := by
    have : red φ χ = fun z => ∑ i ∈ range n, (∫ y, φ y * f i y) * g i z := by
      ext z; simp only [red, e, tens, one_mul, mul_sum, ← mul_assoc, ← integral_mul_const]
      --> z : Space
      --> ⊢ ∫ (y : Space), ∑ x ∈ range n, φ y * f x (![y, z] 0) * g x (![y, z] 1) = ∑ x ∈ range n, ∫ (a : Space), φ a * f x a * g x z
      exact integral_finsetSum _ fun i _ => (hφ.mul_slow (hf i).slow).integrable.mul_const (g i z)
    have r := Rapid.sum (range n) fun i _ => (hg i).const_mul (∫ y, φ y * f i y)
    --> r : Rapid fun x => ∑ i ∈ range n, (∫ (y : Space), φ y * f i y) * g i x
    rw [this, ← Fock.inner_destroy₁ s hP R r r, Fock.destroy_sum _ _ fun i _ => hg i]
    --> ⊢ inner ℝ (∑ a ∈ range n, (∫ (y : Space), φ y * f a y) • (Fock.destroy s (g a)) (Fock.embed up ψ)) (∑ a ∈ range n, (∫ (y : Space), φ y * f a y) • (Fock.destroy s (g a)) (Fock.embed up ψ)) ≤ …
    simp only [← Fock.inner_destroy₁ s hP R (hg _) (hg _)]
    --> ⊢ … ≤ ∑ x ∈ range n, ∑ x_1 ∈ range n, (∫ (y : Space), f x y * f x_1 y) * inner ℝ ((Fock.destroy s (g x)) (Fock.embed up ψ)) ((Fock.destroy s (g x_1)) (Fock.embed up ψ))
    exact gram_ge hf hφ one _
  have r1 := rd f g hf hg t χ e
  --> r1 : spinRdm₁ up ψ t (red φ χ) (red φ χ) ≤ ∑ i ∈ range n, ∑ j ∈ range n, (∫ (y : Space), f i y * f j y) * spinRdm₁ up ψ t (g i) (g j)
  have r2 := rd g f hg hf s (sw χ) (by ext y; /-> y : Config 2  ⊢ sw χ y = ∑ i ∈ range n, 1 * tens (g i) (f i) y -/ simp [sw, e, tens, mul_comm])
  --> r2 : spinRdm₁ up ψ s (red φ (sw χ)) (red φ (sw χ)) ≤ ∑ i ∈ range n, ∑ j ∈ range n, (∫ (y : Space), g i y * g j y) * spinRdm₁ up ψ s (f i) (f j)
  have rt (i) : Rapid (tens (f i) (g i)) := (hf i).pair (hg i)
  have e1 : ∫ y, χ y * χ y = ∑ i ∈ range n, ∑ j ∈ range n, (∫ y, f i y * f j y) * ∫ y, g i y * g j y := by
    rw [e, integral_sum_mul_sum _ _ _ _ fun i _ j _ => ((rt i).mul_slow (rt j).slow).integrable]
    --> ⊢ ∑ i ∈ range n, ∑ j ∈ range n, (1 * ∫ (x : Config 2), tens (f i) (g i) x * tens (f j) (g j) x) * 1 = …
    simp only [one_mul, mul_one, ← int_two, tens, mul_mul_mul_comm (f _ _) (g _ _)]
  have e2 : pairRdm up ψ s t χ χ = ∑ i ∈ range n, ∑ j ∈ range n, spinRdm₂ up ψ s t (f i) (g i) (f j) (g j) := by
    simp only [spinRdm₂, sum_comm (s := range n) (t := filter _ (univ : Finset (Fin N)))]
    --> ⊢ pairRdm up ψ s t χ χ = ∑ x with spin up x = s, ∑ y with spin up y = t ∧ y ≠ x, ∑ x_1 ∈ range n, ∑ x_2 ∈ range n, rdm₂ ψ x y (fun y => f x_1 (y 0) * g x_1 (y 1)) fun y => f x_2 (y 0) * g x_2 (y 1)
    refine sum_congr rfl fun a _ => sum_congr rfl fun b hb => ?_
    --> a : Fin N;  x✝ : a ∈ {i | spin up i = s};  b : Fin N;  hb : b ∈ {j | spin up j = t ∧ j ≠ a}
    --> ⊢ rdm₂ ψ a b χ χ = ∑ x ∈ range n, ∑ x_1 ∈ range n, rdm₂ ψ a b (fun y => f x (y 0) * g x (y 1)) fun y => f x_1 (y 0) * g x_1 (y 1)
    have inj := Slice.injective_pair (mem_filter.1 hb).2.2.symm
    --> inj : Injective ![a, b]
    have w {f : Config 2 → ℝ} (h : Rapid f) : Weight f := by fun_prop
    simp only [← Slice.pair_rdm inj]
    --> ⊢ (Slice.several ![a, b] inj).rdm ψ χ χ = ∑ x ∈ range n, ∑ x_1 ∈ range n, (Slice.several ![a, b] inj).rdm ψ (fun y => f x (y 0) * g x (y 1)) fun y => f x_1 (y 0) * g x_1 (y 1)
    nth_rw 1 [e]; rw [Slice.rdm_sum R (fun i _ => w (rt i)) (w (FR_rapid h))]; refine sumr fun i _ => ?_
    --> i : ℕ;  x✝ : i < n
    --> ⊢ 1 * (Slice.several ![a, b] inj).rdm ψ (tens (f i) (g i)) χ = ∑ x ∈ range n, (Slice.several ![a, b] inj).rdm ψ (fun y => f i (y 0) * g i (y 1)) fun y => f x (y 0) * g x (y 1)
    rw [one_mul, Slice.rdm_comm R (w (rt i)) (w (FR_rapid h)), e, Slice.rdm_sum R (fun i _ => w (rt i)) (w (rt i))]
    --> ⊢ ∑ a_1 ∈ range n, 1 * (Slice.several ![a, b] inj).rdm ψ (tens (f a_1) (g a_1)) (tens (f i) (g i)) = …
    exact sumr fun j _ => by rw [one_mul]; /-> j : ℕ;  x✝ : j < n  ⊢ (Slice.several ![a, b] inj).rdm ψ (tens (f j) (g j)) (tens (f i) (g i)) = (Slice.several ![a, b] inj).rdm ψ (fun y => f i (y 0) * g i (y 1)) fun y => f j (y 0) * g j (y 1) -/ exact Slice.rdm_comm R (w (rt j)) (w (rt i))
  have q := real_inner_self_nonneg (x := ∑ i ∈ range n, Fock.create s (f i) (Fock.create t (g i) (Fock.embed up ψ)))
  --> q : 0 ≤ inner ℝ (∑ i ∈ range n, (Fock.create s (f i)) ((Fock.create t (g i)) (Fock.embed up ψ))) (∑ i ∈ range n, (Fock.create s (f i)) ((Fock.create t (g i)) (Fock.embed up ψ)))
  have en (i j) : inner ℝ (Fock.create s (f j) (Fock.create t (g j) (Fock.embed up ψ))) (Fock.create s (f i) (Fock.create t (g i) (Fock.embed up ψ))) =
      (∫ y, f i y * f j y) * (∫ y, g i y * g j y) - (∫ y, f i y * f j y) * spinRdm₁ up ψ t (g i) (g j) - (∫ y, g i y * g j y) * spinRdm₁ up ψ s (f i) (f j) + spinRdm₂ up ψ s t (f i) (g i) (f j) (g j) := by
    rw [Fock.inner_create, Fock.inner_create]
    --> ⊢ inner ℝ (Fock.embed up ψ) ((Fock.destroy t (g j)) ((Fock.destroy s (f j)) …)) = …
    simp only [Fock.destroy_create, hf, hg, ne, ne.symm, if_true, if_false, map_sub, map_smul, inner_sub_right, real_inner_smul_right, ← Fock.inner_destroy]
    simp only [Fock.inner_destroy₁ _ hP R, Fock.inner_destroy₂ _ _ hP R, hf, hg, Fock.inner_embed hP R R, ← sq, n1, mul_comm (f j _), mul_comm (g j _)]; ring
  rw [inner_sum] at q; simp only [sum_inner, en, sum_add_distrib, sum_sub_distrib] at q
  --> q : 0 ≤ (∑ x ∈ range n, ∑ x_1 ∈ range n, (∫ (y : Space), f x y * f x_1 y) * ∫ (y : Space), g x y * g x_1 y) - ∑ x ∈ range n, ∑ x_1 ∈ range n, (∫ (y : Space), f x y * f x_1 y) * spinRdm₁ up ψ t (g x) (g x_1) - ∑ x ∈ range n, ∑ x_1 ∈ range n, (∫ (y : Space), g x y * g x_1 y) * spinRdm₁ up ψ s (f x) (f x_1) + ∑ x ∈ range n, ∑ x_1 ∈ range n, spinRdm₂ up ψ s t (f x) (g x) (f x_1) (g x_1)
  linarith

theorem hole_AFR (hP : Pauli up ψ) (hψ : Test ψ) (n1 : ∫ x, ψ x ^ 2 = 1) {φ : Space → ℝ} (hφ : Rapid φ) (one : ∫ y, φ y * φ y = 1)
    {s t : ℕ} (ne : s ≠ t) {χ} (h : χ ∈ AFR) :
    spinRdm₁ up ψ t (red φ χ) (red φ χ) + spinRdm₁ up ψ s (red φ (sw χ)) (red φ (sw χ)) ≤ (∫ y, χ y * χ y) + pairRdm up ψ s t χ χ := by
  obtain ⟨F, d, m⟩ := h
  --> F : ℕ → Config 2 → ℝ;  d : DC F χ;  m : ∀ (n : ℕ), F n ∈ FR
  have one' {F f} (d : DC F f) (s) : Tendsto (fun n => spinRdm₁ up ψ s (F n) (F n)) atTop (𝓝 (spinRdm₁ up ψ s f f)) :=
    tendsto_finsetSum _ fun i _ => by simpa using d.rdm (.one i) hψ
  refine le_of_tendsto_of_tendsto' ((one' (d.red hφ) t).add (one' (d.sw.red hφ) s)) (d.sq.add ?_) fun n => hole_FR hP hψ n1 hφ one ne (m n)
  --> ⊢ Tendsto (fun n => pairRdm up ψ s t (F n) (F n)) atTop (𝓝 (pairRdm up ψ s t χ χ))
  exact tendsto_finsetSum _ fun i _ => tendsto_finsetSum _ fun j hj => by simpa using d.rdm (.several ![i, j] (Slice.injective_pair (mem_filter.1 hj).2.2.symm)) hψ

theorem hole_near (hP : Pauli up ψ) (hψ : Test ψ) (n1 : ∫ x, ψ x ^ 2 = 1) (s) {r f : Space → ℝ} (hr : Rapid r) (hf : Rapid f) :
    1.01 * spinRdm₁ up ψ s f f - (100 * (∫ y, r y * r y) - 202 * (∫ y, f y * r y) + 102.01 * ∫ y, f y * f y) ≤ spinRdm₁ up ψ s r r := by
  have R := hψ.rapid
  --> R : Rapid ψ
  have hd : Rapid fun y => r y - f y := hr.sub hf
  have a := spinRdm₁_le s hP R (g := fun y => 101 * f y - 100 * r y) (by fun_prop)
  --> a : (spinRdm₁ up ψ s (fun y => 101 * f y - 100 * r y) fun y => 101 * f y - 100 * r y) ≤ (∫ (y : Space), (101 * f y - 100 * r y) ^ 2) * ∫ (x : Config N), ψ x ^ 2
  have b := real_inner_self_nonneg (x := Fock.destroy s f (Fock.embed up ψ) - Fock.destroy s r (Fock.embed up ψ))
  --> b : 0 ≤ inner ℝ ((Fock.destroy s f) (Fock.embed up ψ) - (Fock.destroy s r) (Fock.embed up ψ)) ((Fock.destroy s f) (Fock.embed up ψ) - (Fock.destroy s r) (Fock.embed up ψ))
  have e : Fock.destroy s (fun y => 101 * f y - 100 * r y) (Fock.embed up ψ) = (101 : ℝ) • Fock.destroy s f (Fock.embed up ψ) - (100 : ℝ) • Fock.destroy s r (Fock.embed up ψ) := by
    simpa [sub_eq_add_neg] using Fock.destroy_sum s (Fock.embed up ψ) (I := univ) (F := ![f, r]) (by simp [Fin.forall_fin_two, hf, hr]) ![101, -100]
  have i : ∫ y, (101 * f y - 100 * r y) ^ 2 = ∫ y, 10000 * (r y * r y) - 20200 * (f y * r y) + 10201 * (f y * f y) := by congr 1; ext; /-> x✝ : Space  ⊢ (101 * f x✝ - 100 * r x✝) ^ 2 = 10000 * (r x✝ * r x✝) - 20200 * (f x✝ * r x✝) + 10201 * (f x✝ * f x✝) -/ ring
  simp (disch := fun_prop) only [integral_add, integral_sub, integral_const_mul] at i
  --> i : … = ((10000 * ∫ (a : Space), r a * r a) - 20200 * ∫ (a : Space), f a * r a) + 10201 * ∫ (a : Space), f a * f a
  rw [← Fock.inner_destroy₁ s hP R (by fun_prop) (by fun_prop), e, i, n1] at a
  --> a : inner ℝ (101 • (Fock.destroy s f) (Fock.embed up ψ) - 100 • (Fock.destroy s r) (Fock.embed up ψ)) (101 • (Fock.destroy s f) (Fock.embed up ψ) - 100 • (Fock.destroy s r) (Fock.embed up ψ)) ≤ (((10000 * ∫ (a : Space), r a * r a) - 20200 * ∫ (a : Space), f a * r a) + 10201 * ∫ (a : Space), f a * f a) * 1
  simp only [real_inner_sub_sub_self, real_inner_smul_left, real_inner_smul_right, Fock.inner_destroy₁ s hP R, hr, hf] at a b
  --> a : 101 * (101 * spinRdm₁ up ψ s f f) - 2 * (100 * (101 * spinRdm₁ up ψ s f r)) + 100 * (100 * spinRdm₁ up ψ s r r) ≤ …
  --> b : 0 ≤ spinRdm₁ up ψ s f f - 2 * spinRdm₁ up ψ s f r + spinRdm₁ up ψ s r r
  linarith

end HN
end
end

-- Module Gem
def Gem.Facts : Prop :=
  ((∀ «k» : ℕ, «k» < (Numerics.«gemN») → (((0 : ℝ) < (Numerics.«gemA» «k»)) ∧ ((0 : ℝ) < (Numerics.«gemG» «k»)))) ∧ ((∀ «p» : ℕ, «p» < Numerics.«pbM» → (∀ «q» : ℕ, «q» < Numerics.«pbM» → (((Numerics.«pbPar» «p») = (Numerics.«pbPar» «q»)) ∨ ((Numerics.«gemZ» «p» «q») = (0 : ℝ))))) ∧ ((0 : ℕ) < Numerics.«pbM»))) ∧
  True
section
noncomputable section
namespace HN
open QM Finset Numerics Real set_option maxHeartbeats 100000

def kf (e : ℕ) (r : ℝ) : ℝ := if e = 0 then 1 else gsF 3 r
def fB (e : ℕ) (f g : Config 2 → ℝ) : ℝ := ∫ y, kf e ‖y 0 - y 1‖ * (f y * g y)
theorem kf_slow (e) : Slow fun y : Config 2 => kf e ‖y 0 - y 1‖ := by unfold kf; /-> ⊢ Slow fun y => if e = 0 then 1 else gsF 3 ‖y 0 - y 1‖ -/ fun_prop
theorem fB_int (e) {f g : Config 2 → ℝ} (hf : Rapid f) (hg : Rapid g) : Integrable fun y => kf e ‖y 0 - y 1‖ * (f y * g y) :=
  ((hf.mul_slow hg.slow).slow_mul (kf_slow e)).integrable
theorem fB_comm (e f g) : fB e f g = fB e g f := by simp only [fB, mul_comm (f _)]
theorem fB_add (e) {f g u : Config 2 → ℝ} (hu : Rapid u) (hf : Rapid f) (hg : Rapid g) : fB e u (fun y => f y + g y) = fB e u f + fB e u g := by
  simp only [fB, mul_add]; /-> ⊢ ∫ (y : Config 2), kf e ‖y 0 - y 1‖ * (u y * f y) + kf e ‖y 0 - y 1‖ * (u y * g y) = (∫ (y : Config 2), kf e ‖y 0 - y 1‖ * (u y * f y)) + ∫ (y : Config 2), kf e ‖y 0 - y 1‖ * (u y * g y) -/ exact integral_add (fB_int e hu hf) (fB_int e hu hg)
theorem fB_smul (e u f) (c : ℝ) : fB e u (fun y => c * f y) = c * fB e u f := by
  rw [fB, fB, ← integral_const_mul]; congr 1; ext; /-> x✝ : Config 2  ⊢ kf e ‖x✝ 0 - x✝ 1‖ * (u x✝ * (c * f x✝)) = c * (kf e ‖x✝ 0 - x✝ 1‖ * (u x✝ * f x✝)) -/ ring
theorem fB_sum (e) {ι : Type} (s : Finset ι) {f : ι → Config 2 → ℝ} {u} (hu : Rapid u) (hf : ∀ i ∈ s, Rapid (f i)) (c : ι → ℝ) :
    fB e u (fun y => ∑ i ∈ s, c i * f i y) = ∑ i ∈ s, c i * fB e u (f i) := by
  simp only [← fB_smul]; simp only [fB, mul_sum]; /-> ⊢ ∫ (y : Config 2), ∑ i ∈ s, kf e ‖y 0 - y 1‖ * (u y * (c i * f i y)) = ∑ x ∈ s, ∫ (y : Config 2), kf e ‖y 0 - y 1‖ * (u y * (c x * f x y)) -/ exact integral_finsetSum _ fun i hi => fB_int e hu ((hf i hi).const_mul _)
theorem fB_JJ (e) {f g : Config 2 → ℝ} (hf : Rapid f) (hg : Rapid g) (k ρ σ) (H : ∀ x y, kf e ‖x - y‖ * (f ![x, y] * g ![x, y]) = ρ x * σ y * k ‖x - y‖) :
    fB e f g = JJ k ρ σ := by rw [fB, (integral_two_particles (fB_int e hf hg)).1]; simp only [JJ, ← H]; /-> ⊢ ∫ (y : Space) (z : Space), kf e ‖![y, z] 0 - ![y, z] 1‖ * (f ![y, z] * g ![y, z]) = ∫ (x : Space) (y : Space), kf e ‖x - y‖ * (f ![x, y] * g ![x, y]) -/ rfl

theorem gemKer_eq (e) {g a b : ℝ} (hg : 0 ≤ g) (ha : 0 < a) (hb : 0 < b) (A B) :
    JJ (fun r => kf e r * exp (-g * r ^ 2)) (sg a A) (sg b B) = gemKer e g a b (‖A - B‖ ^ 2) := by
  unfold kf gemKer; split_ifs
  --> h✝ : e = 0
  --> ⊢ JJ (fun r => 1 * rexp (-g * r ^ 2)) (sg a A) (sg b B) = ovl (a + b) * ovl2 (a * b / (a + b)) g (‖A - B‖ ^ 2)
  · simp only [one_mul]
    --> ⊢ JJ (fun r => rexp (-g * r ^ 2)) (sg a A) (sg b B) = ovl (a + b) * ovl2 (a * b / (a + b)) g (‖A - B‖ ^ 2)
    rw [JJ, inter_sg (K := fun x => exp (-g * ‖x‖ ^ 2)) ((slow_gauss hg).comp_real (by fun_prop)).weight ha hb, ← int_sg2 (by positivity) hg]
    --> ⊢ ovl (a + b) * ∫ (x : Space), rexp (-g * ‖x - B‖ ^ 2) * sg (a * b / (a + b)) A x = ovl (a + b) * ∫ (x : Space), sg (a * b / (a + b)) A x * sg g B x
    simp only [sg, mul_comm]
  --> h✝ : ¬e = 0  ⊢ JJ (fun r => gsF 3 r * rexp (-g * r ^ 2)) (sg a A) (sg b B) = wKer g a b (‖A - B‖ ^ 2)
  · exact wKer_eq hg ha hb A B

theorem gem_rapid {a g : ℝ} (ha : 0 < a) (hg : 0 ≤ g) (A) : Rapid (gem a g A) :=
  ((sg_rapid ha).pair (sg_rapid ha)).mul_slow ((slow_gauss hg).comp_real (by fun_prop))
def gemSum (y : Config 2) : ℝ := ∑ k ∈ range gemN, gemC k * gem (gemA k) (gemG k) (nucR 0) y
def oo (p q : ℕ) := tens (pbo p) (pbo q)
def chi (y : Config 2) : ℝ := gemSum y + ∑ p ∈ range pbM ×ˢ range pbM, gemZ p.1 p.2 * oo p.1 p.2 y
def gemPos (k m : ℕ) : Space := !₂[gemX k m 0, gemX k m 1, gemX k m 2]

theorem chi_sw : sw chi = chi := by
  ext y; simp only [sw, chi, gemSum, sum_product]; congr 1
  --> y : Config 2
  --> ⊢ ∑ k ∈ range gemN, gemC k * gem (gemA k) (gemG k) (nucR 0) (y ∘ ⇑(Equiv.swap 0 1)) = ∑ k ∈ range gemN, gemC k * gem (gemA k) (gemG k) (nucR 0) y
  · exact sumr fun k _ => by simp [gem, mul_comm, norm_sub_rev]
  --> y : Config 2
  --> ⊢ ∑ x ∈ range pbM, ∑ x_1 ∈ range pbM, gemZ x x_1 * oo x x_1 (y ∘ ⇑(Equiv.swap 0 1)) = ∑ x ∈ range pbM, ∑ x_1 ∈ range pbM, gemZ x x_1 * oo x x_1 y
  · rw [sum_comm]; /-> ⊢ ∑ y_1 ∈ range pbM, ∑ x ∈ range pbM, gemZ x y_1 * oo x y_1 (y ∘ ⇑(Equiv.swap 0 1)) = … -/ exact sumr fun p _ => sumr fun q _ => by simp [oo, tens, gemZ, max_comm, min_comm, mul_comm]

variable (hb : PBas.Facts) (h : Gem.Facts)
include hb in theorem oo_rapid (p q) : Rapid (oo p q) := (pbo_trial hb p).rapid.pair (pbo_trial hb q).rapid
include hb in theorem oo_eri (p q r s) : fB 1 (oo p q) (oo r s) = pbEri p r q s := by
  rw [pbEri_eq hb]; /-> ⊢ fB 1 (oo p q) (oo r s) = JJ pbKf (pbo p * pbo r) (pbo q * pbo s) -/ exact fB_JJ 1 (oo_rapid hb _ _) (oo_rapid hb _ _) _ _ _ fun x y => by simp [oo, tens, kf, pbKf]; /-> x y : Space  ⊢ gsF 3 ‖x - y‖ * (pbo p x * pbo q y * (pbo r x * pbo s y)) = pbo p x * pbo r x * (pbo q y * pbo s y) * gsF 3 ‖x - y‖ -/ ring
include h in theorem gemk_rapid : ∀ k ∈ range gemN, Rapid (gem (gemA k) (gemG k) (nucR 0)) := fun k hk =>
  gem_rapid (h.1.1 k (mem_range.1 hk)).1 (h.1.1 k (mem_range.1 hk)).2.le _
include h in theorem gemSum_rapid : Rapid gemSum := .sum _ fun k hk => (gemk_rapid h k hk).const_mul _
include hb h
theorem chi_rapid : Rapid chi := (gemSum_rapid h).add (.sum _ fun _ _ => (oo_rapid hb _ _).const_mul _)
theorem chi_AFR : chi ∈ AFR := by
  convert add_mem (sum_mem (t := range gemN) fun k hk => AFR.smul_mem (gemC k) (gem_AFR (h.1.1 k (mem_range.1 hk)).1 (h.1.1 k (mem_range.1 hk)).2.le (nucR 0)))
    (sum_mem (t := range pbM ×ˢ range pbM) fun p _ => AFR.smul_mem (gemZ p.1 p.2) (tens_AFR (pbo_trial hb p.1).rapid (pbo_trial hb p.2).rapid))
  --> ⊢ chi = ∑ c ∈ range gemN, gemC c • gem (gemA c) (gemG c) (nucR 0) + ∑ c ∈ range pbM ×ˢ range pbM, gemZ c.1 c.2 • tens (pbo c.1) (pbo c.2)
  ext; /-> x✝ : Config 2  ⊢ chi x✝ = (… + …) x✝ -/ simp [chi, gemSum, oo]
theorem chi_mir (y : Config 2) : chi (fun i => mir (y i)) = chi y := by
  simp only [chi, gemSum, sum_product]; congr 1
  --> ⊢ (∑ k ∈ range gemN, gemC k * gem (gemA k) (gemG k) (nucR 0) fun i => mir (y i)) = ∑ k ∈ range gemN, gemC k * gem (gemA k) (gemG k) (nucR 0) y
  · refine sumr fun k _ => ?_
    --> k : ℕ;  x✝ : k < gemN
    --> ⊢ (gemC k * gem (gemA k) (gemG k) (nucR 0) fun i => mir (y i)) = gemC k * gem (gemA k) (gemG k) (nucR 0) y
    simp only [gem, ← map_sub, mir.norm_map, nucR, sg_mir, show nucX 0 2 = 0 from rfl, neg_zero]
  --> ⊢ (∑ x ∈ range pbM, ∑ x_1 ∈ range pbM, gemZ x x_1 * oo x x_1 fun i => mir (y i)) = ∑ x ∈ range pbM, ∑ x_1 ∈ range pbM, gemZ x x_1 * oo x x_1 y
  · refine sumr fun p hp => sumr fun q hq => ?_
    --> p : ℕ;  hp : p < pbM;  q : ℕ;  hq : q < pbM
    --> ⊢ (gemZ p q * oo p q fun i => mir (y i)) = gemZ p q * oo p q y
    rcases h.1.2.1 p hp q hq with e | e
    --> e : pbPar p = pbPar q
    · simp only [oo, tens, pbo_par hb _ _, e, mul_mul_mul_comm _ (pbo p _), ← mul_pow]; /-> ⊢ gemZ p q * ((-1 * -1) ^ pbPar q * (pbo p (y 0) * pbo q (y 1))) = gemZ p q * (pbo p (y 0) * pbo q (y 1)) -/ simp
    --> e : gemZ p q = 0
    · simp [e]

theorem gem_mul {k m} (hk : k < gemN) (hm : m < pbM) : 0 < gemE k m ∧ ∀ x, pbg m x * sg (gemA k) (nucR 0) x = gemK k m * sg (gemE k m) (gemPos k m) x := by
  have p := add_pos (pbG_pos hb hm) (h.1.1 k hk).1
  --> p : 0 < pbG m 0 + gemA k
  refine ⟨p, fun x => (sg_mul p x).trans ?_⟩
  --> x : Space
  --> ⊢ rexp (-(pbG m 0 * gemA k / (pbG m 0 + gemA k)) * ‖!₂[pbG m 1, pbG m 2, pbG m 3] - nucR 0‖ ^ 2) * sg (pbG m 0 + gemA k) (productCentre (pbG m 0) !₂[pbG m 1, pbG m 2, pbG m 3] (gemA k) (nucR 0)) x = …
  rw [dist_sq]; congr 2; ext k; /-> hk : k✝ < gemN;  p : 0 < pbG m 0 + gemA k✝;  k : Fin 3  ⊢ (productCentre (pbG m 0) !₂[pbG m 1, pbG m 2, pbG m 3] (gemA k✝) (nucR 0)).ofLp k = (gemPos k✝ m).ofLp k -/ fin_cases k <;> rfl

theorem gemO_eq (e p q) : fB e gemSum (oo p q) = gemO e p q := by
  have g {m} (hm : m ∈ range pbM) := (pbg_trial hb (mem_range.1 hm)).rapid
  --> g : ∀ {m : ℕ}, m ∈ range pbM → Rapid (pbg m)
  rw [show oo p q = fun y => ∑ m ∈ range pbM, pbUf p m * tens (pbg m) (pbo q) y by ext; /-> x✝ : Config 2  ⊢ oo p q x✝ = ∑ m ∈ range pbM, pbUf p m * tens (pbg m) (pbo q) x✝ -/ simp only [oo, tens, pbo_eq hb p, sum_mul, mul_assoc],
    fB_sum e _ (gemSum_rapid h) (f := fun m => tens (pbg m) (pbo q)) fun m hm => (g hm).pair (pbo_trial hb q).rapid]
  --> ⊢ ∑ i ∈ range pbM, pbUf p i * fB e gemSum (tens (pbg i) (pbo q)) = gemO e p q
  refine sum_congr rfl fun m hm => congrArg _ ?_
  --> m : ℕ;  hm : m ∈ range pbM  ⊢ fB e gemSum (tens (pbg m) (pbo q)) = gemP1 e m q
  rw [show tens (pbg m) (pbo q) = fun y => ∑ n ∈ range pbM, pbUf q n * tens (pbg m) (pbg n) y by ext; /-> x✝ : Config 2  ⊢ tens (pbg m) (pbo q) x✝ = ∑ n ∈ range pbM, pbUf q n * tens (pbg m) (pbg n) x✝ -/ simp only [tens, pbo_eq hb q, mul_sum, mul_left_comm],
    fB_sum e _ (gemSum_rapid h) (f := fun n => tens (pbg m) (pbg n)) fun n hn => (g hm).pair (g hn)]
  --> ⊢ ∑ i ∈ range pbM, pbUf q i * fB e gemSum (tens (pbg m) (pbg i)) = gemP1 e m q
  refine sum_congr rfl fun n hn => congrArg _ ?_
  --> n : ℕ;  hn : n ∈ range pbM  ⊢ fB e gemSum (tens (pbg m) (pbg n)) = gemP e m n
  have r : Rapid (tens (pbg m) (pbg n)) := (g hm).pair (g hn)
  rw [fB_comm]; refine (fB_sum e _ r (gemk_rapid h) _).trans (sumr fun k hk => congrArg _ ?_)
  --> k : ℕ;  hk : k < gemN
  --> ⊢ fB e (tens (pbg m) (pbg n)) (gem (gemA k) (gemG k) (nucR 0)) = gemK k m * gemK k n * gemKer e (gemG k) (gemE k m) (gemE k n) (dsq (gemX k m 0 - gemX k n 0) (gemX k m 1 - gemX k n 1) (gemX k m 2 - gemX k n 2))
  obtain ⟨a, a'⟩ := gem_mul hb h hk (mem_range.1 hm); obtain ⟨b, b'⟩ := gem_mul hb h hk (mem_range.1 hn)
  --> a : 0 < gemE k m
  --> a' : ∀ (x : Space), pbg m x * sg (gemA k) (nucR 0) x = gemK k m * sg (gemE k m) (gemPos k m) x
  --> b : 0 < gemE k n
  --> b' : ∀ (x : Space), pbg n x * sg (gemA k) (nucR 0) x = gemK k n * sg (gemE k n) (gemPos k n) x
  rw [fB_JJ e r (gemk_rapid h k (mem_range.2 hk)) (fun r => kf e r * exp (-gemG k * r ^ 2)) (fun x => pbg m x * sg (gemA k) (nucR 0) x) (fun x => pbg n x * sg (gemA k) (nucR 0) x)
    fun x y => by simp [tens, gem]; /-> x y : Space  ⊢ kf e ‖x - y‖ * (pbg m x * pbg n y * (sg (gemA k) (nucR 0) x * sg (gemA k) (nucR 0) y * rexp (-(gemG k * ‖x - y‖ ^ 2)))) = pbg m x * sg (gemA k) (nucR 0) x * (pbg n y * sg (gemA k) (nucR 0) y) * (kf e ‖x - y‖ * rexp (-(gemG k * ‖x - y‖ ^ 2))) -/ ring]
  --> ⊢ (JJ (fun r => kf e r * rexp (-gemG k * r ^ 2)) (fun x => pbg m x * sg (gemA k) (nucR 0) x) fun x => pbg n x * sg (gemA k) (nucR 0) x) = …
  simp only [a', b']; rw [JJ_smul, gemKer_eq e (h.1.1 k hk).2.le a b, dist_sq]; /-> ⊢ gemK k m * gemK k n * gemKer e (gemG k) (gemE k m) (gemE k n) (dsq ((gemPos k m).ofLp 0 - (gemPos k n).ofLp 0) ((gemPos k m).ofLp 1 - (gemPos k n).ofLp 1) ((gemPos k m).ofLp 2 - (gemPos k n).ofLp 2)) = … -/ rfl

theorem fB_chi (e) {u} (hu : Rapid u) : fB e u chi = fB e u gemSum + ∑ p ∈ range pbM, ∑ q ∈ range pbM, gemZ p q * fB e u (oo p q) := by
  unfold chi
  --> ⊢ (fB e u fun y => gemSum y + ∑ p ∈ range pbM ×ˢ range pbM, gemZ p.1 p.2 * oo p.1 p.2 y) = …
  rw [fB_add e hu (gemSum_rapid h) (.sum _ fun _ _ => (oo_rapid hb _ _).const_mul _), fB_sum e _ hu fun _ _ => oo_rapid hb _ _, sum_product]

theorem gemF_eq {e p q} (he : e < 2) (hp : p < pbM) (hq : q < pbM) : fB e (oo p q) chi = gemF e p q := by
  rw [fB_chi hb h e (oo_rapid hb _ _), fB_comm, gemO_eq hb h, gemF]; congr 1
  --> ⊢ ∑ p_1 ∈ range pbM, ∑ q_1 ∈ range pbM, gemZ p_1 q_1 * fB e (oo p q) (oo p_1 q_1) = if e = 0 then gemZ p q else ∑ r ∈ range pbM, ∑ s ∈ range pbM, gemZ r s * pbEri p r q s
  interval_cases e
  --> he : 0 < 2
  --> ⊢ ∑ p_1 ∈ range pbM, ∑ q_1 ∈ range pbM, gemZ p_1 q_1 * fB 0 (oo p q) (oo p_1 q_1) = if 0 = 0 then gemZ p q else …
  · have this (r s) : fB 0 (oo p q) (oo r s) = (∫ x, pbo p x * pbo r x) * ∫ x, pbo q x * pbo s x := by
      rw [← int_two, fB]; congr 1; ext; simp [kf, oo, tens]; /-> x✝ : Config 2  ⊢ pbo p (x✝ 0) * pbo q (x✝ 1) * (pbo r (x✝ 0) * pbo s (x✝ 1)) = pbo p (x✝ 0) * pbo r (x✝ 0) * (pbo q (x✝ 1) * pbo s (x✝ 1)) -/ ring
    rw [sumr fun r hr => sumr fun s hs => by rw [this, (pborb hb).overlap p hp r hr, (pborb hb).overlap q hq s hs]]; /-> ⊢ ∑ i ∈ range pbM, ∑ i_1 ∈ range pbM, gemZ i i_1 * ((if p = i then 1 else 0) * if q = i_1 then 1 else 0) = … -/ simp [hp, hq]
  --> he : 1 < 2
  --> ⊢ ∑ p_1 ∈ range pbM, ∑ q_1 ∈ range pbM, gemZ p_1 q_1 * fB 1 (oo p q) (oo p_1 q_1) = if 1 = 0 then gemZ p q else …
  · simp [oo_eri hb]

theorem gemS_eq {e} (he : e < 2) : fB e chi chi = gemS e := by
  rw [fB_chi hb h e (chi_rapid hb h), fB_comm, fB_chi hb h e (gemSum_rapid h), add_assoc, gemS]; congr 1
  --> ⊢ fB e gemSum gemSum = ∑ k ∈ range gemN, ∑ l ∈ range gemN, gemC k * gemKer e (gemG k + gemG l) (gemA k + gemA l) (gemA k + gemA l) 0 * gemC l
  · refine (fB_sum e _ (gemSum_rapid h) (gemk_rapid h) _).trans (sum_congr rfl fun k hk => ?_)
    --> k : ℕ;  hk : k ∈ range gemN  ⊢ gemC k * fB e gemSum (gem (gemA k) (gemG k) (nucR 0)) = …
    rw [fB_comm]; unfold gemSum; rw [fB_sum e _ (gemk_rapid h k hk) (gemk_rapid h), mul_sum]; refine sum_congr rfl fun l hl => ?_
    --> l : ℕ;  hl : l ∈ range gemN
    --> ⊢ gemC k * (gemC l * fB e (gem (gemA k) (gemG k) (nucR 0)) (gem (gemA l) (gemG l) (nucR 0))) = …
    obtain ⟨a, b⟩ := h.1.1 k (mem_range.1 hk); obtain ⟨c, d⟩ := h.1.1 l (mem_range.1 hl)
    --> a : 0 < gemA k;  b : 0 < gemG k;  c : 0 < gemA l;  d : 0 < gemG l
    rw [fB_JJ e (gemk_rapid h k hk) (gemk_rapid h l hl) (fun r => kf e r * exp (-(gemG k + gemG l) * r ^ 2)) (sg (gemA k + gemA l) (nucR 0)) (sg (gemA k + gemA l) (nucR 0))
      fun x y => by simp [gem, sg, add_mul, exp_add]; ring, gemKer_eq e (by positivity) (by positivity) (by positivity)]
    --> ⊢ gemC k * (gemC l * gemKer e (gemG k + gemG l) (gemA k + gemA l) (gemA k + gemA l) (‖nucR 0 - nucR 0‖ ^ 2)) = …
    simp; /-> ⊢ gemC k * (gemC l * …) = gemC k * gemKer e (gemG k + gemG l) (gemA k + gemA l) (gemA k + gemA l) 0 * gemC l -/ ring
  --> ⊢ ∑ p ∈ range pbM, ∑ q ∈ range pbM, gemZ p q * fB e gemSum (oo p q) + ∑ p ∈ range pbM, ∑ q ∈ range pbM, gemZ p q * fB e chi (oo p q) = ∑ p ∈ range pbM, ∑ q ∈ range pbM, gemZ p q * (gemO e p q + gemF e p q)
  · simp only [← sum_add_distrib]; /-> ⊢ ∑ x ∈ range pbM, ∑ x_1 ∈ range pbM, (gemZ x x_1 * fB e gemSum (oo x x_1) + gemZ x x_1 * fB e chi (oo x x_1)) = … -/ exact sumr fun p hp => sumr fun q hq => by rw [gemO_eq hb h, fB_comm, gemF_eq hb h he hp hq, mul_add]

theorem red_inner {χ} (hχ : Rapid χ) (q) : ∫ y, pbo q y * red (pbo 0) χ y = fB 0 (oo 0 q) χ := by
  rw [fB, (integral_two_particles (fB_int 0 (oo_rapid hb _ _) hχ)).2]
  --> ⊢ … = ∫ (z : Space) (y : Space), kf 0 ‖![y, z] 0 - ![y, z] 1‖ * (oo 0 q ![y, z] * χ ![y, z])
  simp only [red, ← integral_const_mul]; congr 1; ext; congr 1; ext; simp [kf, oo, tens]; /-> x✝¹ x✝ : Space  ⊢ pbo q x✝¹ * (pbo 0 x✝ * χ ![x✝, x✝¹]) = pbo 0 x✝ * pbo q x✝¹ * χ ![x✝, x✝¹] -/ ring

theorem gemRR_eq : ∫ y, red (pbo 0) chi y * red (pbo 0) chi y = gemRR := by
  have o (p) := (pbo_trial hb p).rapid
  --> o : ∀ (p : ℕ), Rapid (pbo p)
  have i {χ : Config 2 → ℝ} (hχ : Rapid χ) (z) : Integrable fun y => pbo 0 y * χ ![y, z] :=
    ((FockSpace.tame (o 0)).mul ((FockSpace.tame hχ).1.comp (Continuous.measurable (by fun_prop)))).2
  have rs {ι : Type} (s : Finset ι) {f : ι → Config 2 → ℝ} (hf : ∀ i ∈ s, Rapid (f i)) (c : ι → ℝ) (z) :
      ∫ y, pbo 0 y * ∑ i ∈ s, c i * f i ![y, z] = ∑ i ∈ s, c i * ∫ y, pbo 0 y * f i ![y, z] := by
    simp only [mul_sum, mul_left_comm (pbo 0 _), ← integral_const_mul]; /-> ⊢ ∫ (y : Space), ∑ x ∈ s, c x * (pbo 0 y * f x ![y, z]) = ∑ x ∈ s, ∫ (a : Space), c x * (pbo 0 a * f x ![a, z]) -/ exact integral_finsetSum _ fun k hk => (i (hf k hk) z).const_mul _
  have e1 (z) : red (pbo 0) chi z = red (pbo 0) gemSum z + 1 * ∑ q ∈ range pbM, gemZ 0 q * pbo q z := by
    simp only [red, chi, mul_add]
    --> ⊢ ∫ (y : Space), pbo 0 y * gemSum ![y, z] + pbo 0 y * ∑ p ∈ range pbM ×ˢ range pbM, gemZ p.1 p.2 * oo p.1 p.2 ![y, z] = (∫ (y : Space), pbo 0 y * gemSum ![y, z]) + …
    rw [integral_add (i (gemSum_rapid h) z) (i (.sum _ fun _ _ => (oo_rapid hb _ _).const_mul _) z), rs _ fun _ _ => oo_rapid hb _ _, sum_product]; congr 1
    --> ⊢ ∑ x ∈ range pbM, ∑ y ∈ range pbM, gemZ (x, y).1 (x, y).2 * ∫ (y_1 : Space), pbo 0 y_1 * oo (x, y).1 (x, y).2 ![y_1, z] = …
    have this (p q) : ∫ y, pbo 0 y * oo p q ![y, z] = (∫ y, pbo 0 y * pbo p y) * pbo q z := by simp [oo, tens, ← mul_assoc, integral_mul_const]
    simp only [this]; rw [sumr fun p hp => by rw [(pborb hb).overlap 0 h.1.2.2 p hp]]; /-> ⊢ ∑ i ∈ range pbM, ∑ x ∈ range pbM, gemZ i x * ((if 0 = i then 1 else 0) * pbo x z) = … -/ simp [h.1.2.2]
  have mu {k m} (hk : k < gemN) (hm : m < pbM) : 0 < gemMu k m + gemA k := by
    have := (gem_mul hb h hk hm).1; obtain ⟨a, b⟩ := h.1.1 k hk; unfold gemMu; /-> this : 0 < gemE k m;  a : 0 < gemA k;  b : 0 < gemG k  ⊢ 0 < gemE k m * gemG k / (gemE k m + gemG k) + gemA k -/ positivity
  have e2 (z) : red (pbo 0) gemSum z = ∑ i ∈ range gemN ×ˢ range pbM, gemRc i.1 i.2 * sg (gemMu i.1 i.2 + gemA i.1) !₂[gemRx i.1 i.2 0, gemRx i.1 i.2 1, gemRx i.1 i.2 2] z := by
    rw [sum_product]; refine (rs _ (gemk_rapid h) _ z).trans (sumr fun k hk => ?_)
    --> k : ℕ;  hk : k < gemN
    --> ⊢ gemC k * ∫ (y : Space), pbo 0 y * gem (gemA k) (gemG k) (nucR 0) ![y, z] = ∑ y ∈ range pbM, gemRc (k, y).1 (k, y).2 * sg (gemMu (k, y).1 (k, y).2 + gemA (k, y).1) !₂[gemRx (k, y).1 (k, y).2 0, gemRx (k, y).1 (k, y).2 1, gemRx (k, y).1 (k, y).2 2] z
    obtain ⟨a, b⟩ := h.1.1 k hk
    --> a : 0 < gemA k;  b : 0 < gemG k
    have this (y) : pbo 0 y * gem (gemA k) (gemG k) (nucR 0) ![y, z] = (∑ m ∈ range pbM, (pbUf 0 m * gemK k m * sg (gemA k) (nucR 0) z) * sg (gemE k m) (gemPos k m) y) * sg (gemG k) z y := by
      rw [pbo_eq hb, sum_mul, sum_mul]; refine sumr fun m hm => ?_
      --> m : ℕ;  hm : m < pbM  ⊢ pbUf 0 m * pbg m y * … = … * sg (gemG k) z y
      change _ * (sg _ _ y * sg _ _ z * sg (gemG k) z y) = _
      --> ⊢ pbUf 0 m * pbg m y * (sg (gemA k) (nucR 0) y * sg (gemA k) (nucR 0) z * sg (gemG k) z y) = …
      linear_combination (pbUf 0 m * sg (gemA k) (nucR 0) z * sg (gemG k) z y) * (gem_mul hb h hk hm).2 y
    simp only [this]
    --> ⊢ gemC k * ∫ (y : Space), (∑ m ∈ range pbM, pbUf 0 m * gemK k m * sg (gemA k) (nucR 0) z * sg (gemE k m) (gemPos k m) y) * sg (gemG k) z y = ∑ x ∈ range pbM, gemRc k x * sg (gemMu k x + gemA k) !₂[gemRx k x 0, gemRx k x 1, gemRx k x 2] z
    rw [Calculus.integral_sum_mul _ _ fun m hm => ((sg_rapid (gem_mul hb h hk (mem_range.1 hm)).1).mul_slow (sg_slow b.le)).integrable, mul_sum]
    --> ⊢ ∑ i ∈ range pbM, gemC k * (pbUf 0 i * gemK k i * sg (gemA k) (nucR 0) z * ∫ (x : Space), sg (gemE k i) (gemPos k i) x * sg (gemG k) z x) = …
    refine sumr fun m hm => ?_
    --> m : ℕ;  hm : m < pbM
    --> ⊢ gemC k * (pbUf 0 m * gemK k m * sg (gemA k) (nucR 0) z * ∫ (x : Space), sg (gemE k m) (gemPos k m) x * sg (gemG k) z x) = gemRc k m * sg (gemMu k m + gemA k) !₂[gemRx k m 0, gemRx k m 1, gemRx k m 2] z
    have e := sg_mul (A := gemPos k m) (B := nucR 0) (mu hk hm) z
    --> e : sg (gemMu k m) (gemPos k m) z * sg (gemA k) (nucR 0) z = rexp (-(gemMu k m * gemA k / (gemMu k m + gemA k)) * ‖gemPos k m - nucR 0‖ ^ 2) * sg (gemMu k m + gemA k) (productCentre (gemMu k m) (gemPos k m) (gemA k) (nucR 0)) z
    rw [show productCentre _ _ _ _ = !₂[gemRx k m 0, gemRx k m 1, gemRx k m 2] by ext k; fin_cases k <;> rfl,
      show ‖gemPos k m - nucR 0‖ ^ 2 = dsq (gemX k m 0 - nucX 0 0) (gemX k m 1 - nucX 0 1) (gemX k m 2 - nucX 0 2) from dist_sq _ _, sg, norm_sub_rev] at e
    --> e : rexp (-gemMu k m * ‖gemPos k m - z‖ ^ 2) * sg (gemA k) (nucR 0) z = rexp (… * dsq (gemX k m 0 - nucX 0 0) (gemX k m 1 - nucX 0 1) (gemX k m 2 - nucX 0 2)) * sg (gemMu k m + gemA k) !₂[gemRx k m 0, gemRx k m 1, gemRx k m 2] z
    rw [int_sg2 (gem_mul hb h hk hm).1 b.le, ovl2, gemRc, ← gemMu.eq_1]
    --> ⊢ gemC k * (… * (rexp (-gemMu k m * ‖gemPos k m - z‖ ^ 2) * ovl (gemE k m + gemG k))) = gemC k * pbUf 0 m * gemK k m * ovl (gemE k m + gemG k) * rexp (-(gemMu k m * gemA k / (gemMu k m + gemA k)) * dsq (gemX k m 0 - nucX 0 0) (gemX k m 1 - nucX 0 1) (gemX k m 2 - nucX 0 2)) * …
    linear_combination (gemC k * pbUf 0 m * gemK k m * ovl (gemE k m + gemG k)) * e
  have r1 := red_rapid (o 0) (chi_rapid hb h); have r2 := red_rapid (o 0) (gemSum_rapid h)
  --> r1 : Rapid (red (pbo 0) chi);  r2 : Rapid (red (pbo 0) gemSum)
  have ex {r : Space → ℝ} (hr : Rapid r) : ∫ y, r y * red (pbo 0) chi y = (∫ y, red (pbo 0) gemSum y * r y) + ∑ q ∈ range pbM, gemZ 0 q * ∫ y, pbo q y * r y := by
    have L := lin_weight (ρ := r) (by fun_prop)
    --> L : Lin fun f => ∫ (x : Space), r x * f x
    have a := L.two r2 (.sum (range pbM) fun q _ => (o q).const_mul (gemZ 0 q)) 1 e1
    --> a : ∫ (x : Space), r x * red (pbo 0) chi x = (∫ (x : Space), r x * red (pbo 0) gemSum x) + 1 * ∫ (x : Space), r x * ∑ i ∈ range pbM, gemZ 0 i * pbo i x
    have b := L pbM (gemZ 0) pbo _ (fun q _ => o q) fun _ => rfl
    --> b : ((fun f => ∫ (x : Space), r x * f x) fun x => ∑ i ∈ range pbM, gemZ 0 i * pbo i x) = ∑ i ∈ range pbM, gemZ 0 i * (fun f => ∫ (x : Space), r x * f x) (pbo i)
    beta_reduce at b; rw [a, b]; /-> b : ∫ (x : Space), r x * ∑ i ∈ range pbM, gemZ 0 i * pbo i x = ∑ i ∈ range pbM, gemZ 0 i * ∫ (x : Space), r x * pbo i x  ⊢ (∫ (x : Space), r x * red (pbo 0) gemSum x) + 1 * ∑ i ∈ range pbM, gemZ 0 i * ∫ (x : Space), r x * pbo i x = … -/ simp only [one_mul, mul_comm (r _)]
  rw [ex r1, ex r2, add_assoc, gemRR]; congr 1
  --> ⊢ ∫ (y : Space), red (pbo 0) gemSum y * red (pbo 0) gemSum y = ∑ k ∈ range gemN, ∑ m ∈ range pbM, ∑ l ∈ range gemN, ∑ n ∈ range pbM, gemRc k m * ovl2 (gemMu k m + gemA k) (gemMu l n + gemA l) (dsq (gemRx k m 0 - gemRx l n 0) (gemRx k m 1 - gemRx l n 1) (gemRx k m 2 - gemRx l n 2)) * gemRc l n
  · have mu' {i} (hi : i ∈ range gemN ×ˢ range pbM) := mu (mem_range.1 (mem_product.1 hi).1) (mem_range.1 (mem_product.1 hi).2)
    --> mu' : ∀ {i : ℕ × ℕ}, i ∈ range gemN ×ˢ range pbM → 0 < gemMu i.1 i.2 + gemA i.1
    simp only [e2]; rw [integral_sum_mul_sum _ _ _ _ fun i hi j hj => ((sg_rapid (mu' hi)).mul_slow (sg_slow (mu' hj).le)).integrable]
    --> ⊢ ∑ i ∈ range gemN ×ˢ range pbM, ∑ j ∈ range gemN ×ˢ range pbM, (gemRc i.1 i.2 * ∫ (x : Space), sg (gemMu i.1 i.2 + gemA i.1) !₂[gemRx i.1 i.2 0, gemRx i.1 i.2 1, gemRx i.1 i.2 2] x * sg (gemMu j.1 j.2 + gemA j.1) !₂[gemRx j.1 j.2 0, gemRx j.1 j.2 1, gemRx j.1 j.2 2] x) * gemRc j.1 j.2 = …
    simp only [sum_product]; refine sumr fun k hk => sumr fun m hm => sumr fun l hl => sumr fun n hn => ?_
    --> k : ℕ;  hk : k < gemN;  m : ℕ;  hm : m < pbM;  l : ℕ;  hl : l < gemN;  n : ℕ;  hn : n < pbM
    --> ⊢ (gemRc k m * ∫ (x : Space), sg (gemMu k m + gemA k) !₂[gemRx k m 0, gemRx k m 1, gemRx k m 2] x * sg (gemMu l n + gemA l) !₂[gemRx l n 0, gemRx l n 1, gemRx l n 2] x) * gemRc l n = …
    rw [int_sg2 (mu hk hm) (mu hl hn).le, dist_sq]; /-> ⊢ gemRc k m * ovl2 (gemMu k m + gemA k) (gemMu l n + gemA l) (dsq (….ofLp 0 - ….ofLp 0) (!₂[gemRx k m 0, gemRx k m 1, gemRx k m 2].ofLp 1 - !₂[gemRx l n 0, gemRx l n 1, gemRx l n 2].ofLp 1) (!₂[gemRx k m 0, gemRx k m 1, gemRx k m 2].ofLp 2 - !₂[gemRx l n 0, gemRx l n 1, gemRx l n 2].ofLp 2)) * gemRc l n = … -/ rfl
  --> ⊢ (∑ q ∈ range pbM, gemZ 0 q * ∫ (y : Space), pbo q y * red (pbo 0) gemSum y) + ∑ q ∈ range pbM, gemZ 0 q * ∫ (y : Space), pbo q y * red (pbo 0) chi y = ∑ q ∈ range pbM, gemZ 0 q * (gemO 0 0 q + gemF 0 0 q)
  · rw [← sum_add_distrib]; refine sumr fun q hq => ?_
    --> q : ℕ;  hq : q < pbM  ⊢ (gemZ 0 q * …) + … = …
    rw [red_inner hb h (gemSum_rapid h), red_inner hb h (chi_rapid hb h), fB_comm, gemO_eq hb h, gemF_eq hb h (by omega) h.1.2.2 hq, mul_add]

end HN
end
end

-- Module Baz
def Baz.Facts : Prop :=
  (∀ «p» : ℕ, «p» < Numerics.«pbM» → (∀ «q» : ℕ, «q» < («p» + (1 : ℕ)) → (((Numerics.«bzPos» «p» «q») < (Numerics.«bzN» (((Numerics.«pbPar» «p») + (Numerics.«pbPar» «q»)) % (2 : ℕ)))) ∧ (((Numerics.«bzI» (((Numerics.«pbPar» «p») + (Numerics.«pbPar» «q»)) % (2 : ℕ)) … (the rest restates the numerics in Lean)
section
noncomputable section
namespace HN
open QM Finset Numerics Real set_option maxHeartbeats 100000

def bzF (b i : ℕ) : Config 2 → ℝ :=
  if i < bzN (b % 2) then fun y => oo (bzI (b % 2) i) (bzJ (b % 2) i) y + sgn (b / 2) * oo (bzJ (b % 2) i) (bzI (b % 2) i) y else fun y => dlt b 0 * chi y
def bzl (b k i : ℕ) : ℝ := bzL b k i - 1048704

theorem shifted (n : ℕ) (a b : ℕ → ℝ) (o o' : ℝ) : ∑ i ∈ range n, (a i - o) * (b i - o') =
    ∑ i ∈ range n, a i * b i + n * (o * o') - o * ∑ i ∈ range n, b i - o' * ∑ i ∈ range n, a i := by
  induction n with
  --> ⊢ ∑ i ∈ range 0, (a i - o) * (b i - o') = ∑ i ∈ range 0, a i * b i + ↑0 * (o * o') - o * ∑ i ∈ range 0, b i - o' * ∑ i ∈ range 0, a i
  | zero => simp
  --> ih : ∑ i ∈ range n, (a i - o) * (b i - o') = ∑ i ∈ range n, a i * b i + ↑n * (o * o') - o * ∑ i ∈ range n, b i - o' * ∑ i ∈ range n, a i
  --> ⊢ ∑ i ∈ range (n + 1), (a i - o) * (b i - o') = ∑ i ∈ range (n + 1), a i * b i + ↑(n + 1) * (o * o') - o * ∑ i ∈ range (n + 1), b i - o' * ∑ i ∈ range (n + 1), a i
  | succ n ih => simp only [sum_range_succ, ih]; push_cast; /-> ⊢ ∑ i ∈ range n, a i * b i + ↑n * (o * o') - o * ∑ i ∈ range n, b i - o' * ∑ i ∈ range n, a i + (a n - o) * (b n - o') = ∑ i ∈ range n, a i * b i + a n * b n + (↑n + 1) * (o * o') - o * (∑ i ∈ range n, b i + b n) - o' * (∑ i ∈ range n, a i + a n) -/ ring
theorem prefix_eq (F f : ℕ → ℕ) (h : ∀ k, F k = if k = 0 then 0 else F (k - 1) + f (k - 1)) (k) : F k = ∑ i ∈ range k, f i := by
  induction k with
  | zero => rw [h]; simp
  | succ n ih => rw [h]; simp [sum_range_succ, ih]
theorem bzl_cut {b k} (hk : k < bzDim b) (f : ℕ → ℝ) : ∑ i ∈ range (bzDim b), bzl b k i * f i = ∑ i ∈ range (k + 1), bzl b k i * f i :=
  (sum_subset (range_mono hk) fun i _ hi => by have : ¬ i ≤ k := by simp at hi; /-> hi : k < i -/ omega
                                               --> ⊢ bzl b k i * f i = 0
                                               simp [bzl, bzL, this]).symm

theorem bzY_eq {b i j} (hi : i < bzDim b) (hj : j < bzDim b) : bzY b i j = ∑ k ∈ range (bzDim b), bzS b i * bzl b k i * (bzS b j * bzl b k j) := by
  wlog le : j ≤ i
  --> this : ∀ {b i j : ℕ}, i < bzDim b → j < bzDim b → j ≤ i → bzY b i j = ∑ k ∈ range (bzDim b), bzS b i * bzl b k i * (bzS b j * bzl b k j)
  --> le : ¬j ≤ i
  · rw [bzY, max_comm, min_comm, ← bzY.eq_1, this hj hi (by omega)]; /-> ⊢ ∑ k ∈ range (bzDim b), bzS b j * bzl b k j * (bzS b i * bzl b k i) = … -/ simp only [mul_comm]
  --> le : j ≤ i
  rw [bzY, max_eq_left le, min_eq_right le, bzY0, if_pos ⟨le, hi⟩]
  --> ⊢ bzS b i * bzS b j * (↑(∑ k ∈ range (bzDim b - i), bzLt b i k * bzLt b j k + (bzDim b - i) * (1048704 * 1048704)) - ↑(1048704 * (bzLts b i (bzDim b - i) + bzLts b j (bzDim b - i)))) = …
  simp only [mul_mul_mul_comm _ (bzl _ _ i), ← mul_sum]; congr 1
  --> ⊢ … - … = ∑ i_1 ∈ range (bzDim b), bzl b i_1 i * bzl b i_1 j
  rw [← sum_range_reflect _ (bzDim b), ← sum_subset (range_mono (Nat.sub_le (bzDim b) i)) fun k hk hk' => by
    --> k : ℕ;  hk : k ∈ range (bzDim b);  hk' : k ∉ range (bzDim b - i)
    --> ⊢ bzl b (bzDim b - 1 - k) i * bzl b (bzDim b - 1 - k) j = 0
    have : ¬ i ≤ bzDim b - 1 - k := by rw [mem_range] at hk hk'; /-> hk : k < bzDim b;  hk' : ¬k < bzDim b - i -/ omega
    simp only [bzl, bzL, this]; /-> ⊢ (↑(if False ∧ bzDim b - 1 - k < bzDim b then bzD0 (bzOff b + tri (bzDim b - 1 - k) i) + 256 * bzD1 (bzOff b + tri (bzDim b - 1 - k) i) else 1048704) - 1048704) * (↑(if j ≤ bzDim b - 1 - k ∧ bzDim b - 1 - k < bzDim b then bzD0 (bzOff b + tri (bzDim b - 1 - k) j) + 256 * bzD1 (bzOff b + tri (bzDim b - 1 - k) j) else 1048704) - 1048704) = 0 -/ simp]
  --> ⊢ … = ∑ x ∈ range (bzDim b - i), bzl b (bzDim b - 1 - x) i * bzl b (bzDim b - 1 - x) j
  simp only [bzl, shifted, prefix_eq (bzLts b _) (bzLt b _) fun k => bzLts.eq_1 _ _ _, bzLt]; push_cast; ring

theorem bzG_eq (h : Baz.Facts) {b k l} (hb : b < 4) (hk : k < bzDim b) (hl : l < bzDim b) : bzG b (max k l) (min k l) =
    ∑ j ∈ range (bzDim b), bzl b l j * ∑ i ∈ range (bzDim b), bzl b k i * (bzRt b j i - 1073741824) := by
  wlog le : l ≤ k
  --> this : Baz.Facts → ∀ {b k l : ℕ}, b < 4 → k < bzDim b → l < bzDim b → l ≤ k → bzG b (max k l) (min k l) = ∑ j ∈ range (bzDim b), bzl b l j * ∑ i ∈ range (bzDim b), bzl b k i * (↑(bzRt b j i) - 1073741824)
  --> le : ¬l ≤ k
  · rw [max_comm, min_comm, this h hb hl hk (by omega)]; simp only [mul_sum]; rw [sum_comm]
    --> ⊢ ∑ y ∈ range (bzDim b), ∑ x ∈ range (bzDim b), bzl b k x * (bzl b l y * (↑(bzRt b x y) - 1073741824)) = ∑ x ∈ range (bzDim b), ∑ i ∈ range (bzDim b), bzl b l x * (bzl b k i * (↑(bzRt b x i) - 1073741824))
    exact sumr fun i _ => sumr fun j _ => by rw [bzRt, bzRt, max_comm, min_comm]; /-> i : ℕ;  x✝¹ : i < bzDim b;  j : ℕ;  x✝ : j < bzDim b  ⊢ bzl b k j * (bzl b l i * (↑(bzR0 b (max i j) (min i j)) - 1073741824)) = bzl b l i * (bzl b k j * (↑(bzR0 b (max i j) (min i j)) - 1073741824)) -/ ring
  --> le : l ≤ k
  have x (j) (hj : j < l + 1) : ∑ i ∈ range (bzDim b), bzl b k i * (bzRt b j i - 1073741824) = bzX b k j - 35184372088832 := by
    have p := h.2.2.2.1 b hb k hk j (by omega)
    --> p : 0 < bzX b k j
    rw [bzX, if_pos ⟨by omega, hk⟩] at p ⊢
    --> p : 0 < ∑ i ∈ range (k + 1), bzL b k i * bzRt b j i + (k + 1) * (1048704 * 1073741824) + 35184372088832 - (1048704 * bzRs b j (k + 1) + 1073741824 * bzLs b k)
    --> ⊢ … = ↑(∑ i ∈ range (k + 1), bzL b k i * bzRt b j i + (k + 1) * (1048704 * 1073741824) + 35184372088832 - (1048704 * bzRs b j (k + 1) + 1073741824 * bzLs b k)) - 35184372088832
    rw [bzl_cut hk, Nat.cast_sub (Nat.lt_of_sub_pos p).le]
    --> ⊢ ∑ i ∈ range (k + 1), … = ↑(… + 35184372088832) - ↑… - 35184372088832
    simp only [bzl, shifted, prefix_eq (bzRs b _) (bzRt b _) fun k => bzRs.eq_1 _ _ _, bzLs]; push_cast; /-> ⊢ ∑ i ∈ range (k + 1), ↑(bzL b k i) * ↑(bzRt b j i) + (↑k + 1) * (1048704 * 1073741824) - 1048704 * ∑ i ∈ range (k + 1), ↑(bzRt b j i) - 1073741824 * ∑ i ∈ range (k + 1), ↑(bzL b k i) = ∑ x ∈ range (k + 1), ↑(bzL b k x) * ↑(bzRt b j x) + (↑k + 1) * 1126037345796096 + 35184372088832 - (1048704 * ∑ x ∈ range (k + 1), ↑(bzRt b j x) + 1073741824 * ∑ x ∈ range (k + 1), ↑(bzL b k x)) - 35184372088832 -/ ring
  rw [max_eq_left le, min_eq_right le, bzG, if_pos ⟨le, hk⟩, bzl_cut hl]
  --> ⊢ 8388608 * ↑(∑ j ∈ range (l + 1), bzL b l j * (bzX b k j / 8388608)) + ↑(∑ j ∈ range (l + 1), bzL b l j * (bzX b k j % 8388608)) + ↑(l + 1) * (1048704 * 35184372088832) - 1048704 * ↑(bzXs b k (l + 1)) - 35184372088832 * ↑(bzLs b l) = ∑ i ∈ range (l + 1), bzl b l i * ∑ i_1 ∈ range (bzDim b), bzl b k i_1 * (↑(bzRt b i i_1) - 1073741824)
  refine .trans ?_ (sumr fun j hj => congrArg _ (x j hj).symm)
  --> ⊢ … = ∑ i ∈ range (l + 1), bzl b l i * (↑(bzX b k i) - 35184372088832)
  have : ∑ j ∈ range (l + 1), bzL b l j * bzX b k j = 8388608 * ∑ j ∈ range (l + 1), bzL b l j * (bzX b k j / 8388608) + ∑ j ∈ range (l + 1), bzL b l j * (bzX b k j % 8388608) := by
    rw [mul_sum, ← sum_add_distrib]; /-> ⊢ … = ∑ x ∈ range (l + 1), (8388608 * (bzL b l x * (bzX b k x / 8388608)) + bzL b l x * (bzX b k x % 8388608)) -/ exact sumr fun j _ => by rw [mul_left_comm, ← mul_add, Nat.div_add_mod]
  have := congrArg (Nat.cast (R := ℝ)) this
  --> this : ↑(∑ j ∈ range (l + 1), bzL b l j * bzX b k j) = ↑(… + …)
  simp only [bzl, shifted, prefix_eq (bzXs b _) (bzX b _) fun k => bzXs.eq_1 _ _ _, bzLs]; push_cast at this ⊢; /-> this : ∑ x ∈ range (l + 1), ↑(bzL b l x) * ↑(bzX b k x) = 8388608 * ∑ x ∈ range (l + 1), ↑(bzL b l x) * ↑(bzX b k x / 8388608) + ∑ x ∈ range (l + 1), ↑(bzL b l x) * ↑(bzX b k x % 8388608)  ⊢ (long) -/ rw [this]

theorem sum_pairs' (h : Baz.Facts) (f : ℕ → ℕ → ℝ) : S2 pbM f = ∑ b ∈ range 2, ∑ i ∈ range (bzN b), bzM b i * (f (bzI b i) (bzJ b i) + f (bzJ b i) (bzI b i)) := by
  have t (M) : S2 M f = ∑ p ∈ range M, ∑ q ∈ range (p + 1), (if p = q then 0.5 else 1) * (f p q + f q p) := by
    induction M with
    --> ⊢ S2 0 f = ∑ p ∈ range 0, ∑ q ∈ range (p + 1), (if p = q then 0.5 else 1) * (f p q + f q p)
    | zero => simp [S2]
    | succ n ih =>
      --> n : ℕ;  ih : S2 n f = ∑ p ∈ range n, ∑ q ∈ range (p + 1), (if p = q then 0.5 else 1) * (f p q + f q p)
      --> ⊢ S2 (n + 1) f = ∑ p ∈ range (n + 1), ∑ q ∈ range (p + 1), (if p = q then 0.5 else 1) * (f p q + f q p)
      rw [sum_range_succ, ← ih, sum_range_succ, sumr (g := fun q => f n q + f q n) fun q hq => by simp [hq.ne']]
      --> ⊢ S2 (n + 1) f = S2 n f + (∑ i ∈ range n, (f n i + f i n) + (if n = n then 0.5 else 1) * (f n n + f n n))
      simp only [S2, sum_range_succ, sum_add_distrib, if_true]; /-> ⊢ ∑ x ∈ range n, ∑ q ∈ range n, f x q + ∑ q ∈ range n, f n q + (∑ x ∈ range n, f x n + f n n) = ∑ x ∈ range n, ∑ q ∈ range n, f x q + (∑ q ∈ range n, f n q + ∑ x ∈ range n, f x n + 0.5 * (f n n + f n n)) -/ ring
  rw [t, sum_sigma', sum_sigma']
  --> ⊢ ∑ x ∈ (range pbM).sigma fun p => range (p + 1), (if x.fst = x.snd then 0.5 else 1) * (f x.fst x.snd + f x.snd x.fst) = ∑ x ∈ (range 2).sigma fun b => range (bzN b), bzM x.fst x.snd * (f (bzI x.fst x.snd) (bzJ x.fst x.snd) + f (bzJ x.fst x.snd) (bzI x.fst x.snd))
  have h1 := h.1; have h2 := h.2.1
  --> h1 : ∀ p < pbM, ∀ q < p + 1, bzPos p q < bzN ((pbPar p + pbPar q) % 2) ∧ bzI ((pbPar p + pbPar q) % 2) (bzPos p q) = p ∧ bzJ ((pbPar p + pbPar q) % 2) (bzPos p q) = q
  --> h2 : ∀ b < 2, ∀ i < bzN b, bzI b i < pbM ∧ bzJ b i < bzI b i + 1 ∧ (pbPar (bzI b i) + pbPar (bzJ b i)) % 2 = b ∧ bzPos (bzI b i) (bzJ b i) = i
  refine sum_nbij' (fun p => ⟨(pbPar p.1 + pbPar p.2) % 2, bzPos p.1 p.2⟩) (fun p => ⟨bzI p.1 p.2, bzJ p.1 p.2⟩) ?_ ?_ ?_ ?_ ?_ <;> rintro ⟨p, q⟩ m <;>
    simp only [mem_sigma, mem_range] at m ⊢
  --> p q : ℕ;  m : p < pbM ∧ q < p + 1
  --> ⊢ (pbPar p + pbPar q) % 2 < 2 ∧ bzPos p q < bzN ((pbPar p + pbPar q) % 2)
  · exact ⟨by omega, (h1 p m.1 q m.2).1⟩
  --> p q : ℕ;  m : p < 2 ∧ q < bzN p  ⊢ bzI p q < pbM ∧ bzJ p q < bzI p q + 1
  · exact ⟨(h2 p m.1 q m.2).1, (h2 p m.1 q m.2).2.1⟩
  --> p q : ℕ;  m : p < pbM ∧ q < p + 1
  --> ⊢ ⟨bzI ((pbPar p + pbPar q) % 2) (bzPos p q), bzJ ((pbPar p + pbPar q) % 2) (bzPos p q)⟩ = ⟨p, q⟩
  · simp only [h1 p m.1 q m.2]
  --> p q : ℕ;  m : p < 2 ∧ q < bzN p
  --> ⊢ ⟨(pbPar (bzI p q) + pbPar (bzJ p q)) % 2, bzPos (bzI p q) (bzJ p q)⟩ = ⟨p, q⟩
  · simp only [h2 p m.1 q m.2]
  --> p q : ℕ;  m : p < pbM ∧ q < p + 1
  --> ⊢ (if p = q then 0.5 else 1) * (f p q + f q p) = bzM ((pbPar p + pbPar q) % 2) (bzPos p q) * (f (bzI ((pbPar p + pbPar q) % 2) (bzPos p q)) (bzJ ((pbPar p + pbPar q) % 2) (bzPos p q)) + f (bzJ ((pbPar p + pbPar q) % 2) (bzPos p q)) (bzI ((pbPar p + pbPar q) % 2) (bzPos p q)))
  · simp only [bzM, h1 p m.1 q m.2]

theorem fB_sw (e f g) : fB e (sw f) (sw g) = fB e f g := by
  rw [fB, fB, ← integral_relabel (Equiv.swap 0 1) fun y => kf e ‖y 0 - y 1‖ * (f y * g y)]; /-> ⊢ ∫ (y : Config 2), kf e ‖y 0 - y 1‖ * (sw f y * sw g y) = ∫ (x : Config 2), kf e ‖(x ∘ ⇑(Equiv.swap 0 1)) 0 - (x ∘ ⇑(Equiv.swap 0 1)) 1‖ * (f (x ∘ ⇑(Equiv.swap 0 1)) * g (x ∘ ⇑(Equiv.swap 0 1))) -/ simp [sw, norm_sub_rev]
theorem oo_sw (p q) : sw (oo p q) = oo q p := by ext; /-> x✝ : Config 2  ⊢ sw (oo p q) x✝ = oo q p x✝ -/ simp [sw, oo, tens, mul_comm]
theorem fB_mir (e f g) : fB e (fun y => f fun i => mir (y i)) (fun y => g fun i => mir (y i)) = fB e f g := by
  have := (volume_preserving_pi fun _ : Fin 2 => mir.measurePreserving).integral_comp
    (Homeomorph.piCongrRight fun _ : Fin 2 => mir.toHomeomorph).measurableEmbedding fun y => kf e ‖y 0 - y 1‖ * (f y * g y)
  --> this : ∫ (x : Fin 2 → Space), kf e ‖mir (x 0) - mir (x 1)‖ * ((f fun i => mir (x i)) * g fun i => mir (x i)) ∂volume = ∫ (y : Fin 2 → Space), kf e ‖y 0 - y 1‖ * (f y * g y) ∂volume
  simpa only [← map_sub, mir.norm_map, fB] using this
theorem fB_scale (e f g) (c d : ℝ) : fB e (fun y => c * f y) (fun y => d * g y) = c * d * fB e f g := by
  rw [fB_smul, fB_comm, fB_smul, fB_comm]; /-> ⊢ d * (c * fB e f g) = c * d * fB e f g -/ ring

variable (hb : PBas.Facts) (hg : Gem.Facts) (h : Baz.Facts)
include hb hg
theorem bzF_rapid (b i) : Rapid (bzF b i) := by
  unfold bzF; split; /-> h✝ : i < bzN (b % 2)  ⊢ Rapid fun y => oo (bzI (b % 2) i) (bzJ (b % 2) i) y + sgn (b / 2) * oo (bzJ (b % 2) i) (bzI (b % 2) i) y -/ exacts [(oo_rapid hb _ _).add ((oo_rapid hb _ _).const_mul _), (chi_rapid hb hg).const_mul _]
include h

theorem bzF_orth {b c} (lb : b < 4) (lc : c < 4) (ne : b ≠ c) (i j) : fB 1 (bzF b i) (bzF c j) = 0 := by
  have s (b i) : sw (bzF b i) = fun y => sgn (b / 2) * bzF b i y := by
    ext y; unfold bzF; split
    --> y : Config 2;  h✝ : i < bzN (b % 2)
    --> ⊢ sw (fun y => oo (bzI (b % 2) i) (bzJ (b % 2) i) y + sgn (b / 2) * oo (bzJ (b % 2) i) (bzI (b % 2) i) y) y = sgn (b / 2) * (fun y => oo (bzI (b % 2) i) (bzJ (b % 2) i) y + sgn (b / 2) * oo (bzJ (b % 2) i) (bzI (b % 2) i) y) y
    · change sw (oo _ _) y + _ * sw (oo _ _) y = _
      --> ⊢ sw (oo (bzI (b % 2) i) (bzJ (b % 2) i)) y + sgn (b / 2) * sw (oo (bzJ (b % 2) i) (bzI (b % 2) i)) y = …
      simp only [oo_sw, mul_add, ← mul_assoc, sgn_sq]; /-> ⊢ … + sgn (b / 2) * oo (bzI (b % 2) i) (bzJ (b % 2) i) y = sgn (b / 2) * oo (bzI (b % 2) i) (bzJ (b % 2) i) y + 1 * oo (bzJ (b % 2) i) (bzI (b % 2) i) y -/ ring
    --> y : Config 2;  h✝ : ¬i < bzN (b % 2)
    --> ⊢ sw (fun y => dlt b 0 * chi y) y = sgn (b / 2) * (fun y => dlt b 0 * chi y) y
    · change _ * sw chi y = _
      --> ⊢ dlt b 0 * sw chi y = sgn (b / 2) * (fun y => dlt b 0 * chi y) y
      rw [chi_sw]; /-> ⊢ dlt b 0 * chi y = sgn (b / 2) * (fun y => dlt b 0 * chi y) y -/ by_cases e : b = 0 <;> simp [e, dlt_eq, sgn]
  have m (b i) : (fun y : Config 2 => bzF b i fun k => mir (y k)) = fun y => (-1) ^ (b % 2) * bzF b i y := by
    ext y; unfold bzF; split_ifs with l
    --> y : Config 2;  l : i < bzN (b % 2)
    --> ⊢ ((fun y => oo (bzI (b % 2) i) (bzJ (b % 2) i) y + sgn (b / 2) * oo (bzJ (b % 2) i) (bzI (b % 2) i) y) fun k => mir (y k)) = (-1) ^ (b % 2) * (fun y => oo (bzI (b % 2) i) (bzJ (b % 2) i) y + sgn (b / 2) * oo (bzJ (b % 2) i) (bzI (b % 2) i) y) y
    · have : (-1 : ℝ) ^ (b % 2) = (-1) ^ (pbPar (bzI (b % 2) i) + pbPar (bzJ (b % 2) i)) := by
        rw [neg_one_pow_eq_pow_mod_two (_ + _), (h.2.1 _ (by omega) i l).2.2.1]
      simp only [oo, tens, pbo_par hb _ _, this]; ring
    --> y : Config 2;  l : ¬i < bzN (b % 2)
    --> ⊢ ((fun y => dlt b 0 * chi y) fun k => mir (y k)) = (-1) ^ (b % 2) * (fun y => dlt b 0 * chi y) y
    · simp only [chi_mir hb hg]; /-> ⊢ dlt b 0 * chi y = (-1) ^ (b % 2) * (dlt b 0 * chi y) -/ by_cases e : b = 0 <;> simp [e, dlt_eq]
  have a := fB_sw 1 (bzF b i) (bzF c j); have d := fB_mir 1 (bzF b i) (bzF c j)
  --> a : fB 1 (sw (bzF b i)) (sw (bzF c j)) = fB 1 (bzF b i) (bzF c j)
  --> d : (fB 1 (fun y => bzF b i fun i => mir (y i)) fun y => bzF c j fun i => mir (y i)) = fB 1 (bzF b i) (bzF c j)
  rw [s, s, fB_scale] at a; rw [m, m, fB_scale] at d
  --> a : sgn (b / 2) * sgn (c / 2) * fB 1 (bzF b i) (bzF c j) = fB 1 (bzF b i) (bzF c j)
  --> d : (-1) ^ (b % 2) * (-1) ^ (c % 2) * fB 1 (bzF b i) (bzF c j) = fB 1 (bzF b i) (bzF c j)
  generalize fB 1 (bzF b i) (bzF c j) = x at *
  --> x : ℝ;  a : sgn (b / 2) * sgn (c / 2) * x = x;  d : (-1) ^ (b % 2) * (-1) ^ (c % 2) * x = x  ⊢ x = 0
  clear s m; interval_cases b <;> interval_cases c <;> first | omega | (norm_num [sgn] at a d; linarith)

theorem bzR_eq (b i j) : fB 1 (bzF b i) (bzF b j) = bzR b i j := by
  have o := oo_rapid hb
  --> o : ∀ (p q : ℕ), Rapid (oo p q)
  have ex {u} (hu : Rapid u) {j} (l : j < bzN (b % 2)) : fB 1 u (bzF b j) = fB 1 (oo (bzI (b % 2) j) (bzJ (b % 2) j)) u + sgn (b / 2) * fB 1 (oo (bzJ (b % 2) j) (bzI (b % 2) j)) u := by
    rw [bzF, if_pos l, fB_add _ hu (o _ _) ((o _ _).const_mul _), fB_smul]; /-> ⊢ fB 1 u … + sgn (b / 2) * fB 1 u … = fB 1 (oo (bzI (b % 2) j) (bzJ (b % 2) j)) u + sgn (b / 2) * fB 1 (oo (bzJ (b % 2) j) (bzI (b % 2) j)) u -/ simp only [fB_comm 1 u]
  have edge (i) {j} (l : ¬ j < bzN (b % 2)) : fB 1 (bzF b i) (bzF b j) = bzEdge b i := by
    rw [bzF.eq_1 b j, if_neg l, fB_smul, bzEdge, fB_comm]; congr 1; split_ifs with l
    --> l : i < bzN (b % 2)
    --> ⊢ fB 1 chi (bzF b i) = pmAdd (b / 2) (gemF 1 (bzI (b % 2) i) (bzJ (b % 2) i)) (gemF 1 (bzJ (b % 2) i) (bzI (b % 2) i))
    · obtain ⟨x, y, -⟩ := h.2.1 _ (by omega) i l
      --> x : bzI (b % 2) i < pbM;  y : bzJ (b % 2) i < bzI (b % 2) i + 1
      rw [ex (chi_rapid hb hg) l, pmAdd_eq, gemF_eq hb hg (by omega) x (by omega), gemF_eq hb hg (by omega) (by omega) x]
    --> l : ¬i < bzN (b % 2)  ⊢ fB 1 chi (bzF b i) = dlt b 0 * gemS 1
    · rw [bzF, if_neg l, fB_smul, gemS_eq hb hg (by omega)]
  unfold bzR; split_ifs with l l'
  --> l : j < bzN (b % 2);  l' : i < bzN (b % 2)
  --> ⊢ fB 1 (bzF b i) (bzF b j) = 2 * pmAdd (b / 2) (pbEri (bzI (b % 2) i) (bzI (b % 2) j) (bzJ (b % 2) i) (bzJ (b % 2) j)) (pbEri (bzI (b % 2) i) (bzJ (b % 2) j) (bzJ (b % 2) i) (bzI (b % 2) j))
  · rw [ex (bzF_rapid hb hg _ _) l, ex (o _ _) l', ex (o _ _) l', pmAdd_eq]
    simp only [← fB_sw 1 (oo (bzJ _ i) (bzI _ i)), oo_sw]; simp only [oo_eri hb, mul_add, ← mul_assoc, sgn_sq]; ring
  --> l : j < bzN (b % 2);  l' : ¬i < bzN (b % 2)  ⊢ fB 1 (bzF b i) (bzF b j) = bzEdge b j
  · rw [fB_comm, edge _ l']
  --> l : ¬j < bzN (b % 2)  ⊢ fB 1 (bzF b i) (bzF b j) = bzEdge b i
  · exact edge _ l

theorem bazley_Y (hk : Kern.Facts) {u : Config 2 → ℝ} (hu : Rapid u) :
    ∑ b ∈ range 4, quad (bzDim b) (bzY b) (fun i => ∫ y, bzF b i y * u y) ≤ ∫ y, gsF 2 ‖y 0 - y 1‖ * u y ^ 2 := by
  let o b i := ∫ y, bzF b i y * u y
  let x b k := ∑ i ∈ range (bzDim b), bzS b i * bzl b k i * o b i
  let c b i := ∑ k ∈ range (bzDim b), x b k * bzl b k i
  let I := (range 4).sigma fun b => range (bzDim b)
  let Y y := ∑ i ∈ I, bzS i.1 i.2 * c i.1 i.2 * bzF i.1 i.2 y
  have R := bzF_rapid hb hg
  --> R : ∀ (b i : ℕ), Rapid (bzF b i)
  have rY : Rapid Y := .sum _ fun _ _ => (R _ _).const_mul _
  have e0 (b) : quad (bzDim b) (bzY b) (o b) = ∑ k ∈ range (bzDim b), x b k ^ 2 := by
    rw [quad_congr fun i hi j hj => bzY_eq hi hj, quad_sum]; /-> ⊢ ∑ a ∈ range (bzDim b), quad (bzDim b) (fun i j => bzS b i * bzl b a i * (bzS b j * bzl b a j)) (o b) = ∑ k ∈ range (bzDim b), x b k ^ 2 -/ simp only [quad_outer, sq, x]
  have e1 : ∫ y, Y y * u y = ∑ b ∈ range 4, ∑ k ∈ range (bzDim b), x b k ^ 2 := by
    rw [Calculus.integral_sum_mul _ _ fun i _ => ((R _ _).mul_slow hu.slow).integrable, sum_sigma]; refine sumr fun b _ => ?_
    --> b : ℕ;  x✝ : b < 4
    --> ⊢ ∑ s ∈ range (bzDim b), bzS ⟨b, s⟩.fst ⟨b, s⟩.snd * c ⟨b, s⟩.fst ⟨b, s⟩.snd * ∫ (x : Config 2), bzF ⟨b, s⟩.fst ⟨b, s⟩.snd x * u x = ∑ k ∈ range (bzDim b), x b k ^ 2
    simp only [c, mul_sum, sum_mul]; rw [sum_comm]; refine sumr fun k _ => ?_
    --> k : ℕ;  x✝ : k < bzDim b
    --> ⊢ ∑ x_1 ∈ range (bzDim b), bzS b x_1 * (x b k * bzl b k x_1) * ∫ (x : Config 2), bzF b x_1 x * u x = x b k ^ 2
    rw [sq]; refine .trans ?_ (mul_sum _ _ _).symm; /-> ⊢ … = ∑ i ∈ range (bzDim b), x b k * (bzS b i * bzl b k i * o b i) -/ exact sumr fun i _ => by simp only [o]; /-> i : ℕ;  x✝ : i < bzDim b  ⊢ bzS b i * (x b k * bzl b k i) * ∫ (x : Config 2), bzF b i x * u x = x b k * (bzS b i * bzl b k i * ∫ (x : Config 2), bzF b i x * u x) -/ ring
  have e2 : fB 1 Y Y ≤ ∑ b ∈ range 4, ∑ k ∈ range (bzDim b), x b k ^ 2 := by
    rw [fB_sum 1 I rY fun _ _ => R _ _, sum_sigma]; refine sum_le_sum fun b lb => ?_
    --> b : ℕ;  lb : b ∈ range 4
    --> ⊢ ∑ s ∈ range (bzDim b), bzS ⟨b, s⟩.fst ⟨b, s⟩.snd * c ⟨b, s⟩.fst ⟨b, s⟩.snd * fB 1 Y (bzF ⟨b, s⟩.fst ⟨b, s⟩.snd) ≤ ∑ k ∈ range (bzDim b), x b k ^ 2
    rw [mem_range] at lb
    --> lb : b < 4
    have this (i) : fB 1 Y (bzF b i) = ∑ j ∈ range (bzDim b), bzS b j * c b j * bzR b i j := by
      rw [fB_comm, fB_sum 1 I (R _ _) fun _ _ => R _ _, sum_sigma, sum_eq_single_of_mem b (mem_range.2 lb) fun d ld ne => by simp [bzF_orth hb hg h lb (mem_range.1 ld) ne.symm]]
      --> ⊢ ∑ s ∈ range (bzDim b), bzS ⟨b, s⟩.fst ⟨b, s⟩.snd * c ⟨b, s⟩.fst ⟨b, s⟩.snd * fB 1 (bzF b i) (bzF ⟨b, s⟩.fst ⟨b, s⟩.snd) = …
      simp only [bzR_eq hb hg h]
    simp only [this]
    --> ⊢ ∑ x ∈ range (bzDim b), bzS b x * c b x * ∑ j ∈ range (bzDim b), bzS b j * c b j * bzR b x j ≤ ∑ k ∈ range (bzDim b), x b k ^ 2
    have p1 := quad_le (h.2.2.1 b lb) (c b); have p2 := quad_le (h.2.2.2.2.1.2 b lb) (x b)
    --> p1 : quad (bzDim b) (fun i j => bzLam * (bzS b i * bzS b j * bzR b i j)) (c b) ≤ quad (bzDim b) (fun i j => ↑(bzRt b i j) - 1073741824) (c b)
    --> p2 : quad (bzDim b) (fun i j => bzG b (max i j) (min i j)) (x b) ≤ quad (bzDim b) (fun i j => if i = j then bzLam else 0) (x b)
    rw [quad_diagonal, ← mul_sum] at p2; rw [quad_mul] at p1
    --> p1 : bzLam * quad (bzDim b) (fun i j => bzS b i * bzS b j * bzR b i j) (c b) ≤ …
    --> p2 : quad (bzDim b) (fun i j => bzG b (max i j) (min i j)) (x b) ≤ bzLam * ∑ i ∈ range (bzDim b), x b i ^ 2
    refine le_of_mul_le_mul_left (le_trans (le_of_eq ?_) (p1.trans (le_trans (le_of_eq ?_) p2))) h.2.2.2.2.1.1
    --> ⊢ bzLam * … = bzLam * quad (bzDim b) (fun i j => bzS b i * bzS b j * bzR b i j) (c b)
    · congr 1; simp only [mul_sum]; /-> ⊢ ∑ x ∈ range (bzDim b), ∑ i ∈ range (bzDim b), bzS b x * c b x * (bzS b i * c b i * bzR b x i) = … -/ exact sumr fun i _ => sumr fun j _ => by ring
    --> ⊢ quad (bzDim b) (fun i j => ↑(bzRt b i j) - 1073741824) (c b) = quad (bzDim b) (fun i j => bzG b (max i j) (min i j)) (x b)
    · refine (quad_conj _ _ _).trans (sumr fun k lk => sumr fun l ll => ?_)
      --> k : ℕ;  lk : k < bzDim b;  l : ℕ;  ll : l < bzDim b
      --> ⊢ (x b k * ∑ i ∈ range (bzDim b), ∑ j ∈ range (bzDim b), bzl b k i * (↑(bzRt b i j) - 1073741824) * bzl b l j) * x b l = x b k * … k l * x b l
      beta_reduce; rw [max_comm, min_comm, bzG_eq h lb ll lk]; congr 2; simp only [mul_sum]; /-> ⊢ … = ∑ x ∈ range (bzDim b), ∑ i ∈ range (bzDim b), bzl b k x * (bzl b l i * (↑(bzRt b x i) - 1073741824)) -/ exact sumr fun i _ => sumr fun j _ => by ring
  have y : 2 * ∫ y, Y y * u y ≤ (∫ y, gsF 2 ‖y 0 - y 1‖ * u y ^ 2) + fB 1 Y Y := by
    have i : Integrable fun y => gsF 2 ‖y 0 - y 1‖ * u y ^ 2 := by fun_prop
    rw [← integral_const_mul, fB, ← integral_add i (fB_int 1 rY rY)]
    --> ⊢ ∫ (a : Config 2), 2 * (Y a * u a) ≤ ∫ (a : Config 2), gsF 2 ‖a 0 - a 1‖ * u a ^ 2 + kf 1 ‖a 0 - a 1‖ * (Y a * Y a)
    refine integral_mono_ae ((rY.mul_slow hu.slow).integrable.const_mul 2) (i.add (fB_int 1 rY rY)) ?_
    --> ⊢ (fun a => 2 * (Y a * u a)) ≤ᵐ[volume] fun a => gsF 2 ‖a 0 - a 1‖ * u a ^ 2 + kf 1 ‖a 0 - a 1‖ * (Y a * Y a)
    filter_upwards [ae_distinct] with y hy
    --> y : Config 2;  hy : ∀ (i j : Fin 2), i ≠ j → y i ≠ y j
    --> ⊢ 2 * (Y y * u y) ≤ gsF 2 ‖y 0 - y 1‖ * u y ^ 2 + kf 1 ‖y 0 - y 1‖ * (Y y * Y y)
    have := pointwise hk (norm_sub_pos_iff.2 (hy 0 1 (by simp)))
    --> this : 10 / ‖y 0 - y 1‖ ≤ epsH / ‖y 0 - y 1‖ ^ 2 + gsF 0 ‖y 0 - y 1‖ + ∑ i ∈ range 2, refQ i * kerF 0 (refS i) (‖y 0 - y 1‖ ^ 2) ∧ gsF 2 ‖y 0 - y 1‖ + kerF 0 0 (‖y 0 - y 1‖ ^ 2) - cShift ≤ 1 / ‖y 0 - y 1‖ ∧ 0 ≤ gsF 0 ‖y 0 - y 1‖ ∧ 0 ≤ gsF 2 ‖y 0 - y 1‖ ∧ 1 ≤ gsF 1 ‖y 0 - y 1‖ * gsF 0 ‖y 0 - y 1‖ ∧ 1 ≤ gsF 3 ‖y 0 - y 1‖ * gsF 2 ‖y 0 - y 1‖
    rw [sq]; /-> ⊢ 2 * (Y y * u y) ≤ gsF 2 ‖y 0 - y 1‖ * (u y * u y) + kf 1 ‖y 0 - y 1‖ * (Y y * Y y) -/ exact young this.2.2.2.1 this.2.2.2.2.2 _ _
  rw [sumr fun b _ => e0 b]; /-> ⊢ ∑ i ∈ range 4, ∑ k ∈ range (bzDim i), x i k ^ 2 ≤ ∫ (y : Config 2), gsF 2 ‖y 0 - y 1‖ * u y ^ 2 -/ linarith

def blockOf (w : ℕ → ℕ → ℕ → ℕ → ℝ) (b i j : ℕ) : ℝ :=
  if i < bzN (b % 2) ∧ j < bzN (b % 2) then 0.5 * (bzM (b % 2) i * bzM (b % 2) j) * pmAdd (b / 2)
    (w (bzI (b % 2) i) (bzJ (b % 2) i) (bzI (b % 2) j) (bzJ (b % 2) j)) (w (bzI (b % 2) i) (bzJ (b % 2) i) (bzJ (b % 2) j) (bzI (b % 2) j))
  else dlt b 0 * dlt i j

theorem bazley_pair (hk : Kern.Facts) (w : ℕ → ℕ → ℕ → ℕ → ℝ) (ws : ∀ p q r s, w q p s r = w p q r s)
    (wz : ∀ p < pbM, ∀ q < pbM, ∀ r < pbM, ∀ s < pbM, (pbPar p + pbPar q) % 2 ≠ (pbPar r + pbPar s) % 2 → w p q r s = 0)
    (ps : ∀ b < 4, psd (bzDim b) fun i j => bzY b i j - blockOf w b i j) {u : Config 2 → ℝ} (hu : Rapid u) :
    S4 pbM (fun p q r s => w p q r s * ((∫ y, oo p q y * u y) * ∫ y, oo r s y * u y)) + (∫ y, chi y * u y) * (∫ y, chi y * u y) ≤ ∫ y, gsF 2 ‖y 0 - y 1‖ * u y ^ 2 := by
  refine le_trans (le_of_eq ?_) ((sum_le_sum fun b lb => quad_le (ps b (mem_range.1 lb)) _).trans (bazley_Y hb hg h hk hu))
  --> ⊢ … = ∑ i ∈ range 4, quad (bzDim i) (blockOf w i) fun i_1 => ∫ (y : Config 2), bzF i i_1 y * u y
  obtain ⟨o, ho⟩ : ∃ o : ℕ → ℕ → ℝ, ∀ p q, ∫ y, oo p q y * u y = o p q := ⟨_, fun _ _ => rfl⟩
  have e (b i) : ∫ y, bzF b i y * u y = if i < bzN (b % 2) then o (bzI (b % 2) i) (bzJ (b % 2) i) + sgn (b / 2) * o (bzJ (b % 2) i) (bzI (b % 2) i) else dlt b 0 * ∫ y, chi y * u y := by
    have i (p q) := ((oo_rapid hb p q).mul_slow hu.slow).integrable
    --> i : ∀ (p q : ℕ), Integrable (fun x => oo p q x * u x) volume
    --> ⊢ ∫ (y : Config 2), bzF b i✝ y * u y = if i✝ < bzN (b % 2) then o (bzI (b % 2) i✝) (bzJ (b % 2) i✝) + sgn (b / 2) * o (bzJ (b % 2) i✝) (bzI (b % 2) i✝) else …
    unfold bzF; split <;> simp only [add_mul, mul_assoc]
    --> h✝ : i✝ < bzN (b % 2)
    --> ⊢ ∫ (y : Config 2), oo (bzI (b % 2) i✝) (bzJ (b % 2) i✝) y * u y + sgn (b / 2) * (oo (bzJ (b % 2) i✝) (bzI (b % 2) i✝) y * u y) = …
    · rw [integral_add (i _ _) ((i _ _).const_mul _), integral_const_mul, ho, ho]
    --> h✝ : ¬i✝ < bzN (b % 2)
    --> ⊢ ∫ (y : Config 2), dlt b 0 * (chi y * u y) = dlt b 0 * ∫ (y : Config 2), chi y * u y
    · rw [integral_const_mul]
  simp only [e, ho]; generalize ∫ y, chi y * u y = x; clear e ho
  --> x : ℝ
  --> ⊢ (S4 pbM fun p q r s => w p q r s * (o p q * o r s)) + x * x = ∑ x_1 ∈ range 4, quad (bzDim x_1) (blockOf w x_1) fun i => if i < bzN (x_1 % 2) then o (bzI (x_1 % 2) i) (bzJ (x_1 % 2) i) + sgn (x_1 / 2) * o (bzJ (x_1 % 2) i) (bzI (x_1 % 2) i) else dlt x_1 0 * x
  let B β s := ∑ i ∈ range (bzN β), ∑ j ∈ range (bzN β), (o (bzI β i) (bzJ β i) + sgn s * o (bzJ β i) (bzI β i)) * (0.5 * (bzM β i * bzM β j) *
    pmAdd s (w (bzI β i) (bzJ β i) (bzI β j) (bzJ β j)) (w (bzI β i) (bzJ β i) (bzJ β j) (bzI β j))) * (o (bzI β j) (bzJ β j) + sgn s * o (bzJ β j) (bzI β j))
  have l : S4 pbM (fun p q r s => w p q r s * (o p q * o r s)) = ∑ β ∈ range 2, (B β 0 + B β 1) := by
    change S2 pbM (fun p q => S2 pbM _) = _
    --> ⊢ (S2 pbM fun p q => S2 pbM fun r s => w p q r s * (o p q * o r s)) = ∑ β ∈ range 2, (B β 0 + B β 1)
    rw [sum_pairs' h]; refine sumr fun β hβ => ?_
    --> β : ℕ;  hβ : β < 2
    --> ⊢ ∑ i ∈ range (bzN β), bzM β i * ((S2 pbM fun r s => w (bzI β i) (bzJ β i) r s * (o (bzI β i) (bzJ β i) * o r s)) + S2 pbM fun r s => w (bzJ β i) (bzI β i) r s * (o (bzJ β i) (bzI β i) * o r s)) = B β 0 + B β 1
    simp only [B, sum_pairs' h, ← sum_add_distrib]; refine sumr fun i hi => ?_
    --> i : ℕ;  hi : i < bzN β  ⊢ (long)
    have a := h.2.1 β hβ i hi
    --> a : bzI β i < pbM ∧ bzJ β i < bzI β i + 1 ∧ (pbPar (bzI β i) + pbPar (bzJ β i)) % 2 = β ∧ bzPos (bzI β i) (bzJ β i) = i
    --> ⊢ (long)
    rw [sum_eq_single_of_mem β (mem_range.2 hβ), mul_sum]
    · refine sumr fun j _ => ?_
      --> j : ℕ;  x✝ : j < bzN β  ⊢ (long)
      simp only [ws (bzI β i) (bzJ β i), pmAdd, sgn, if_true, one_ne_zero, if_false]; ring
    · refine fun γ hγ ne => sum_eq_zero fun j hj => ?_
      --> γ : ℕ;  hγ : γ ∈ range 2;  ne : γ ≠ β;  j : ℕ;  hj : j ∈ range (bzN γ)
      --> ⊢ bzM γ j * (w (bzI β i) (bzJ β i) (bzI γ j) (bzJ γ j) * (o (bzI β i) (bzJ β i) * o (bzI γ j) (bzJ γ j)) + w (bzI β i) (bzJ β i) (bzJ γ j) (bzI γ j) * (o (bzI β i) (bzJ β i) * o (bzJ γ j) (bzI γ j))) + bzM γ j * (w (bzJ β i) (bzI β i) (bzI γ j) (bzJ γ j) * (o (bzJ β i) (bzI β i) * o (bzI γ j) (bzJ γ j)) + w (bzJ β i) (bzI β i) (bzJ γ j) (bzI γ j) * (o (bzJ β i) (bzI β i) * o (bzJ γ j) (bzI γ j))) = 0
      have b := h.2.1 γ (mem_range.1 hγ) j (mem_range.1 hj)
      --> b : bzI γ j < pbM ∧ bzJ γ j < bzI γ j + 1 ∧ (pbPar (bzI γ j) + pbPar (bzJ γ j)) % 2 = γ ∧ bzPos (bzI γ j) (bzJ γ j) = j
      rw [wz, wz, wz, wz] <;> first | omega | simp
  rw [l, sumr (n := 4) (g := fun b => B (b % 2) (b / 2) + dlt b 0 * x * dlt b 0 * (dlt b 0 * x))]
  --> ⊢ ∑ β ∈ range 2, (B β 0 + B β 1) + x * x = ∑ i ∈ range 4, (B (i % 2) (i / 2) + dlt i 0 * x * dlt i 0 * (dlt i 0 * x))
  · simp [sum_range_succ, dlt_eq]; /-> ⊢ B 0 0 + B 0 1 + (B 1 0 + B 1 1) + x * x = B 0 0 + x * x + B 1 0 + B 0 1 + B 1 1 -/ ring
  --> ⊢ ∀ i < 4, (quad (bzDim i) (blockOf w i) fun i_1 => if i_1 < bzN (i % 2) then o (bzI (i % 2) i_1) (bzJ (i % 2) i_1) + sgn (i / 2) * o (bzJ (i % 2) i_1) (bzI (i % 2) i_1) else dlt i 0 * x) = B (i % 2) (i / 2) + dlt i 0 * x * dlt i 0 * (dlt i 0 * x)
  · intro b _
    --> b : ℕ;  a✝ : b < 4
    --> ⊢ (quad (bzDim b) (blockOf w b) fun i => if i < bzN (b % 2) then o (bzI (b % 2) i) (bzJ (b % 2) i) + sgn (b / 2) * o (bzJ (b % 2) i) (bzI (b % 2) i) else dlt b 0 * x) = B (b % 2) (b / 2) + dlt b 0 * x * dlt b 0 * (dlt b 0 * x)
    simp only [quad, bzDim, sum_range_succ, B]; congr 1
    · refine sumr fun i hi => ?_
      --> i : ℕ;  hi : i < bzN (b % 2)  ⊢ (long)
      rw [blockOf, if_neg (c := _ ∧ _) (by omega), dlt_eq i, if_neg hi.ne, mul_zero, mul_zero, zero_mul, add_zero]
      exact sumr fun j hj => by simp only [blockOf, hi, hj, and_self, if_true]
    · rw [sum_eq_zero fun j hj => by simp [blockOf, dlt_eq, (mem_range.1 hj).ne']]; simp [blockOf, dlt_eq]

end HN
end
end

-- Module Low
def Low.Facts : Prop :=
  (∀ «b» : ℕ, «b» < (2 : ℕ) → (((Numerics.«obP» «b») = (Numerics.«pbN» «b»)) ∧ ((∀ «m» : ℕ, «m» < (Numerics.«pbN» «b») → (∀ «k» : ℕ, «k» < (4 : ℕ) → ((Numerics.«obB» «b» «m» «k») = (Numerics.«pbB» «m» «k»)))) ∧ (Numerics.psd (Numerics.«pbN» «b») fun «m» «n» : ℕ => … (the rest restates the numerics in Lean)
section
noncomputable section
namespace HN
open QM Finset Numerics set_option maxHeartbeats 200000

structure LowFacts : Prop where
  k : Kern.Facts
  c : Count.Facts
  o : One.Facts
  b : PBas.Facts
  a : Act.Facts
  s : Sos.Facts
  g : Gem.Facts
  z : Baz.Facts
  l : Low.Facts
variable (h : LowFacts)
include h

theorem one_orb {u} (hu : Test u) : S2 pbM (fun p q => zH p q * ((∫ y, pbo p y * u y) * ∫ y, pbo q y * u y)) ≤ form₁ oneV u u := by
  refine le_trans ?_ (one_body h.k h.c h.o hu)
  --> ⊢ … ≤ ∑ β ∈ range 2, quad (obP β) (obH β) fun m => ∫ (y : Space), pairG β (obB β m) y * u y
  have e (β) (hβ : β < 2) (p) : ∑ m ∈ range (pbN β), loO β p m * ∫ y, pairG β (obB β m) y * u y = if pbPar p = β then ∫ y, pbo p y * u y else 0 := by
    unfold loO; split_ifs with e; swap; /-> e : ¬pbPar p = β  ⊢ ∑ x ∈ range (pbN β), 0 * ∫ (y : Space), pairG β (obB β x) y * u y = 0 -/ simp
    --> e : pbPar p = β
    --> ⊢ ∑ x ∈ range (pbN β), pbO p x * ∫ (y : Space), pairG β (obB β x) y * u y = ∫ (y : Space), pbo p y * u y
    subst e
    --> hβ : pbPar p < 2
    --> ⊢ ∑ x ∈ range (pbN (pbPar p)), pbO p x * ∫ (y : Space), pairG (pbPar p) (obB (pbPar p) x) y * u y = ∫ (y : Space), pbo p y * u y
    refine .trans (sumr fun m hm => ?_) (Calculus.integral_sum_mul _ _ fun m hm => ((pba_trial h.b (pblo hβ (mem_range.1 hm)).1).rapid.mul_slow hu.slow).integrable).symm
    --> m : ℕ;  hm : m < pbN (pbPar p)
    --> ⊢ pbO p m * ∫ (y : Space), pairG (pbPar p) (obB (pbPar p) m) y * u y = pbO p m * ∫ (x : Space), pba (pbPar p * pbN0 + m) x * u x
    have := (h.l.1 _ hβ).2.1 m hm
    --> this : ∀ k < 4, obB (pbPar p) m k = pbB m k
    simp [pba_eq h.b hβ hm, pairG, this]
  refine le_trans (le_of_eq ?_) ((sum_le_sum fun β hβ => quad_le (h.l.1 β (mem_range.1 hβ)).2.2 fun m => ∫ y, pairG β (obB β m) y * u y).trans_eq
    (sumr fun β hβ => by rw [(h.l.1 β hβ).1]))
  --> ⊢ … = ∑ i ∈ range 2, quad (pbN i) (fun i_1 j => ∑ p ∈ range pbM, loO i p i_1 * loHO i p j) fun m => ∫ (y : Space), pairG i (obB i m) y * u y
  simp only [quad_sum, quad_outer]; rw [sum_comm]; refine sumr fun p hp => ?_
  --> p : ℕ;  hp : p < pbM
  --> ⊢ ∑ q ∈ range pbM, (fun p q => …) p q = ∑ x ∈ range 2, (∑ i ∈ range (pbN x), loO x p i * ∫ (y : Space), pairG x (obB x i) y * u y) * ∑ i ∈ range (pbN x), loHO x p i * ∫ (y : Space), pairG x (obB x i) y * u y
  rw [sum_eq_single_of_mem (pbPar p) (mem_range.2 (pbPar_lt p)) fun β hβ ne => by rw [e β (mem_range.1 hβ), if_neg ne.symm, zero_mul], e _ (pbPar_lt p), if_pos rfl]
  --> ⊢ … = (∫ (y : Space), pbo p y * u y) * ∑ i ∈ range (pbN (pbPar p)), loHO (pbPar p) p i * ∫ (y : Space), pairG (pbPar p) (obB (pbPar p) i) y * u y
  simp only [loHO, sum_mul]; rw [sum_comm, mul_sum]; refine sumr fun q hq => ?_
  --> q : ℕ;  hq : q < pbM
  --> ⊢ … = (∫ (y : Space), pbo p y * u y) * ∑ x ∈ range (pbN (pbPar p)), zH p q * loO (pbPar p) q x * ∫ (y : Space), pairG (pbPar p) (obB (pbPar p) x) y * u y
  simp only [mul_assoc, ← mul_sum, e _ (pbPar_lt p)]
  --> ⊢ … = (∫ (y : Space), pbo p y * u y) * (zH p q * if pbPar q = pbPar p then ∫ (y : Space), pbo q y * u y else 0)
  rcases h.l.2.1 p hp q hq with z | z
  --> z : pbPar p = pbPar q
  · rw [if_pos z.symm]; /-> ⊢ … = (∫ (y : Space), pbo p y * u y) * (zH p q * ∫ (y : Space), pbo q y * u y) -/ ring
  --> z : zH p q = 0 ∧ ∀ t < 2, zX t p q = 0
  · simp [z.1]

theorem zW_zero {t} (ht : t < 2) {p q r s} (hp : p < pbM) (hr : r < pbM) (ne : (pbPar p + pbPar q) % 2 ≠ (pbPar r + pbPar s) % 2) : zW t p q r s = 0 := by
  have a : zF2 t p q r s = 0 := ite_eq_right_iff.2 fun c => (h.l.2.2.1 t ht p c.1 q c.2.1 r c.2.2.1 s c.2.2.2).resolve_left ne
  have b : (if q = s then zX t p r else 0) = 0 := ite_eq_right_iff.2 fun c => ((h.l.2.1 p hp r hr).resolve_left (by subst c; omega)).2 t ht
  have z (g p q r s) (n : (pbPar p + pbPar q) % 2 ≠ (pbPar r + pbPar s) % 2) : zZ g p q r s = 0 := if_neg n
  rw [zW, a, b, z, z, z, z] <;> first | omega | simp

theorem energy_ge {N up t : ℕ} (ht : t < 2) (hN : 9 - t = N) {ψ : Config N → ℝ} (hψ : Test ψ) (hP : Pauli up ψ) (n1 : ∫ x, ψ x ^ 2 = 1) (m : Modes)
    (hm : ∀ σ, ∀ p < pbM, m.a σ p = Fock.destroy σ (pbo p)) (hs : Fock.embed up ψ ∈ m.sec (5 + t) (4 - 2 * t)) (hc : t = 0 → m.Conds (Fock.embed up ψ)) :
    loE t ≤ (molecule N up nuclei).energy ψ := by
  have R := hψ.rapid
  --> R : Rapid ψ
  have o (p) := (pbo_trial h.b p).rapid
  --> o : ∀ (p : ℕ), Rapid (pbo p)
  have sos := m.sos h.a h.s ht hs (by simpa only [Fock.inner_embed hP R R, sq] using n1) hc
  --> sos : 0 ≤ ((zC t + S2 pbM fun p q => zH p q * m.γ (Fock.embed up ψ) p q) + 1.01 * S2 pbM fun p q => gemR p * gemR q * m.γ (Fock.embed up ψ) p q) + S4 pbM fun p q r s => zW t p q r s * m.D (Fock.embed up ψ) p q r s
  generalize hΨ : Fock.embed up ψ = Ψ at sos
  --> Ψ : Fock;  hΨ : Fock.embed up ψ = Ψ
  --> sos : 0 ≤ ((zC t + S2 pbM fun p q => zH p q * m.γ Ψ p q) + 1.01 * S2 pbM fun p q => gemR p * gemR q * m.γ Ψ p q) + S4 pbM fun p q r s => zW t p q r s * m.D Ψ p q r s
  have eγ (p) (hp : p < pbM) (q) (hq : q < pbM) : m.γ Ψ p q = ∑ i, rdm₁ ψ i (pbo p) (pbo q) := by
    rw [sum_by_spin up, sum_range, ← hΨ]; /-> ⊢ m.γ (Fock.embed up ψ) p q = ∑ i, ∑ i with spin up i = ↑i, rdm₁ ψ i (pbo p) (pbo q) -/ simp only [Modes.γ, hm _ _ hp, hm _ _ hq, Fock.inner_destroy₁ _ hP R (o _) (o _), spinRdm₁]
  have eD (p) (hp : p < pbM) (q) (hq : q < pbM) (r) (hr : r < pbM) (s) (hs : s < pbM) : m.D Ψ p q r s = ∑ i, ∑ j ∈ Iio i, (rdm₂ ψ i j (oo p q) (oo r s) + rdm₂ ψ j i (oo p q) (oo r s)) := by
    rw [sum_pairs_by_spin up fun i j => rdm₂ ψ i j (oo p q) (oo r s), ← hΨ]
    --> ⊢ m.D (Fock.embed up ψ) p q r s = ∑ s_1 ∈ range 2, ∑ t ∈ range 2, ∑ i with spin up i = s_1, ∑ j with spin up j = t ∧ j ≠ i, rdm₂ ψ i j (oo p q) (oo r s)
    simp only [sum_range, Modes.D, hm _ _ hp, hm _ _ hq, hm _ _ hr, hm _ _ hs, Fock.inner_destroy₂ _ _ hP R (o _) (o _) (o _) (o _)]; /-> ⊢ ∑ x, ∑ x_1, spinRdm₂ up ψ (↑x) (↑x_1) (pbo p) (pbo q) (pbo r) (pbo s) = ∑ i, ∑ i_1, ∑ i with spin up i = ↑i, ∑ j with spin up j = ↑i_1 ∧ j ≠ i, rdm₂ ψ i j (oo p q) (oo r s) -/ rfl
  have b1 : S2 pbM (fun p q => zH p q * m.γ Ψ p q) ≤ ∑ i, ((∫ x, gradSqOf i ψ x) / 2 + ∫ x, oneV (x i) * ψ x ^ 2) := by
    rw [S2_congr fun p hp q hq => by rw [eγ p hp q hq]]
    --> ⊢ (S2 pbM fun p q => zH p q * ∑ i, rdm₁ ψ i (pbo p) (pbo q)) ≤ …
    simp only [S2, mul_sum, sum_comm (s := range pbM) (t := (univ : Finset (Fin N)))]
    --> ⊢ ∑ y, ∑ x ∈ range pbM, ∑ x_1 ∈ range pbM, zH x x_1 * rdm₁ ψ y (pbo x) (pbo x_1) ≤ …
    refine sum_le_sum fun i _ => ?_
    --> i : Fin N;  x✝ : i ∈ univ
    --> ⊢ ∑ x ∈ range pbM, ∑ x_1 ∈ range pbM, zH x x_1 * rdm₁ ψ i (pbo x) (pbo x_1) ≤ … + …
    simpa using lift₁ (t := range pbM) (M := fun p q => -zH p q) (e := 0) (f := pbo) hψ i oneV_weight (fun p _ => (o p).slow.weight) fun u hu => by simpa [S2] using one_orb h hu
  have b2 {i j} (ne : i ≠ j) : S4 pbM (fun p q r s => loW t p q r s * rdm₂ ψ i j (oo p q) (oo r s)) + rdm₂ ψ i j chi chi ≤ ∫ x, gsF 2 ‖x i - x j‖ * ψ x ^ 2 := by
    let S := Slice.several ![i, j] (Slice.injective_pair ne)
    have c := (chi_rapid h.b h.g).slow.weight
    --> c : Weight chi
    have := ((Slice.Lifts.sum (range pbM) fun p _ => .sum (range pbM) fun q _ => .sum (range pbM) fun r _ => .sum (range pbM) fun s _ =>
      (S.lifts_overlaps R (oo_rapid h.b p q).slow.weight (oo_rapid h.b r s).slow.weight).const_mul (loW t p q r s)).add (S.lifts_overlaps R c c)).le
      (S.lifts_mean (v := fun y => gsF 2 ‖y 0 - y 1‖) R (by fun_prop)) fun x =>
        bazley_pair h.b h.g h.z h.k (loW t) (fun _ _ _ _ => add_comm ..) (fun p hp q hq r hr s hs ne => by
          --> x : Config N;  p : ℕ;  hp : p < pbM;  q : ℕ;  hq : q < pbM;  r : ℕ;  hr : r < pbM;  s : ℕ
          --> hs : s < pbM;  ne : (pbPar p + pbPar q) % 2 ≠ (pbPar r + pbPar s) % 2  ⊢ loW t p q r s = 0
          rw [loW, zW_zero h ht hp hr ne, zW_zero h ht hq hs (by omega), add_zero]) (h.l.2.2.2.1 t ht) (S.test hψ x).rapid
    --> this : ∑ a ∈ range pbM, ∑ a_1 ∈ range pbM, ∑ a_2 ∈ range pbM, ∑ a_3 ∈ range pbM, loW t a a_1 a_2 a_3 * S.rdm ψ (oo a a_1) (oo a_2 a_3) + S.rdm ψ chi chi ≤ ∫ (x : Config N), gsF 2 ‖S.get x 0 - S.get x 1‖ * ψ x ^ 2
    simpa [S, S4] using this
  have b2 := sum_le_sum (s := univ) fun i _ => sum_le_sum (s := Iio i) fun j hj => add_le_add (b2 (mem_Iio.1 hj).ne') ((b2 (mem_Iio.1 hj).ne).trans_eq
    (show _ = ∫ x, gsF 2 ‖x i - x j‖ * ψ x ^ 2 by congr 1; ext x; /-> x : Config N  ⊢ gsF 2 ‖x j - x i‖ * ψ x ^ 2 = gsF 2 ‖x i - x j‖ * ψ x ^ 2 -/ rw [norm_sub_rev]))
  --> b2 : ∑ i, ∑ i_1 < i, ((S4 pbM fun p q r s => loW t p q r s * rdm₂ ψ i i_1 (oo p q) (oo r s)) + rdm₂ ψ i i_1 chi chi + ((S4 pbM fun p q r s => loW t p q r s * rdm₂ ψ i_1 i (oo p q) (oo r s)) + rdm₂ ψ i_1 i chi chi)) ≤ ∑ i, ∑ i_1 < i, ((∫ (x : Config N), gsF 2 ‖x i - x i_1‖ * ψ x ^ 2) + ∫ (x : Config N), gsF 2 ‖x i - x i_1‖ * ψ x ^ 2)
  have e2 : 2 * S4 pbM (fun p q r s => zW t p q r s * m.D Ψ p q r s) = ∑ i, ∑ j ∈ Iio i, (S4 pbM (fun p q r s => loW t p q r s * rdm₂ ψ i j (oo p q) (oo r s)) +
      S4 pbM fun p q r s => loW t p q r s * rdm₂ ψ j i (oo p q) (oo r s)) := by
    trans S4 pbM fun p q r s => loW t p q r s * m.D Ψ p q r s
    --> ⊢ (2 * S4 pbM fun p q r s => zW t p q r s * m.D Ψ p q r s) = S4 pbM fun p q r s => loW t p q r s * m.D Ψ p q r s
    · rw [two_mul]; conv_lhs => arg 2; rw [S4_12, S4_34]
      --> ⊢ ((S4 pbM …) + S4 pbM fun p q r s => zW t q p s r * m.D Ψ q p s r) = …
      simp only [S4, ← sum_add_distrib]; refine S4_congr fun p _ q _ r _ s _ => ?_
      --> p : ℕ;  x✝³ : p < pbM;  q : ℕ;  x✝² : q < pbM;  r : ℕ;  x✝¹ : r < pbM;  s : ℕ;  x✝ : s < pbM
      --> ⊢ zW t p q r s * m.D Ψ p q r s + zW t q p s r * m.D Ψ q p s r = loW t p q r s * m.D Ψ p q r s
      rw [loW, add_mul]; congr 2; rw [Modes.D, sum_comm]; /-> ⊢ ∑ y, ∑ x, inner ℝ ((m.a y p) ((m.a x q) Ψ)) ((m.a y r) ((m.a x s) Ψ)) = m.D Ψ p q r s -/ simp only [Modes.D, m.aa _ p _ q, m.aa _ r _ s, inner_neg_neg]
    --> ⊢ (S4 pbM fun p q r s => loW t p q r s * m.D Ψ p q r s) = …
    · rw [S4_congr fun p hp q hq r hr s hs => by rw [eD p hp q hq r hr s hs]]
      --> ⊢ (S4 pbM fun p q r s => loW t p q r s * ∑ i, ∑ j < i, (rdm₂ ψ i j (oo p q) (oo r s) + rdm₂ ψ j i (oo p q) (oo r s))) = …
      simp only [S4, ← sum_add_distrib, mul_sum, mul_add, sum_comm (s := range pbM) (t := (univ : Finset (Fin N))), sum_comm (s := range pbM) (t := Iio (_ : Fin N))]
  have e3 : ∑ i, ∑ j ∈ Iio i, (rdm₂ ψ i j chi chi + rdm₂ ψ j i chi chi) = ∑ s ∈ range 2, ∑ t ∈ range 2, pairRdm up ψ s t chi chi := sum_pairs_by_spin up fun i j => rdm₂ ψ i j chi chi
  have p0 (s) : 0 ≤ pairRdm up ψ s s chi chi := sum_nonneg fun i _ => sum_nonneg fun j hj => by
    --> s : ℕ;  i : Fin N;  x✝ : i ∈ {i | spin up i = s};  j : Fin N;  hj : j ∈ {j | spin up j = s ∧ j ≠ i}
    --> ⊢ 0 ≤ rdm₂ ψ i j chi chi
    have c := (chi_rapid h.b h.g).slow.weight
    --> c : Weight chi
    rw [← Slice.pair_rdm (Slice.injective_pair (mem_filter.1 hj).2.2.symm), ← (Slice.lifts_overlaps _ R c c).2]
    --> ⊢ 0 ≤ ∫ (x : Config N), (fun u => (∫ (y : Config 2), chi y * u y) * ∫ (y : Config 2), chi y * u y) fun y => ψ ((Slice.several ![i, j] ⋯).put x y) ∂(Slice.several ![i, j] ⋯).rest
    exact integral_nonneg fun _ => mul_self_nonneg _
  have ho {s t} (ne : s ≠ t) := hole_AFR hP hψ n1 (o 0) (by simpa using (pborb h.b).overlap 0 h.g.1.2.2 0 h.g.1.2.2) ne (chi_AFR h.b h.g)
  --> ho : ∀ {s t : ℕ}, s ≠ t → spinRdm₁ up ψ t (red (pbo 0) chi) (red (pbo 0) chi) + spinRdm₁ up ψ s (red (pbo 0) (sw chi)) (red (pbo 0) (sw chi)) ≤ (∫ (y : Config 2), chi y * chi y) + pairRdm up ψ s t chi chi
  simp only [chi_sw, show ∫ y, chi y * chi y = gemS 0 by simpa [fB, kf] using gemS_eq h.b h.g (e := 0) (by omega)] at ho
  --> ho : ∀ {s t : ℕ}, s ≠ t → … + spinRdm₁ up ψ s (red (pbo 0) chi) (red (pbo 0) chi) ≤ gemS 0 + pairRdm up ψ s t chi chi
  have rr := red_rapid (o 0) (chi_rapid h.b h.g)
  --> rr : Rapid (red (pbo 0) chi)
  have rf := Rapid.sum (range pbM) fun p _ => (o p).const_mul (gemR p)
  --> rf : Rapid fun x => ∑ i ∈ range pbM, gemR i * pbo i x
  have ne (σ : Fin 2) : 1.01 * S2 pbM (fun p q => gemR p * gemR q * inner ℝ (m.a σ p Ψ) (m.a σ q Ψ)) - (100 * gemRR - 202 * ∑ p ∈ range pbM, gemR p * gemF 0 0 p + 102.01 * ∑ p ∈ range pbM, gemR p * gemR p) ≤
      spinRdm₁ up ψ σ (red (pbo 0) chi) (red (pbo 0) chi) := by
    refine le_of_eq_of_le ?_ (hole_near hP hψ n1 σ rr rf)
    --> ⊢ … = (1.01 * spinRdm₁ up ψ (↑σ) (fun x => ∑ i ∈ range pbM, gemR i * pbo i x) fun x => ∑ i ∈ range pbM, gemR i * pbo i x) - (((100 * ∫ (y : Space), red (pbo 0) chi y * red (pbo 0) chi y) - 202 * ∫ (y : Space), (∑ i ∈ range pbM, gemR i * pbo i y) * red (pbo 0) chi y) + 102.01 * ∫ (y : Space), (∑ i ∈ range pbM, gemR i * pbo i y) * ∑ i ∈ range pbM, gemR i * pbo i y)
    rw [gemRR_eq h.b h.g, ← Fock.inner_destroy₁ _ hP R rf rf, Fock.destroy_sum _ _ fun p _ => o p, Fock.inner_sum_sum, hΨ,
      integral_sum_mul_sum _ _ _ _ fun p _ q _ => ((o p).mul_slow (o q).slow).integrable, Calculus.integral_sum_mul _ _ fun p _ => ((o p).mul_slow rr.slow).integrable]
    --> ⊢ … = 1.01 * ∑ i ∈ range pbM, ∑ j ∈ range pbM, gemR i * inner ℝ ((Fock.destroy (↑σ) (pbo i)) Ψ) ((Fock.destroy (↑σ) (pbo j)) Ψ) * gemR j - ((100 * gemRR - 202 * ∑ i ∈ range pbM, gemR i * ∫ (x : Space), pbo i x * red (pbo 0) chi x) + 102.01 * ∑ i ∈ range pbM, ∑ j ∈ range pbM, (gemR i * ∫ (x : Space), pbo i x * pbo j x) * gemR j)
    refine congrArg₂ _ (congrArg _ (S2_congr fun p hp q hq => ?_)) (congrArg₂ _ (congrArg _ (congrArg _ (sumr fun p hp => ?_))) (congrArg _ (sumr fun p hp => ?_)))
    --> p : ℕ;  hp : p < pbM;  q : ℕ;  hq : q < pbM
    --> ⊢ … = gemR p * inner ℝ ((Fock.destroy (↑σ) (pbo p)) Ψ) ((Fock.destroy (↑σ) (pbo q)) Ψ) * gemR q
    · rw [hm _ _ hp, hm _ _ hq]; /-> ⊢ gemR p * gemR q * … = gemR p * inner ℝ ((Fock.destroy (↑σ) (pbo p)) Ψ) ((Fock.destroy (↑σ) (pbo q)) Ψ) * gemR q -/ ring
    --> p : ℕ;  hp : p < pbM  ⊢ gemR p * gemF 0 0 p = gemR p * ∫ (x : Space), pbo p x * red (pbo 0) chi x
    · rw [red_inner h.b h.g (chi_rapid h.b h.g), gemF_eq h.b h.g (by omega) h.g.1.2.2 hp]
    --> p : ℕ;  hp : p < pbM
    --> ⊢ gemR p * gemR p = ∑ j ∈ range pbM, (gemR p * ∫ (x : Space), pbo p x * pbo j x) * gemR j
    · rw [sumr fun q hq => by rw [(pborb h.b).overlap p hp q hq]]; /-> ⊢ gemR p * gemR p = ∑ i ∈ range pbM, (gemR p * if p = i then 1 else 0) * gemR i -/ simp [hp]
  have en : eZero N + ∑ i, ((∫ x, gradSqOf i ψ x) / 2 + ∫ x, oneV (x i) * ψ x ^ 2) + ∑ i, ∑ j ∈ Iio i, ∫ x, gsF 2 ‖x i - x j‖ * ψ x ^ 2 ≤ (molecule N up nuclei).energy ψ := by
    have W := (regular_molecule N up nuclei).weight
    --> W : Weight (molecule N up nuclei).potential
    have w (i : Fin N) : Weight fun x : Config N => oneV (x i) := oneV_weight.comp (.apply i)
    have := integral_mono_ae (f := fun x => (eZero N + ∑ i, oneV (x i) + ∑ i, ∑ j ∈ Iio i, gsF 2 ‖x i - x j‖) * ψ x ^ 2) (by fun_prop) (Energy.integrable W hψ.trial)
      ((onsager_ae h.k N).mono fun x hx => mul_le_mul_of_nonneg_right hx (sq_nonneg _))
    --> this : ∫ (x : Config N), (eZero N + ∑ i, oneV (x i) + ∑ i, ∑ j < i, gsF 2 ‖x i - x j‖) * ψ x ^ 2 ≤ ∫ (x : Config N), (molecule N up nuclei).potential x * ψ x ^ 2
    simp only [add_mul, sum_mul] at this
    --> this : ∫ (x : Config N), eZero N * ψ x ^ 2 + ∑ i, oneV (x i) * ψ x ^ 2 + ∑ x_1, ∑ i < x_1, gsF 2 ‖x x_1 - x i‖ * ψ x ^ 2 ≤ …
    simp (disch := fun_prop) only [integral_add, integral_finsetSum, integral_const_mul, n1] at this
    --> this : (eZero N * 1 + ∑ i, ∫ (a : Config N), oneV (a i) * ψ a ^ 2) + ∑ x, ∑ i < x, ∫ (a : Config N), gsF 2 ‖a x - a i‖ * ψ a ^ 2 ≤ …
    rw [energy_eq W hψ.trial, sum_add_distrib]; simp only [show ∀ i, (molecule N up nuclei).mass i = 1 from fun _ => rfl, mul_one]; /-> ⊢ eZero N + (∑ x, (∫ (x_1 : Config N), gradSqOf x ψ x_1) / 2 + ∑ x, ∫ (x_1 : Config N), oneV (x_1 x) * ψ x_1 ^ 2) + … ≤ ∑ x, (∫ (x_1 : Config N), gradSqOf x ψ x_1) / 2 + ∫ (x : Fin N → Space), (molecule N up nuclei).potential x * ψ x ^ 2 -/ linarith
  have n0 := ne 0; have n1 := ne 1
  --> n0 : (1.01 * S2 pbM fun p q => gemR p * gemR q * inner ℝ ((m.a 0 p) Ψ) ((m.a 0 q) Ψ)) - (100 * gemRR - 202 * ∑ p ∈ range pbM, gemR p * gemF 0 0 p + 102.01 * ∑ p ∈ range pbM, gemR p * gemR p) ≤ spinRdm₁ up ψ (↑0) (red (pbo 0) chi) (red (pbo 0) chi)
  --> n1 : (1.01 * S2 pbM fun p q => gemR p * gemR q * inner ℝ ((m.a 1 p) Ψ) ((m.a 1 q) Ψ)) - (100 * gemRR - 202 * ∑ p ∈ range pbM, gemR p * gemF 0 0 p + 102.01 * ∑ p ∈ range pbM, gemR p * gemR p) ≤ spinRdm₁ up ψ (↑1) (red (pbo 0) chi) (red (pbo 0) chi)
  simp only [Modes.γ, Fin.sum_univ_two, S2, mul_add (gemR _ * _), sum_add_distrib, sum_range_succ, sum_range_zero, Fin.val_zero, Fin.val_one] at sos n0 n1 b2 e2 e3 b1 en
  --> sos : 0 ≤ zC t + ∑ x ∈ range pbM, ∑ x_1 ∈ range pbM, zH x x_1 * (inner ℝ ((m.a 0 x) Ψ) ((m.a 0 x_1) Ψ) + inner ℝ ((m.a 1 x) Ψ) ((m.a 1 x_1) Ψ)) + 1.01 * (∑ x ∈ range pbM, ∑ x_1 ∈ range pbM, gemR x * gemR x_1 * inner ℝ ((m.a 0 x) Ψ) ((m.a 0 x_1) Ψ) + ∑ x ∈ range pbM, ∑ x_1 ∈ range pbM, gemR x * gemR x_1 * inner ℝ ((m.a 1 x) Ψ) ((m.a 1 x_1) Ψ)) + …
  --> n0 : 1.01 * ∑ x ∈ range pbM, ∑ x_1 ∈ range pbM, gemR x * gemR x_1 * inner ℝ ((m.a 0 x) Ψ) ((m.a 0 x_1) Ψ) - … ≤ spinRdm₁ up ψ 0 (red (pbo 0) chi) (red (pbo 0) chi)
  --> n1 : 1.01 * ∑ x ∈ range pbM, ∑ x_1 ∈ range pbM, gemR x * gemR x_1 * inner ℝ ((m.a 1 x) Ψ) ((m.a 1 x_1) Ψ) - … ≤ spinRdm₁ up ψ 1 (red (pbo 0) chi) (red (pbo 0) chi)
  --> b2 : (∑ x, ∑ x_1 < x, S4 pbM fun p q r s => loW t p q r s * rdm₂ ψ x x_1 (oo p q) (oo r s)) + ∑ x, ∑ x_1 < x, rdm₂ ψ x x_1 chi chi + ((∑ x, ∑ x_1 < x, S4 pbM fun p q r s => loW t p q r s * rdm₂ ψ x_1 x (oo p q) (oo r s)) + ∑ x, ∑ x_1 < x, rdm₂ ψ x_1 x chi chi) ≤ (∑ x, ∑ x_1 < x, ∫ (x_2 : Config N), gsF 2 ‖x_2 x - x_2 x_1‖ * ψ x_2 ^ 2) + ∑ x, ∑ x_1 < x, ∫ (x_2 : Config N), gsF 2 ‖x_2 x - x_2 x_1‖ * ψ x_2 ^ 2
  --> e2 : … = (∑ x, ∑ x_1 < x, S4 pbM fun p q r s => loW t p q r s * rdm₂ ψ x x_1 (oo p q) (oo r s)) + ∑ x, ∑ x_1 < x, S4 pbM fun p q r s => loW t p q r s * rdm₂ ψ x_1 x (oo p q) (oo r s)
  --> e3 : ∑ x, ∑ x_1 < x, rdm₂ ψ x x_1 chi chi + ∑ x, ∑ x_1 < x, rdm₂ ψ x_1 x chi chi = 0 + 0 + 0 + (0 + pairRdm up ψ 0 0 chi chi + pairRdm up ψ 1 0 chi chi) + (0 + pairRdm up ψ 0 1 chi chi + pairRdm up ψ 1 1 chi chi)
  --> b1 : ∑ x ∈ range pbM, ∑ x_1 ∈ range pbM, zH x x_1 * (inner ℝ ((m.a 0 x) Ψ) ((m.a 0 x_1) Ψ) + inner ℝ ((m.a 1 x) Ψ) ((m.a 1 x_1) Ψ)) ≤ ∑ x, (∫ (x_1 : Config N), gradSqOf x ψ x_1) / 2 + ∑ x, ∫ (x_1 : Config N), oneV (x_1 x) * ψ x_1 ^ 2
  --> en : eZero N + (∑ x, (∫ (x_1 : Config N), gradSqOf x ψ x_1) / 2 + ∑ x, ∫ (x_1 : Config N), oneV (x_1 x) * ψ x_1 ^ 2) + … ≤ (molecule N up nuclei).energy ψ
  rw [loE, hN]
  --> ⊢ eZero N - zC t - gemS 0 - 2 * (100 * gemRR - 202 * ∑ p ∈ range pbM, gemR p * gemF 0 0 p + 102.01 * ∑ p ∈ range pbM, gemR p * gemR p) ≤ (molecule N up nuclei).energy ψ
  norm_num1 at n0 n1 sos ⊢
  --> n0 : 101 / 100 * … - (… + 10201 / 100 * ∑ p ∈ range pbM, gemR p * gemR p) ≤ …
  --> n1 : 101 / 100 * … - (… + 10201 / 100 * ∑ p ∈ range pbM, gemR p * gemR p) ≤ …
  --> sos : 0 ≤ … + 101 / 100 * … + …
  --> ⊢ eZero N - zC t - gemS 0 - 2 * (… + 10201 / 100 * ∑ p ∈ range pbM, gemR p * gemR p) ≤ (molecule N up nuclei).energy ψ
  linarith [p0 0, p0 1, ho (s := 0) (t := 1) (by omega), ho (s := 1) (t := 0) (by omega)]

theorem quintet_ge : AtLeast (molecule 8 6 nuclei) (loE 1) := by
  have r := regular_molecule 8 6 nuclei
  --> r : Regular (molecule 8 6 nuclei)
  refine r.le_groundEnergy_iff.1 (r.le_groundEnergy_iff_states.2 fun ψ s => ?_)
  --> ψ : (Fin 8 → Space) → ℝ;  s : (molecule 8 6 nuclei).IsState ψ
  --> ⊢ loE 1 ≤ (molecule 8 6 nuclei).energy ψ
  obtain ⟨m, hm, H⟩ := exists_modes (pborb h.b) h.g.1.2.2
  --> m : Modes;  hm : ∀ (σ : Fin 2), ∀ p < pbM, m.a σ p = Fock.destroy (↑σ) (pbo p)
  --> H : ∀ (N up : ℕ) (ψ : Config N → ℝ), up ≤ N → Rapid ψ → (m.tot 0) (Fock.embed up ψ) = ↑up • Fock.embed up ψ ∧ (m.tot 1) (Fock.embed up ψ) = (↑N - ↑up) • Fock.embed up ψ ∧ (PureSpin up ψ → m.up (Fock.embed up ψ) ∈ m.null ∧ ∀ (p : ℕ), m.up ((m.a 0 p) (Fock.embed up ψ)) + (m.a 1 p) (Fock.embed up ψ) ∈ m.null)
  obtain ⟨a, b, -⟩ := H 8 6 ψ (by omega) (Energy.test s).rapid
  --> a : (m.tot 0) (Fock.embed 6 ψ) = ↑6 • Fock.embed 6 ψ
  --> b : (m.tot 1) (Fock.embed 6 ψ) = (↑8 - ↑6) • Fock.embed 6 ψ
  exact energy_ge h (by omega) rfl (Energy.test s) s.2.2.1 s.2.2.2 m hm (m.mem_sec.2 ⟨by rw [a]; norm_num, by rw [b]; norm_num⟩) (by simp)

theorem level_ge (neg : loE 0 ≤ 0) : loE 0 ≤ states.level 99 := by
  obtain ⟨m, hm, H⟩ := exists_modes (pborb h.b) h.g.1.2.2
  --> m : Modes;  hm : ∀ (σ : Fin 2), ∀ p < pbM, m.a σ p = Fock.destroy (↑σ) (pbo p)
  --> H : ∀ (N up : ℕ) (ψ : Config N → ℝ), up ≤ N → Rapid ψ → (m.tot 0) (Fock.embed up ψ) = ↑up • Fock.embed up ψ ∧ (m.tot 1) (Fock.embed up ψ) = (↑N - ↑up) • Fock.embed up ψ ∧ (PureSpin up ψ → m.up (Fock.embed up ψ) ∈ m.null ∧ ∀ (p : ℕ), m.up ((m.a 0 p) (Fock.embed up ψ)) + (m.a 1 p) (Fock.embed up ψ) ∈ m.null)
  let L : ℕ ⊕ ((_ : ℕ) × ℕ) → Fock →ₗ[ℝ] ℝ := Sum.elim (fun k => m.vac ∘ₗ m.vec 0 5 4 k) fun k => m.vac ∘ₗ m.ra 0 k.1 ∘ₗ m.vec (acGr k.1) 4 4 k.2
  have few := IndexLE.of_conditions (D := Trial) (k := 99) (q := fun ψ => open Classical in if states.IsState ψ then states.energy ψ - loE 0 else 0) isSubspace_trial
    ((range (acNd 0 0)).disjSum ((range acRn).sigma fun r => range (acNd (acGr r) 1))) (fun i ψ => L i (Fock.embed 5 ψ))
    (fun i _ t f g hf hg => by simp only [embed_lin hf.rapid hg.rapid, map_add, map_smul, smul_eq_mul]) (by simpa using h.a.2.2.1.1) fun ψ _ z => by
      --> ψ : (Fin 9 → Space) → ℝ;  x✝ : Trial ψ
      --> z : ∀ a ∈ (range (acNd 0 0)).disjSum ((range acRn).sigma fun r => range (acNd (acGr r) 1)), (L a) (Fock.embed 5 ψ) = 0
      --> ⊢ 0 ≤ if states.IsState ψ then states.energy ψ - loE 0 else 0
      split_ifs with s; swap; /-> s : ¬states.IsState ψ  ⊢ 0 ≤ 0 -/ rfl
      --> s : states.IsState ψ  ⊢ 0 ≤ states.energy ψ - loE 0
      obtain ⟨a, b, c⟩ := H 9 5 ψ (by omega) (Energy.test s).rapid
      --> a : (m.tot 0) (Fock.embed 5 ψ) = ↑5 • Fock.embed 5 ψ
      --> b : (m.tot 1) (Fock.embed 5 ψ) = (↑9 - ↑5) • Fock.embed 5 ψ
      --> c : PureSpin 5 ψ → m.up (Fock.embed 5 ψ) ∈ m.null ∧ ∀ (p : ℕ), m.up ((m.a 0 p) (Fock.embed 5 ψ)) + (m.a 1 p) (Fock.embed 5 ψ) ∈ m.null
      exact sub_nonneg.2 (energy_ge h (by omega) rfl (Energy.test s) s.2.2.1.1 s.2.2.2 m hm (m.mem_sec.2 ⟨by rw [a]; norm_num, by rw [b]; norm_num⟩) fun _ =>
        ⟨(c s.2.2.1.2).1, fun k hk => z (.inl k) (by simpa), fun r hr k hk => z (.inr ⟨r, k⟩) (by simp [hr, hk]), (c s.2.2.1.2).2⟩)
  --> few : IndexLE Trial (fun ψ => if states.IsState ψ then states.energy ψ - loE 0 else 0) 99
  have few : FewBelow states.IsState (form states) (loE 0) 99 := few.mono fun ψ s => ⟨(Energy.test s).trial, by simp [s, form_self, s.2.2.2]⟩
  obtain ⟨ℓ, hℓ⟩ := few
  --> few : IndexLE Trial (fun ψ => if states.IsState ψ then states.energy ψ - loE 0 else 0) 99
  --> ℓ : ((Fin 9 → Space) → ℝ) →ₗ[ℝ] Fin 99 → ℝ
  --> hℓ : ∀ (f : (Fin 9 → Space) → ℝ), states.IsState f → ℓ f = 0 → 0 ≤ (fun f => form states f f - loE 0 * ∫ (x : Fin 9 → Space), f x ^ 2) f
  by_cases ex : HasLevel states 99
  --> ex : HasLevel states 99
  · refine le_csInf ex fun E ⟨ψ, hψ⟩ => ?_
    --> E : ℝ
    --> x✝ : E ∈ {E | ∃ ψ, ∀ (c : Fin (99 + 1) → ℝ), ∑ a, c a ^ 2 = 1 → states.IsState (∑ a, c a • ψ a) ∧ states.energy (∑ a, c a • ψ a) ≤ E}
    --> ψ : Fin (99 + 1) → (Fin 9 → Space) → ℝ
    --> hψ : ∀ (c : Fin (99 + 1) → ℝ), ∑ a, c a ^ 2 = 1 → states.IsState (∑ a, c a • ψ a) ∧ states.energy (∑ a, c a • ψ a) ≤ E
    --> ⊢ loE 0 ≤ E
    let T := ℓ ∘ₗ Fintype.linearCombination ℝ ψ ∘ₗ (WithLp.linearEquiv 2 ℝ (Fin (99 + 1) → ℝ)).toLinearMap
    have := Submodule.nontrivial_iff_ne_bot.2 (T.ker_ne_bot_of_finrank_lt (by simp))
    --> this : Nontrivial ↥T.ker
    obtain ⟨⟨c, zero⟩, one⟩ := exists_norm_eq T.ker zero_le_one
    --> c : WithLp 2 (Fin (99 + 1) → ℝ);  zero : c ∈ T.ker;  one : ‖⟨c, zero⟩‖ = 1
    obtain ⟨state, le⟩ := hψ c (by simpa [EuclideanSpace.norm_eq] using one)
    --> state : states.IsState (∑ a, c.ofLp a • ψ a);  le : states.energy (∑ a, c.ofLp a • ψ a) ≤ E
    have := hℓ _ state zero
    --> this : 0 ≤ (fun f => form states f f - loE 0 * ∫ (x : Fin 9 → Space), f x ^ 2) (∑ a, c.ofLp a • ψ a)
    simp only [form_self, state.2.2.2] at this
    --> this : 0 ≤ states.energy (∑ x, c.ofLp x • ψ x) - loE 0 * 1
    linarith
  --> ex : ¬HasLevel states 99
  · change _ ≤ sInf {E | MinMax.Spans states 99 E}
    --> ⊢ loE 0 ≤ sInf {E | MinMax.Spans states 99 E}
    rwa [Set.not_nonempty_iff_eq_empty.1 (show ¬ Set.Nonempty {E | MinMax.Spans states 99 E} from ex), Real.sInf_empty]

end HN
end
end

-- Module UBas
def UBas.Facts : Prop :=
  (((Numerics.«ubN» (1 : ℕ)) ≤ Numerics.«ubN0») ∧ (∀ «m» : ℕ, «m» < Numerics.«ubN0» → (((0 : ℝ) < (Numerics.«ubB» «m» (0 : ℕ))) ∧ ((Numerics.«ubRef» «m») < Numerics.«ubM»)))) ∧
  (∀ «b» : ℕ, «b» < (2 : ℕ) → (∀ «i» : ℕ, «i» < (Numerics.«ubN» «b») → ((0 : ℝ) < (Numerics.«ubW» … (the rest restates the numerics in Lean)
section
noncomputable section
namespace HN
open QM Finset Numerics Real

def ubg (m : ℕ) : Space → ℝ := sg (ubG m 0) !₂[ubG m 1, ubG m 2, ubG m 3]
def ubd (m : ℕ) : Space → ℝ := ubg (tri1 m) * ubg (tri2 m)
def uba (a : ℕ) : Space → ℝ := fun x => ubg (ubAi a) x + sgn (ubAp a) * ubg (ubRef (ubAi a)) x
def ubo (p : ℕ) : Space → ℝ := fun x => ∑ k ∈ range (ubN (ubPar p)), ubO p k * uba (ubPar p * ubN0 + k) x
theorem ubPar_lt (p) : ubPar p < 2 := Nat.mod_lt _ (by omega)
theorem ublo {β k} (hβ : β < 2) (hk : k < ubN β) : β * ubN0 + k < ubM ∧ ubAp (β * ubN0 + k) = β ∧ ubAi (β * ubN0 + k) = k := by
  unfold ubM ubAp ubAi ubN0; /-> ⊢ β * ubN 0 + k < ubN 0 + ubN 1 ∧ (if β * ubN 0 + k < ubN 0 then 0 else 1) = β ∧ (if β * ubN 0 + k < ubN 0 then β * ubN 0 + k else β * ubN 0 + k - ubN 0) = k -/ interval_cases β <;> split_ifs <;> omega

variable (h : UBas.Facts)
include h
theorem ubG_pos {m} (hm : m < ubM) : 0 < ubG m 0 := by
  have := h.1.1; unfold ubM at hm; unfold ubG; split
  --> hm : m < ubN0 + ubN 1;  this : ubN 1 ≤ ubN0;  h✝ : m < ubN0  ⊢ 0 < ubB m 0
  · exact (h.1.2 _ ‹_›).1
  --> hm : m < ubN0 + ubN 1;  this : ubN 1 ≤ ubN0;  h✝ : ¬m < ubN0
  --> ⊢ 0 < if 0 = 3 then -ubB (m - ubN0) 0 else ubB (m - ubN0) 0
  · exact (h.1.2 _ (by omega)).1
theorem ubg_trial {m} (hm : m < ubM) : Trial (ubg m) := sg_trial (ubG_pos h hm)
theorem ubAi_lt {a} (ha : a < ubM) : ubAi a < ubM ∧ ubRef (ubAi a) < ubM := by
  have := h.1.1
  --> this : ubN 1 ≤ ubN0
  have : ubAi a < ubN0 := by unfold ubM at ha; unfold ubAi; /-> ha : a < ubN0 + ubN 1  ⊢ (if a < ubN0 then a else a - ubN0) < ubN0 -/ split <;> omega
  exact ⟨by unfold ubM; omega, (h.1.2 _ this).2⟩
theorem uba_trial {a} (ha : a < ubM) : Trial (uba a) :=
  (ubg_trial h (ubAi_lt h ha).1).add ((ubg_trial h (ubAi_lt h ha).2).const_mul _)
theorem ubo_trial (p) : Trial (ubo p) := .sum _ fun k hk => (uba_trial h (ublo (ubPar_lt p) (mem_range.1 hk)).1).const_mul _
theorem uba_eq {β k} (hβ : β < 2) (hk : k < ubN β) : uba (β * ubN0 + k) = pairG β (ubB k) := by
  have lt : k < ubN0 := by have := h.1.1; unfold ubN0 at *; /-> this : ubN 1 ≤ ubN 0  ⊢ k < ubN 0 -/ interval_cases β <;> omega
  ext x; rw [uba, (ublo hβ hk).2.1, (ublo hβ hk).2.2, ubRef]
  --> x : Space  ⊢ ubg k x + sgn β * ubg (if ubB k 3 = 0 then k else k + ubN0) x = pairG β (ubB k) x
  split_ifs with z <;> simp [ubg, ubG, lt, pairG, z]
theorem ubo_par (p) : Par (ubPar p) (ubo p) := fun x => by
  --> ⊢ ubo p (mir x) = (-1) ^ ubPar p * ubo p x
  simp only [ubo, mul_sum]; refine sumr fun k hk => ?_
  --> k : ℕ;  hk : k < ubN (ubPar p)
  --> ⊢ ubO p k * uba (ubPar p * ubN0 + k) (mir x) = (-1) ^ ubPar p * (ubO p k * uba (ubPar p * ubN0 + k) x)
  rw [uba_eq h (ubPar_lt p) hk, pairG_mir]
  --> ⊢ ubO p k * (sgn (ubPar p) * pairG (ubPar p) (ubB k) x) = (-1) ^ ubPar p * (ubO p k * pairG (ubPar p) (ubB k) x)
  have := ubPar_lt p; generalize ubPar p = β at *; /-> β : ℕ;  hk : k < ubN β;  this : β < 2  ⊢ ubO p k * (sgn β * pairG β (ubB k) x) = (-1) ^ β * (ubO p k * pairG β (ubB k) x) -/ interval_cases β <;> simp [sgn]

theorem ubd_eq {m} (hm : tri1 m < ubM) : 0 < ubE m ∧ ubd m = fun x => ubK m * sg (ubE m) !₂[ubX m 1, ubX m 2, ubX m 3] x := by
  have p := add_pos (ubG_pos h hm) (ubG_pos h ((tri2_le m).trans_lt hm))
  --> p : 0 < ubG (tri1 m) 0 + ubG (tri2 m) 0
  refine ⟨p, funext fun x => (sg_mul p x).trans ?_⟩
  --> x : Space
  --> ⊢ rexp (-(ubG (tri1 m) 0 * ubG (tri2 m) 0 / (ubG (tri1 m) 0 + ubG (tri2 m) 0)) * ‖!₂[ubG (tri1 m) 1, ubG (tri1 m) 2, ubG (tri1 m) 3] - !₂[ubG (tri2 m) 1, ubG (tri2 m) 2, ubG (tri2 m) 3]‖ ^ 2) * sg (ubG (tri1 m) 0 + ubG (tri2 m) 0) (productCentre (ubG (tri1 m) 0) !₂[ubG (tri1 m) 1, ubG (tri1 m) 2, ubG (tri1 m) 3] (ubG (tri2 m) 0) !₂[ubG (tri2 m) 1, ubG (tri2 m) 2, ubG (tri2 m) 3]) x = …
  rw [dist_sq]; congr 2; ext k; /-> k : Fin 3  ⊢ ….ofLp k = !₂[ubX m 1, ubX m 2, ubX m 3].ofLp k -/ fin_cases k <;> rfl
theorem ubd_rapid {m} (hm : tri1 m < ubM) : Rapid (ubd m) := (ubd_eq h hm).2 ▸ (sg_rapid (ubd_eq h hm).1).const_mul _

theorem ubadapt {L} (hL : Lin L) (F : ℕ → ℝ) (hF : ∀ m, tri1 m < ubM → L (ubd m) = F m) {a b} (ha : a < ubM) (hb : b < ubM) :
    L (uba a * uba b) = F (tri (ubAi a) (ubAi b)) + sgn (ubAp b) * F (tri (ubAi a) (ubRef (ubAi b))) +
      sgn (ubAp a) * (F (tri (ubRef (ubAi a)) (ubAi b)) + sgn (ubAp b) * F (tri (ubRef (ubAi a)) (ubRef (ubAi b)))) := by
  obtain ⟨a1, a2⟩ := ubAi_lt h ha; obtain ⟨b1, b2⟩ := ubAi_lt h hb
  --> a1 : ubAi a < ubM;  a2 : ubRef (ubAi a) < ubM;  b1 : ubAi b < ubM;  b2 : ubRef (ubAi b) < ubM
  have r {m} (hm : m < ubM) {f : Space → ℝ} (hf : Trial f) : Rapid (ubg m * f) := (ubg_trial h hm).rapid.mul_slow hf.slow
  have e {m n} (hm : m < ubM) (hn : n < ubM) : L (ubg m * ubg n) = F (tri m n) := by
    rw [← hF _ (by rw [tri1_tri]; omega), ubd, tri_mul]
  have s {m} (hm : m < ubM) := hL.two (u := ubg m * uba b) (r hm (ubg_trial h b1)) (r hm (ubg_trial h b2)) (sgn (ubAp b)) fun x => by simp [uba]; /-> m : ℕ;  hm : m < ubM;  x : Space  ⊢ ubg m x * (ubg (ubAi b) x + sgn (ubAp b) * ubg (ubRef (ubAi b)) x) = ubg m x * ubg (ubAi b) x + sgn (ubAp b) * (ubg m x * ubg (ubRef (ubAi b)) x) -/ ring
  --> s : ∀ {m : ℕ}, m < ubM → L (ubg m * uba b) = L (ubg m * ubg (ubAi b)) + sgn (ubAp b) * L (ubg m * ubg (ubRef (ubAi b)))
  rw [hL.two (r a1 (uba_trial h hb)) (r a2 (uba_trial h hb)) (sgn (ubAp a)) fun x => by simp [uba]; ring, s a1, s a2, e a1 b1, e a1 b2, e a2 b1, e a2 b2]

theorem uborb : Orbitals ubM ubo := by
  refine ⟨fun p _ => ubo_trial h p, fun p hp q hq => ?_⟩
  --> p : ℕ;  hp : p < ubM;  q : ℕ;  hq : q < ubM
  --> ⊢ ∫ (y : Space), ubo p y * ubo q y = if p = q then 1 else 0
  have l1 := ubPar_lt p; have l2 := ubPar_lt q
  --> l1 : ubPar p < 2;  l2 : ubPar q < 2
  by_cases e : ubPar p = ubPar q
  --> e : ubPar p = ubPar q
  · have gs := orbitals_of_gramSchmidt (M := ubN (ubPar q)) (n := ubN (ubPar q)) (b := fun k => uba (ubPar q * ubN0 + k)) (U := ubU (ubPar q))
      (fun k hk => uba_trial h (ublo l2 hk).1) (ubS (ubPar q)) (ubC (ubPar q)) (ubW (ubPar q))
      (fun m hm n hn => by
        --> m : ℕ;  hm : m < ubN (ubPar q);  n : ℕ;  hn : n < ubN (ubPar q)
        --> ⊢ ∫ (y : Space), uba (ubPar q * ubN0 + m) y * uba (ubPar q * ubN0 + n) y = ubS (ubPar q) m n
        rw [ubS, if_pos ⟨hm, hn⟩]
        --> ⊢ … = ubS1 (ubPar q * ubN0 + m) (ubPar q * ubN0 + n)
        exact ubadapt h lin_int ubS0 (fun m hm => by rw [(ubd_eq h hm).2, integral_const_mul, int_sg (ubd_eq h hm).1]; rfl) (ublo l2 hm).1 (ublo l2 hn).1)
      (fun j _ i _ => by rw [ubW]; rfl) (fun i p => by rw [ubU]) (h.2.1 _ l2)
    --> gs : Orbitals (ubN (ubPar q)) (combine (ubN (ubPar q)) (fun k => uba (ubPar q * ubN0 + k)) (ubU (ubPar q)))
    have := gs.overlap (ubIdx p) (e ▸ (h.2.2.1 p hp).1) _ (h.2.2.1 q hq).1
    --> this : ∫ (y : Space), combine (ubN (ubPar q)) (fun k => uba (ubPar q * ubN0 + k)) (ubU (ubPar q)) (ubIdx p) y * combine (ubN (ubPar q)) (fun k => uba (ubPar q * ubN0 + k)) (ubU (ubPar q)) (ubIdx q) y = if ubIdx p = ubIdx q then 1 else 0
    have i := (h.2.2.1 p hp).2 q hq
    --> i : p = q ∨ ¬ubPar p = ubPar q ∨ ¬ubIdx p = ubIdx q
    simp only [ubo, ubO, e]; /-> ⊢ ∫ (y : Space), (∑ x ∈ range (ubN (ubPar q)), ubU (ubPar q) (ubIdx p) x * uba (ubPar q * ubN0 + x) y) * ∑ k ∈ range (ubN (ubPar q)), ubU (ubPar q) (ubIdx q) k * uba (ubPar q * ubN0 + k) y = if p = q then 1 else 0 -/ refine this.trans (if_congr (by grind) rfl rfl)
  --> e : ¬ubPar p = ubPar q
  · rw [if_neg (by grind)]; /-> ⊢ ∫ (y : Space), ubo p y * ubo q y = 0 -/ exact ((ubo_par h p).mul (ubo_par h q)).int (by omega)

theorem ubstep {L} (hL : Lin L) {f : Space → ℝ} (hf : Trial f) (p) (F : ℕ → ℝ) (hF : ∀ a < ubM, ubAp a = ubPar p → F a = L (f * uba a)) :
    ∑ k ∈ range (ubN (ubPar p)), ubO p k * F (ubPar p * ubN0 + k) = L (f * ubo p) := by
  rw [hL (ubN (ubPar p)) (ubO p) (fun k => f * uba (ubPar p * ubN0 + k)) _ (fun k hk => hf.rapid.mul_slow (uba_trial h (ublo (ubPar_lt p) hk).1).slow)
    fun x => by simp [ubo, mul_sum, mul_left_comm]]
  --> ⊢ … = ∑ i ∈ range (ubN (ubPar p)), ubO p i * L (f * uba (ubPar p * ubN0 + i))
  exact sumr fun k hk => by rw [hF _ (ublo (ubPar_lt p) hk).1 (ublo (ubPar_lt p) hk).2.1]

theorem ubEri_eq (p q r s) : ubEri p q r s = JJ ubKf (ubo p * ubo q) (ubo r * ubo s) := by
  have ra {a b} (ha : a < ubM) (hb : b < ubM) : Rapid (uba a * uba b) := (uba_trial h ha).rapid.mul_slow (uba_trial h hb).slow
  have ro (p q) : Rapid (ubo p * ubo q) := (ubo_trial h p).rapid.mul_slow (ubo_trial h q).slow
  have t2 {m} (hm : tri1 m < ubM) := (tri2_le m).trans_lt hm
  --> t2 : ∀ {m : ℕ}, tri1 m < ubM → tri2 m < ubM
  have i0 {m n} (hm : tri1 m < ubM) (hn : tri1 n < ubM) (le : n ≤ m ∧ m + n ≤ ubMm m + ubMm n) : JJ ubKf (ubd m) (ubd n) = ubI0 m n := by
    rw [(ubd_eq h hm).2, (ubd_eq h hn).2, JJ_smul, ubKer_eq (ubd_eq h hm).1 (ubd_eq h hn).1, dist_sq, ubI0, if_pos le]; /-> ⊢ ubK m * ubK n * ubKer (ubE m) (ubE n) (dsq (!₂[ubX m 1, ubX m 2, ubX m 3].ofLp 0 - !₂[ubX n 1, ubX n 2, ubX n 3].ofLp 0) (!₂[ubX m 1, ubX m 2, ubX m 3].ofLp 1 - !₂[ubX n 1, ubX n 2, ubX n 3].ofLp 1) (!₂[ubX m 1, ubX m 2, ubX m 3].ofLp 2 - !₂[ubX n 1, ubX n 2, ubX n 3].ofLp 2)) = ubK m * ubK n * ubKer (ubE m) (ubE n) (dsq (ubX m 1 - ubX n 1) (ubX m 2 - ubX n 2) (ubX m 3 - ubX n 3)) -/ rfl
  have i2 {m n} (hm : tri1 m < ubM) (hn : tri1 n < ubM) (le : m + n ≤ ubMm m + ubMm n) : JJ ubKf (ubd m) (ubd n) = ubI0 (max m n) (min m n) := by
    rcases le_total n m with l | l
    --> l : n ≤ m
    · simp [l, i0 hm hn ⟨l, le⟩]
    --> l : m ≤ n
    · rw [JJ_comm ubKf_weight (ubd_rapid h hm) (ubd_rapid h hn)]; /-> ⊢ JJ ubKf (ubd n) (ubd m) = ubI0 (max m n) (min m n) -/ simp [l, i0 hn hm ⟨l, by omega⟩]
  have mm {m} (hm : tri1 m < ubM) : tri1 (ubMm m) < ubM ∧ ubMm (ubMm m) = m ∧ ∀ x, ubd (ubMm m) x = ubd m (mir x) := by
    obtain ⟨r, inv⟩ := h.2.2.2.1
    --> r : ∀ m < ubM, ubRf m < ubM ∧ ubG (ubRf m) 3 = -ubG m 3 ∧ ∀ k < 3, ubG (ubRf m) k = ubG m k
    --> inv : ∀ m < ubT, ubMm (ubMm m) = m
    have g {m} (hm : m < ubM) (x) : ubg (ubRf m) x = ubg m (mir x) := by
      obtain ⟨-, a, b⟩ := r m hm
      --> a : ubG (ubRf m) 3 = -ubG m 3;  b : ∀ k < 3, ubG (ubRf m) k = ubG m k
      rw [ubg, ubg, sg_mir, a, b 0 (by omega), b 1 (by omega), b 2 (by omega)]
    refine ⟨by rw [ubMm, tri1_tri]; exact max_lt (r _ hm).1 (r _ (t2 hm)).1, inv m ?_, fun x => by rw [ubd, ubMm, tri_mul, Pi.mul_apply, g hm, g (t2 hm)]; /-> x : Space  ⊢ ubg (tri1 m) (mir x) * ubg (tri2 m) (mir x) = ubd m (mir x) -/ rfl⟩
    --> ⊢ m < ubT
    have := (tri1_spec m).2; have := tri_step (tri1 m)
    --> this✝ : m ≤ tri1 m * (tri1 m + 1) / 2 + tri1 m
    --> this : (tri1 m + 1) * (tri1 m + 1 + 1) / 2 = tri1 m * (tri1 m + 1) / 2 + tri1 m + 1
    have : (tri1 m + 1) * (tri1 m + 1 + 1) / 2 ≤ ubT := Nat.div_le_div_right (Nat.mul_le_mul hm (by omega))
    omega
  have i1 {m} (hm : tri1 m < ubM) (n) (hn : tri1 n < ubM) : JJ ubKf (ubd m) (ubd n) = ubI1 m n := by
    unfold ubI1; split_ifs with l
    --> l : m + n ≤ ubMm m + ubMm n  ⊢ JJ ubKf (ubd m) (ubd n) = ubI0 (max m n) (min m n)
    · exact i2 hm hn l
    --> l : ¬m + n ≤ ubMm m + ubMm n
    --> ⊢ JJ ubKf (ubd m) (ubd n) = ubI0 (max (ubMm m) (ubMm n)) (min (ubMm m) (ubMm n))
    rw [← i2 (mm hm).1 (mm hn).1 (by rw [(mm hm).2.1, (mm hn).2.1]; omega), JJ, JJ, ← int_mir]
    --> ⊢ ∫ (x : Space) (y : Space), ubd m (mir x) * ubd n y * ubKf ‖mir x - y‖ = ∫ (x : Space) (y : Space), ubd (ubMm m) x * ubd (ubMm n) y * ubKf ‖x - y‖
    congr 1; ext x; rw [← int_mir]; /-> x : Space  ⊢ ∫ (x_1 : Space), ubd m (mir x) * ubd n (mir x_1) * ubKf ‖mir x - mir x_1‖ = ∫ (y : Space), … -/ simp only [(mm hm).2.2, (mm hn).2.2, ← map_sub, mir.norm_map]
  have i3 {a b c d} (ha : a < ubM) (hb : b < ubM) (hc : c < ubM) (hd : d < ubM) : ubI3 a b c d = JJ ubKf (uba a * uba b) (uba c * uba d) := by
    rw [ubadapt h (lin_left ubKf_weight (ra hc hd)) (ubI2 · c d) (fun m hm => by
      --> m : ℕ;  hm : tri1 m < ubM  ⊢ JJ ubKf (ubd m) (uba c * uba d) = ubI2 m c d
      rw [ubadapt h (lin_right ubKf_weight (ubd_rapid h hm)) _ (i1 hm) hc hd]; simp only [ubI2, pmAdd_eq]) ha hb]
    --> ⊢ ubI3 a b c d = ubI2 (tri (ubAi a) (ubAi b)) c d + sgn (ubAp b) * ubI2 (tri (ubAi a) (ubRef (ubAi b))) c d + sgn (ubAp a) * (ubI2 (tri (ubRef (ubAi a)) (ubAi b)) c d + sgn (ubAp b) * ubI2 (tri (ubRef (ubAi a)) (ubRef (ubAi b))) c d)
    simp only [ubI3, pmAdd_eq]
  have q1 {m s c} (hm : tri1 m < ubM) (hc : c < ubM) (e : (ubAp (tri1 m) + ubAp (tri2 m) + (ubAp c + ubPar s)) % 2 = 0) :
      ubQ1 m s c = JJ ubKf (uba (tri1 m) * uba (tri2 m)) (uba c * ubo s) :=
    (if_pos e).trans <| ubstep h (lin_right ubKf_weight (ra hm (t2 hm))) (uba_trial h hc) s (fun d => ubQ0 m (tri c d)) fun d hd pd => by
      --> m c : ℕ;  hm : tri1 m < ubM;  hc : c < ubM
      --> e : (ubAp (tri1 m) + ubAp (tri2 m) + (ubAp c + ubPar s)) % 2 = 0;  d : ℕ;  hd : d < ubM
      --> pd : ubAp d = ubPar s  ⊢ ubQ0 m (tri c d) = JJ ubKf (uba (tri1 m) * uba (tri2 m)) (uba c * uba d)
      rw [ubQ0, if_pos (by rwa [tri_add, pd]), i3 hm (t2 hm) (by rw [tri1_tri]; omega) (by rw [tri2_tri]; omega), tri_mul]
  have q2 {n m} (hm : tri1 m < ubM) (e : (ubAp (tri1 m) + ubAp (tri2 m) + (ubPar (tri1 n) + ubPar (tri2 n))) % 2 = 0) :
      ubQ2 n m = JJ ubKf (uba (tri1 m) * uba (tri2 m)) (ubo (tri2 n) * ubo (tri1 n)) :=
    (if_pos e).trans <| ubstep h (lin_right ubKf_weight (ra hm (t2 hm))) (ubo_trial h _) _ (ubQ1 m (tri2 n)) fun d hd pd => by
      --> n m : ℕ;  hm : tri1 m < ubM
      --> e : (ubAp (tri1 m) + ubAp (tri2 m) + (ubPar (tri1 n) + ubPar (tri2 n))) % 2 = 0;  d : ℕ;  hd : d < ubM
      --> pd : ubAp d = ubPar (tri1 n)
      --> ⊢ ubQ1 m (tri2 n) d = JJ ubKf (uba (tri1 m) * uba (tri2 m)) (ubo (tri2 n) * uba d)
      rw [q1 hm hd (by rwa [pd]), mul_comm (uba d)]
  have q3 {n q a} (ha : a < ubM) (e : q ≤ tri1 n ∧ (ubAp a + ubPar q + (ubPar (tri1 n) + ubPar (tri2 n))) % 2 = 0) :
      ubQ3 n q a = JJ ubKf (uba a * ubo q) (ubo (tri2 n) * ubo (tri1 n)) :=
    (if_pos e).trans <| ubstep h (lin_left ubKf_weight (ro _ _)) (uba_trial h ha) q (fun d => ubQ2 n (tri a d)) fun d hd pd => by
      --> n a : ℕ;  ha : a < ubM
      --> e : q ≤ tri1 n ∧ (ubAp a + ubPar q + (ubPar (tri1 n) + ubPar (tri2 n))) % 2 = 0;  d : ℕ;  hd : d < ubM
      --> pd : ubAp d = ubPar q  ⊢ ubQ2 n (tri a d) = JJ ubKf (uba a * uba d) (ubo (tri2 n) * ubo (tri1 n))
      rw [q2 (by rw [tri1_tri]; omega) (by rw [tri_add, pd]; exact e.2), tri_mul]
  have q4 {n m} (le : tri1 m ≤ tri1 n) : ubQ4 n m = JJ ubKf (ubo (tri2 m) * ubo (tri1 m)) (ubo (tri2 n) * ubo (tri1 n)) := by
    by_cases e : (ubPar (tri1 m) + ubPar (tri2 m) + (ubPar (tri1 n) + ubPar (tri2 n))) % 2 = 0
    --> e : (ubPar (tri1 m) + ubPar (tri2 m) + (ubPar (tri1 n) + ubPar (tri2 n))) % 2 = 0
    · exact (if_pos ⟨le, e⟩).trans <| ubstep h (lin_left ubKf_weight (ro _ _)) (ubo_trial h _) _ (ubQ3 n (tri2 m)) fun d hd pd => by
        --> d : ℕ;  hd : d < ubM;  pd : ubAp d = ubPar (tri1 m)
        --> ⊢ ubQ3 n (tri2 m) d = JJ ubKf (ubo (tri2 m) * uba d) (ubo (tri2 n) * ubo (tri1 n))
        rw [q3 hd ⟨(tri2_le m).trans le, by rwa [pd]⟩, mul_comm (uba d)]
    --> e : ¬(ubPar (tri1 m) + ubPar (tri2 m) + (ubPar (tri1 n) + ubPar (tri2 n))) % 2 = 0
    · rw [((ubo_par h _).mul (ubo_par h _)).JJ ((ubo_par h _).mul (ubo_par h _)) (by omega)]
      --> ⊢ ubQ4 n m = 0
      exact if_neg fun x => e x.2
  unfold ubEri; split_ifs with l
  --> l : max p q ≤ max r s  ⊢ ubQ4 (tri r s) (tri p q) = JJ ubKf (ubo p * ubo q) (ubo r * ubo s)
  · rw [q4 (by simpa only [tri1_tri] using l)]; /-> ⊢ JJ ubKf (ubo (tri2 (tri p q)) * ubo (tri1 (tri p q))) (ubo (tri2 (tri r s)) * ubo (tri1 (tri r s))) = … -/ simp only [mul_comm (ubo (tri2 _)), tri_mul]
  --> l : ¬max p q ≤ max r s  ⊢ ubQ4 (tri p q) (tri r s) = JJ ubKf (ubo p * ubo q) (ubo r * ubo s)
  · rw [q4 (by simp only [tri1_tri]; omega), JJ_comm ubKf_weight (ro _ _) (ro _ _)]; simp only [mul_comm (ubo (tri2 _)), tri_mul]

theorem ubo_eq (p x) : ubo p x = ∑ m ∈ range ubM, ubUf p m * ubg m x := by
  simp only [ubUf, sum_mul]; rw [sum_comm]; refine sumr fun k hk => ?_
  --> k : ℕ;  hk : k < ubN (ubPar p)
  --> ⊢ ubO p k * uba (ubPar p * ubN0 + k) x = ∑ x_1 ∈ range ubM, ubO p k * (dlt (ubAi (ubPar p * ubN0 + k)) x_1 + sgn (ubAp (ubPar p * ubN0 + k)) * dlt (ubRef (ubAi (ubPar p * ubN0 + k))) x_1) * ubg x_1 x
  obtain ⟨a, b⟩ := ubAi_lt h (ublo (ubPar_lt p) hk).1
  --> a : ubAi (ubPar p * ubN0 + k) < ubM;  b : ubRef (ubAi (ubPar p * ubN0 + k)) < ubM
  simp only [mul_assoc, add_mul, ← mul_sum, sum_add_distrib]
  --> ⊢ … = ubO p k * (∑ x_1 ∈ range ubM, dlt (ubAi (ubPar p * ubN0 + k)) x_1 * ubg x_1 x + sgn (ubAp (ubPar p * ubN0 + k)) * ∑ i ∈ range ubM, dlt (ubRef (ubAi (ubPar p * ubN0 + k))) i * ubg i x)
  simp [dlt_eq, a, b, uba]

end HN
end
end

-- Module Cid
def Cid.Facts : Prop :=
  ((4 : ℕ) ≤ Numerics.«ubM») ∧
  True
section
noncomputable section
namespace HN.Cid
open QM QM.CI Finset Numerics Sum set_option maxHeartbeats 200000

def md (σ : Fin 2) (p : ℕ) : ℕ := 2 * p + σ
theorem md_inj (σ p τ q) : md σ p = md τ q ↔ σ = τ ∧ p = q := by unfold md; /-> ⊢ 2 * p + ↑σ = 2 * q + ↑τ ↔ σ = τ ∧ p = q -/ omega
theorem md_div (σ p) : md σ p / 2 = p := by unfold md; omega
theorem md_mod (σ p) : md σ p % 2 = σ := by unfold md; omega
theorem md_lt (σ) {p} (h : p < ubM) : md σ p < 2 * ubM := by unfold md; /-> ⊢ 2 * p + ↑σ < 2 * ubM -/ omega
theorem sum_md (f : ℕ → ℝ) : ∑ P ∈ range (2 * ubM), f P = ∑ p ∈ range ubM, ∑ σ, f (md σ p) := by
  simpa [Nat.div_add_mod, sum_range_succ, md, mul_comm ubM] using sum_range_div_mod ubM 2 fun a b => f (2 * a + b)
def E (p q : ℕ) : Module.End ℝ CI.Vec := ∑ σ, cre (md σ p) * ann (md σ q)
theorem E_apply (p q u) : E p q u = cre (md 0 p) (ann (md 0 q) u) + cre (md 1 p) (ann (md 1 q) u) := by simp [E]
theorem hop_comm (p q r s u) : cre p (ann q (cre r (ann s u))) = cre r (ann s (cre p (ann q u))) + (if q = r then cre p (ann s u) else 0) - if p = s then cre r (ann q u) else 0 := by
  simp only [ann_cre, map_sub, apply_ite (cre _), map_zero, cre_cre p r, ann_ann q s, map_neg, eq_comm (a := s)]; abel
theorem E_comm (p q r s u) : E p q (E r s u) = E r s (E p q u) + (if q = r then (1 : ℝ) else 0) • E p s u - (if p = s then (1 : ℝ) else 0) • E r q u := by
  simp only [E_apply, map_add, hop_comm (md _ p) (md _ q), md_inj]
  by_cases a : q = r <;> by_cases b : p = s <;> simp [a, b] <;> abel
theorem E_adj {p q} (hp : p < ubM) (hq : q < ubM) (u v) : dot (2 * ubM) (E p q u) v = dot (2 * ubM) u (E q p v) := by
  simp only [E_apply, map_add, LinearMap.add_apply, dot_comm u, dot_cre (md_lt _ hp), dot_cre (md_lt _ hq), dot_comm (ann _ u)]

def Φ : CI.Vec := basis (range 8)
theorem cre_Φ (σ) {p} (h : p < 4) : cre (md σ p) Φ = 0 := by rw [Φ, cre_basis, if_pos]; simp [md]; /-> ⊢ 2 * p + ↑σ < 8 -/ omega
theorem ann_Φ (σ) {p} (h : 4 ≤ p) : ann (md σ p) Φ = 0 := by rw [Φ, ann_basis, if_neg]; simp [md]; /-> ⊢ 8 ≤ 2 * p + ↑σ -/ omega
abbrev I := Fin 4 ⊕ Fin ciV
def ix : I → ℕ := Sum.elim (·.1) fun a => 4 + a.1
theorem ix_l (i) : ix (inl i) = i := rfl
theorem ix_r (a) : ix (inr a) = 4 + a := rfl
theorem ix_inj (p q) : ix p = ix q ↔ p = q := by cases p <;> cases q <;> simp [ix] <;> omega
theorem ix_lt (h : 4 ≤ ubM) (p) : ix p < ubM := by
  have : ciV = ubM - 4 := rfl
  cases p <;> simp [ix] <;> omega
theorem sum_ix (h : 4 ≤ ubM) (f : ℕ → ℝ) : ∑ p ∈ range ubM, f p = ∑ p, f (ix p) := by
  rw [show range ubM = range (4 + ciV) by unfold ciV; congr 1; omega, sum_range_add, sum_range, sum_range, Fintype.sum_sum_type]; /-> ⊢ ∑ i, f ↑i + ∑ i, f (4 + ↑i) = ∑ a₁, f (ix (inl a₁)) + ∑ a₂, f (ix (inr a₂)) -/ rfl
def F (p q : I) := E (ix p) (ix q)
def ω : CI.Vec →ₗ[ℝ] ℝ := dot (2 * ubM) Φ
def Ψ : CI.Vec := Φ + ∑ a : Fin ciV, ∑ b : Fin ciV, ∑ i : Fin 4, ∑ j : Fin 4, ciT a b i j • F (inr b) (inl j) (F (inr a) (inl i) Φ)
theorem F_comm (p q r s u) : F p q (F r s u) = F r s (F p q u) + (if q = r then (1 : ℝ) else 0) • F p s u - (if p = s then (1 : ℝ) else 0) • F r q u := by
  simpa only [ix_inj, F] using E_comm (ix p) (ix q) (ix r) (ix s) u
theorem F_virt (p a) : F p (inr a) Φ = 0 := by simp [F, E_apply, ix_r, ann_Φ]
theorem F_occ (i j) : F (inl i) (inl j) Φ = (if j = i then (2 : ℝ) else 0) • Φ := by
  simp only [F, E_apply, ix_l, (eq_sub_iff_add_eq.1 (ann_cre _ _ Φ) |> eq_sub_of_add_eq'), cre_Φ _ i.2, md_inj, Fin.val_inj]
  --> ⊢ (if True ∧ j = i then Φ else 0) - (ann (md 0 ↑j)) 0 + ((if True ∧ j = i then Φ else 0) - (ann (md 1 ↑j)) 0) = (if j = i then 2 else 0) • Φ
  by_cases h : j = i <;> simp [h, two_smul]

set_option maxHeartbeats 1000000 in
theorem energies (h : 4 ≤ ubM) : dot (2 * ubM) Ψ Ψ = ciNorm ∧ eNuc * ciNorm + dot (2 * ubM) Ψ (∑ p, ∑ q, ciH (ix p) (ix q) • F p q Ψ +
    (1 / 2 : ℝ) • ∑ p, ∑ q, ∑ r, ∑ s, ubEri (ix p) (ix q) (ix r) (ix s) • F p q (F r s Ψ)) = ciE := by
  have adj (p q u v) : dot (2 * ubM) (F p q u) v = dot (2 * ubM) u (F q p v) := E_adj (ix_lt h p) (ix_lt h q) u v
  have virt (a p u) : ω (F (inr a) p u) = 0 := by rw [ω, ← adj, F_virt]; /-> ⊢ ((dot (2 * ubM)) 0) u = 0 -/ simp
  have occ (i j u) : ω (F (inl i) (inl j) u) = (if i = j then 2 else 0) * ω u := by rw [ω, ← adj, F_occ, map_smul, LinearMap.smul_apply, smul_eq_mul]
  have one : ω Φ = 1 := by rw [ω, Φ, dot_basis (range_mono (by omega))]; /-> ⊢ basis (range 8) (range 8) = 1 -/ simp [basis]
  have c1 (i a k l u) := F_comm (inl i) (inr a) (inl k) (inl l) u
  --> c1 : ∀ (i : Fin 4) (a : Fin ciV) (k l : Fin 4) (u : Vec), (F (inl i) (inr a)) ((F (inl k) (inl l)) u) = (F (inl k) (inl l)) ((F (inl i) (inr a)) u) + (if inr a = inl k then 1 else 0) • (F (inl i) (inl l)) u - (if inl i = inl l then 1 else 0) • (F (inl k) (inr a)) u
  have c2 (i a c p u) := F_comm (inl i) (inr a) (inr c) p u
  --> c2 : ∀ (i : Fin 4) (a c : Fin ciV) (p : I) (u : Vec), (F (inl i) (inr a)) ((F (inr c) p) u) = (F (inr c) p) ((F (inl i) (inr a)) u) + (if inr a = inr c then 1 else 0) • (F (inl i) p) u - (if inl i = p then 1 else 0) • (F (inr c) (inr a)) u
  have r1 (i p c k u) := F_comm (inl i) p (inr c) (inl k) u
  --> r1 : ∀ (i : Fin 4) (p : I) (c : Fin ciV) (k : Fin 4) (u : Vec), (F (inl i) p) ((F (inr c) (inl k)) u) = (F (inr c) (inl k)) ((F (inl i) p) u) + (if p = inr c then 1 else 0) • (F (inl i) (inl k)) u - (if inl i = inl k then 1 else 0) • (F (inr c) p) u
  have r2 (a b c k u) := F_comm (inr a) (inr b) (inr c) (inl k) u
  --> r2 : ∀ (a b c : Fin ciV) (k : Fin 4) (u : Vec), (F (inr a) (inr b)) ((F (inr c) (inl k)) u) = (F (inr c) (inl k)) ((F (inr a) (inr b)) u) + (if inr b = inr c then 1 else 0) • (F (inr a) (inl k)) u - (if inr a = inl k then 1 else 0) • (F (inr c) (inr b)) u
  have h0 : ω Ψ = 1 := by simp [Ψ, virt, one]
  have h1 (i a) : ω (F (inl i) (inr a) Ψ) = 0 := by
    simp only [Ψ, map_add, map_sum, map_smul, map_sub, F_virt, c2, virt, occ]; /-> ⊢ ω 0 + ∑ x, ∑ x_1, ∑ x_2, ∑ x_3, ciT ↑x ↑x_1 ↑x_2 ↑x_3 • (0 + (if inr a = inr x then 1 else 0) • 0 - (if inl i = inl x_2 then 1 else 0) • 0 + (if inr a = inr x_1 then 1 else 0) • ((if i = x_3 then 2 else 0) * 0) - (if inl i = inl x_3 then 1 else 0) • 0) = 0 -/ simp
  have h2' (i a j b) : F (inl i) (inr a) (F (inl j) (inr b) Ψ) = ciA a b i j • Φ := by
    simp only [Ψ, map_add, map_sum, map_smul]
    --> ⊢ (F (inl i) (inr a)) ((F (inl j) (inr b)) Φ) + ∑ x, ∑ x_1, ∑ x_2, ∑ x_3, ciT ↑x ↑x_1 ↑x_2 ↑x_3 • (F (inl i) (inr a)) ((F (inl j) (inr b)) ((F (inr x_1) (inl x_3)) ((F (inr x) (inl x_2)) Φ))) = ciA ↑a ↑b ↑i ↑j • Φ
    simp only [r1, r2, F_virt, F_occ, reduceCtorEq, if_false, zero_smul, add_zero, sub_zero, map_add, map_sub, map_smul, map_zero, map_neg, inl.injEq, inr.injEq, smul_zero, zero_add, zero_sub, neg_zero]
    simp only [smul_add, smul_sub, smul_neg, sum_add_distrib, sum_sub_distrib, sum_neg_distrib]
    simp only [ite_smul, smul_ite, one_smul, zero_smul, smul_zero, sum_ite_irrel, sum_const_zero, sum_ite_eq, sum_ite_eq', mem_univ, if_true, ite_self, ciA]
    --> ⊢ ciT ↑b ↑a ↑j ↑i • 2 • 2 • Φ + (ciT ↑a ↑b ↑i ↑j • 2 • 2 • Φ - ciT ↑a ↑b ↑j ↑i • 2 • Φ) - ciT ↑b ↑a ↑i ↑j • 2 • Φ = (4 * ciT ↑a ↑b ↑i ↑j + 4 * ciT ↑b ↑a ↑j ↑i - 2 * ciT ↑a ↑b ↑j ↑i - 2 * ciT ↑b ↑a ↑i ↑j) • Φ
    module
  have h2 (i a j b) : ω (F (inl i) (inr a) (F (inl j) (inr b) Ψ)) = ciA a b i j := by simp [h2', one]
  have h3 (i a j b k c) : F (inl i) (inr a) (F (inl j) (inr b) (F (inl k) (inr c) Ψ)) = 0 := by simp [h2', F_virt]
  have d (u) : dot (2 * ubM) Ψ u = ω u + ∑ a : Fin ciV, ∑ b : Fin ciV, ∑ i : Fin 4, ∑ j : Fin 4, ciT a b i j * ω (F (inl i) (inr a) (F (inl j) (inr b) u)) := by
    simp only [Ψ, map_add, map_sum, map_smul, LinearMap.add_apply, LinearMap.sum_apply, LinearMap.smul_apply, adj, ω, smul_eq_mul]
  refine ⟨by simp only [d, h0, h2, ciNorm, sum_range], ?_⟩
  --> ⊢ eNuc * ciNorm + ((dot (2 * ubM)) Ψ) (∑ p, ∑ q, ciH (ix p) (ix q) • (F p q) Ψ + (1 / 2) • ∑ p, ∑ q, ∑ r, ∑ s, ubEri (ix p) (ix q) (ix r) (ix s) • (F p q) ((F r s) Ψ)) = ciE
  have z (x y : ℝ) : (if x = 0 then 0 else x * y) = x * y := by split <;> simp [*]
  have g (a : ℕ) (f : Fin ciV → ℝ) : ∑ y : Fin ciV, ciG a y * f y = ∑ x : Fin ciV, ∑ y : Fin ciV, ubEri (4 + a) (4 + x) (4 + x) (4 + y) * f y := by
    simp only [ciG, sum_range, sum_mul]; /-> ⊢ ∑ x, ∑ i, ubEri (4 + a) (4 + ↑i) (4 + ↑i) (4 + ↑x) * f x = … -/ exact sum_comm
  rw [d, ciE]; simp only [z, sum_range]
  --> ⊢ eNuc * ciNorm + (ω … + ∑ a, ∑ b, ∑ i, ∑ j, ciT ↑a ↑b ↑i ↑j * ω ((F (inl i) (inr a)) ((F (inl j) (inr b)) (∑ p, ∑ q, ciH (ix p) (ix q) • (F p q) Ψ + (1 / 2) • ∑ p, ∑ q, ∑ r, ∑ s, ubEri (ix p) (ix q) (ix r) (ix s) • (F p q) ((F r s) Ψ))))) = eNuc * ciNorm + (ciE0 + ∑ i, ∑ i_1, ∑ i_2, ∑ i_3, ciT ↑i ↑i_1 ↑i_2 ↑i_3 * (ciS1 ↑i ↑i_1 ↑i_2 ↑i_3 + ciS2 ↑i ↑i_1 ↑i_2 ↑i_3 / 2))
  refine congrArg _ (congrArg₂ _ ?_ (sum_congr rfl fun a _ => sum_congr rfl fun b _ => sum_congr rfl fun i _ => sum_congr rfl fun j _ => congrArg _ ?_))
  --> ⊢ ω (∑ p, ∑ q, ciH (ix p) (ix q) • (F p q) Ψ + (1 / 2) • ∑ p, ∑ q, ∑ r, ∑ s, ubEri (ix p) (ix q) (ix r) (ix s) • (F p q) ((F r s) Ψ)) = ciE0
  all_goals
    simp only [map_add, map_sum, map_smul]
    simp only [Fintype.sum_sum_type, sum_add_distrib]
    simp only [c1, c2, reduceCtorEq, if_false, zero_smul, add_zero, sub_zero, map_add, map_sub, map_neg, map_smul, map_zero, virt, occ, h0, h1, h2, h3, inl.injEq, inr.injEq,
      smul_eq_mul, mul_zero, zero_add, zero_sub, neg_zero, smul_zero]
    simp only [mul_add, mul_sub, mul_neg, sum_add_distrib, sum_sub_distrib, sum_neg_distrib]
    simp only [ite_mul, mul_ite, one_mul, mul_one, zero_mul, mul_zero, sum_ite_irrel, sum_const_zero, sum_ite_eq, sum_ite_eq', mem_univ, if_true, ite_self]
    simp only [ciE0, ciS1, ciS2, sum_range, ix_l, ix_r, g]
    ring

def V (y : Space) : ℝ := -(nuclei.map fun n => n.1 / ‖y - n.2‖).sum
theorem ciH_eq (hb : UBas.Facts) (p q) : form₁ V (ubo p) (ubo q) = ciH p q + (∑ r ∈ range ubM, ubEri p r r q) / 2 := by
  have e : V = fun y => -∑ a ∈ range 3, nucZ a * (1 / ‖y - nucR a‖) := by ext; simp only [V, nuclei_eq, sum_nucleiOf, mul_one_div]; /-> x✝ : Space  ⊢ -∑ x ∈ range 3, nucZ x / ‖x✝ - !₂[nucX x 0, nucX x 1, nucX x 2]‖ = -∑ x ∈ range 3, nucZ x / ‖x✝ - nucR x‖ -/ rfl
  have W : Weight V := by rw [e]; /-> ⊢ Weight fun y => -∑ a ∈ range 3, nucZ a * (1 / ‖y - nucR a‖) -/ fun_prop
  have g (m) (hm : m ∈ range ubM) := ubg_trial hb (mem_range.1 hm)
  --> g : ∀ m ∈ range ubM, Trial (ubg m)
  rw [ciH, sub_add_cancel, funext (ubo_eq hb p), funext (ubo_eq hb q), form₁_sum_sum W _ _ _ _ g g]
  --> ⊢ ∑ i ∈ range ubM, ∑ j ∈ range ubM, ubUf p i * form₁ V (ubg i) (ubg j) * ubUf q j = ∑ m ∈ range ubM, ∑ n ∈ range ubM, ubUf p m * ciHp m n * ubUf q n
  refine sumr fun m hm => sumr fun n hn => ?_
  --> m : ℕ;  hm : m < ubM;  n : ℕ;  hn : n < ubM
  --> ⊢ ubUf p m * form₁ V (ubg m) (ubg n) * ubUf q n = ubUf p m * ciHp m n * ubUf q n
  congr 2
  --> ⊢ form₁ V (ubg m) (ubg n) = ciHp m n
  have t1 := ubg_trial hb hm; have t2 := ubg_trial hb hn
  --> t1 : Trial (ubg m);  t2 : Trial (ubg n)
  have k : form₁ (fun _ => 0) (ubg m) (ubg n) = kin2 (ubG m 0) (ubG n 0) (ubDis m n) := by rw [ubg, ubg, kin_sg (ubG_pos hb hm) (ubG_pos hb hn), dist_sq]; /-> ⊢ kin2 (ubG m 0) (ubG n 0) (dsq (!₂[ubG m 1, ubG m 2, ubG m 3].ofLp 0 - !₂[ubG n 1, ubG n 2, ubG n 3].ofLp 0) (!₂[ubG m 1, ubG m 2, ubG m 3].ofLp 1 - !₂[ubG n 1, ubG n 2, ubG n 3].ofLp 1) (!₂[ubG m 1, ubG m 2, ubG m 3].ofLp 2 - !₂[ubG n 1, ubG n 2, ubG n 3].ofLp 2)) = … -/ rfl
  --> k : form₁ (fun x => 0) (ubg m) (ubg n) = kin2 (ubG m 0) (ubG n 0) (ubDis m n)
  obtain ⟨pos, d⟩ := ubd_eq hb (m := tri m n) (by rw [tri1_tri]; /-> ⊢ max m n < ubM -/ omega)
  --> pos : 0 < ubE (tri m n)
  --> d : ubd (tri m n) = fun x => ubK (tri m n) * sg (ubE (tri m n)) !₂[ubX (tri m n) 1, ubX (tri m n) 2, ubX (tri m n) 3] x
  rw [ubd, tri_mul] at d
  --> d : ubg m * ubg n = …
  rw [ciHp, ← k, form₁_eq W t1 t2, form₁_eq (.const 0) t1 t2]
  --> ⊢ ∑ k, (∫ (x : Space), pd (unit k) (ubg m) x * pd (unit k) (ubg n) x) / 2 + ∫ (x : Space), V x * (ubg m x * ubg n x) = (∑ k, (∫ (x : Space), pd (unit k) (ubg m) x * pd (unit k) (ubg n) x) / 2 + ∫ (x : Space), 0 * (ubg m x * ubg n x)) - ∑ a ∈ range 3, nucZ a * (ubK (tri m n) * (ovl (ubE (tri m n)) * nsoft (ubE (tri m n)) (dsq (ubX (tri m n) 1 - nucX a 0) (ubX (tri m n) 2 - nucX a 1) (ubX (tri m n) 3 - nucX a 2))))
  simp only [e, zero_mul, integral_zero, add_zero, neg_mul, integral_neg, ← sub_eq_add_neg]
  --> ⊢ … - ∫ (a : Space), (∑ a_1 ∈ range 3, nucZ a_1 * (1 / ‖a - nucR a_1‖)) * (ubg m a * ubg n a) = … - …
  rw [Calculus.integral_sum_mul _ _ fun _ _ => by fun_prop]; congr 1; refine sumr fun a _ => ?_
  --> a : ℕ;  x✝ : a < 3  ⊢ nucZ a * ∫ (x : Space), 1 / ‖x - nucR a‖ * (ubg m x * ubg n x) = …
  simp only [← Pi.mul_apply (ubg m), d, mul_left_comm _ (ubK (tri m n)), integral_const_mul]
  --> ⊢ ubK (tri m n) * (nucZ a * ∫ (a_1 : Space), 1 / ‖a_1 - nucR a‖ * sg (ubE (tri m n)) !₂[ubX (tri m n) 1, ubX (tri m n) 2, ubX (tri m n) 3] a_1) = ubK (tri m n) * (nucZ a * …)
  rw [nuc_sg pos, dist_sq]; /-> ⊢ ubK (tri m n) * (nucZ a * (ovl (ubE (tri m n)) * nsoft (ubE (tri m n)) (dsq (….ofLp 0 - (nucR a).ofLp 0) (!₂[ubX (tri m n) 1, ubX (tri m n) 2, ubX (tri m n) 3].ofLp 1 - (nucR a).ofLp 1) (!₂[ubX (tri m n) 1, ubX (tri m n) 2, ubX (tri m n) 3].ofLp 2 - (nucR a).ofLp 2)))) = … -/ rfl

theorem element_eq (hb : UBas.Facts) (h : 4 ≤ ubM) : element (2 * ubM) (· % 2) eNuc (fun p q => form₁ V (ubo (p / 2)) (ubo (q / 2))) (fun p q r s => ubEri (p / 2) (q / 2) (r / 2) (s / 2)) Ψ Ψ = ciE := by
  rw [← (energies h).2, CI.element, (energies h).1, add_assoc]; congr 1
  generalize Ψ = u
  --> u : Vec  ⊢ (long)
  have mv (σ p v) : dot (2 * ubM) (ann (md σ (ix p)) u) v = dot (2 * ubM) u (cre (md σ (ix p)) v) := by rw [dot_comm, ← dot_cre (md_lt _ (ix_lt h _)), dot_comm]
  have e1 (p q) : dot (2 * ubM) u (F p q u) = ∑ σ, dot (2 * ubM) (ann (md σ (ix p)) u) (ann (md σ (ix q)) u) := by simp [F, E, mv]
  have e2 (p q r s) : dot (2 * ubM) u (F p q (F r s u)) = (if q = r then dot (2 * ubM) u (F p s u) else 0) +
      ∑ σ, ∑ τ, dot (2 * ubM) (ann (md τ (ix r)) (ann (md σ (ix p)) u)) (ann (md τ (ix s)) (ann (md σ (ix q)) u)) := by
    simp only [dot_comm (ann (md _ (ix r)) _), ← dot_cre (md_lt _ (ix_lt h _))]; simp only [dot_comm _ u]
    --> ⊢ … = … + ∑ x, ∑ x_1, ((dot (2 * ubM)) u) ((cre (md x (ix p))) ((cre (md x_1 (ix r))) ((ann (md x_1 (ix s))) ((ann (md x (ix q))) u))))
    simp only [F, E_apply, map_add, ann_cre, md_inj, ix_inj, ann_ann (md _ (ix q)) (md _ (ix s))]
    by_cases e : q = r <;> simp [e] <;> ring
  simp only [map_add, map_sum, map_smul, smul_eq_mul, e2, mul_add, sum_add_distrib]
  have e3 : ∑ p, ∑ q, ∑ r, ∑ s, ubEri (ix p) (ix q) (ix r) (ix s) * (if q = r then dot (2 * ubM) u (F p s u) else 0) =
      2 * ∑ p, ∑ q, (∑ r, ubEri (ix p) (ix r) (ix r) (ix q)) / 2 * dot (2 * ubM) u (F p q u) := by
    simp only [mul_ite, mul_zero, sum_ite_irrel, sum_const_zero, sum_ite_eq, mem_univ, if_true, sum_div, sum_mul, mul_sum]
    --> ⊢ ∑ x, ∑ x_1, ∑ x_2, ubEri (ix x) (ix x_1) (ix x_1) (ix x_2) * ((dot (2 * ubM)) u) ((F x x_2) u) = ∑ x, ∑ x_1, ∑ i, 2 * (ubEri (ix x) (ix i) (ix i) (ix x_1) / 2 * ((dot (2 * ubM)) u) ((F x x_1) u))
    exact sum_congr rfl fun _ _ => sum_comm.trans (sum_congr rfl fun _ _ => sum_congr rfl fun _ _ => by ring)
  rw [e3]
  simp only [sum_md, md_div, md_mod, Fin.val_inj, ciH_eq hb, sum_ix h, e1, Fin.sum_univ_two, if_true, and_self, Fin.zero_eq_one_iff, Fin.one_eq_zero_iff, OfNat.ofNat_ne_one,
    and_false, false_and, if_false, zero_mul, sum_const_zero, add_zero, zero_add, add_mul, mul_add, sum_add_distrib]
  ring

def an (u : ℕ → ℝ) : Module.End ℝ CI.Vec := ∑ P ∈ range (2 * ubM), u P • ann P
def fld : {n : ℕ} → (Fin n → ℕ → ℝ) → CI.Vec →ₗ[ℝ] ℝ
  | 0, _ => .proj ∅
  | _ + 1, u => fld (fun i => u i.succ) ∘ₗ an (u 0)
theorem fld_ket {n} (u : Fin n → ℕ → ℝ) {e : Fin n → ℕ} (he : ∀ i, e i < 2 * ubM) : fld u (ket e) = (Matrix.of fun i k => u i (e k)).det := by
  induction n with
  --> u : Fin 0 → ℕ → ℝ;  e : Fin 0 → ℕ;  he : ∀ (i : Fin 0), e i < 2 * ubM
  | zero => simp [fld, ket, basis]
  | succ n ih =>
    --> ih : ∀ (u : Fin n → ℕ → ℝ) {e : Fin n → ℕ}, (∀ (i : Fin n), e i < 2 * ubM) → (fld u) (ket e) = (Matrix.of fun i k => u i (e k)).det
    --> u : Fin (n + 1) → ℕ → ℝ;  e : Fin (n + 1) → ℕ;  he : ∀ (i : Fin (n + 1)), e i < 2 * ubM
    simp only [fld, an, LinearMap.comp_apply, LinearMap.sum_apply, LinearMap.smul_apply, ann_ket, smul_sum]
    --> ⊢ (fld fun i => u i.succ) (∑ x ∈ range (2 * ubM), ∑ x_1, u 0 x • if x = e x_1 then (-1) ^ ↑x_1 • ket (e ∘ x_1.succAbove) else 0) = …
    rw [sum_comm, map_sum, Matrix.det_succ_row_zero]; refine sum_congr rfl fun k _ => ?_
    --> k : Fin (n + 1);  x✝ : k ∈ univ
    --> ⊢ (fld fun i => u i.succ) (∑ x ∈ range (2 * ubM), u 0 x • if x = e k then (-1) ^ ↑k • ket (e ∘ k.succAbove) else 0) = (-1) ^ ↑k * Matrix.of (fun i k => u i (e k)) 0 k * ((Matrix.of fun i k => u i (e k)).submatrix Fin.succ k.succAbove).det
    simp only [smul_ite, smul_zero, sum_ite_eq', mem_range, he, if_true, map_smul, ih _ (e := e ∘ k.succAbove) fun _ => he _, smul_eq_mul]
    --> ⊢ u 0 (e k) * ((-1) ^ ↑k * (Matrix.of fun i k_1 => u i.succ ((e ∘ k.succAbove) k_1)).det) = …
    rw [mul_left_comm, mul_assoc]; /-> ⊢ (-1) ^ ↑k * (u 0 (e k) * …) = (-1) ^ ↑k * (… * …) -/ rfl
def uu (σ : Fin 2) (y : Space) (P : ℕ) : ℝ := if P % 2 = σ then ubo (P / 2) y else 0
def ψ : Config 8 → ℝ := wave 8 4 (2 * ubM) (· % 2) (fun P => ubo (P / 2)) Ψ
theorem Ψ_mem {S : Submodule ℝ CI.Vec} (h0 : Φ ∈ S) (h1 : ∀ p q u, u ∈ S → F p q u ∈ S) : Ψ ∈ S :=
  add_mem h0 (sum_mem fun _ _ => sum_mem fun _ _ => sum_mem fun _ _ => sum_mem fun _ _ => S.smul_mem _ (h1 _ _ _ (h1 _ _ _ h0)))
theorem Ψ_sector (h : 4 ≤ ubM) : Ψ ∈ sector (2 * ubM) (· % 2) 4 4 :=
  Ψ_mem (basis_mem ⟨range_mono (by omega), by decide, by decide, by decide⟩) fun p q u hu => by
    --> ⊢ (F p q) u ∈ sector (2 * ubM) (fun x => x % 2) 4 4
    rw [F, E_apply]; /-> ⊢ (cre (md 0 (ix p))) ((ann (md 0 (ix q))) u) + (cre (md 1 (ix p))) ((ann (md 1 (ix q))) u) ∈ … -/ exact add_mem (excite_mem hu (md_lt _ (ix_lt h _)) (by simp only [md_mod])) (excite_mem hu (md_lt _ (ix_lt h _)) (by simp only [md_mod]))
theorem ψ_eq (h : 4 ≤ ubM) (x) : ψ x = fld (fun i : Fin 8 => uu (if i.val < 4 then 0 else 1) (x i)) Ψ / √(Slater.count 8 4) := by
  rw [← sum_ket (N := 8) (Ψ_sector h) rfl, map_sum, sum_div]; refine sum_congr rfl fun A _ => ?_
  --> A : Listed 8 4 (2 * ubM) fun x => x % 2;  x✝ : A ∈ univ
  --> ⊢ Ψ ↑A * ket ⋯.choose ↑A * slater 4 (fun i => (fun P => ubo (P / 2)) (⋯.choose i)) x = … ((Ψ ↑A * ket ⋯.choose ↑A) • ket ⋯.choose) / √(Slater.count 8 4)
  obtain ⟨a, b⟩ := A.2.choose_spec.1
  --> a : ∀ (i : Fin 8), ⋯.choose i < 2 * ubM
  --> b : ∀ (i : Fin 8), (fun x => x % 2) (⋯.choose i) = if ↑i < 4 then 0 else 1
  rw [map_smul, fld_ket _ a, smul_eq_mul, mul_div_assoc, slater]; congr 4; ext i k
  --> i k : Fin 8
  --> ⊢ sameSpin 4 i k * (fun P => ubo (P / 2)) (⋯.choose k) (x i) = uu (if ↑i < 4 then 0 else 1) (x i) (⋯.choose k)
  beta_reduce at b; simp only [uu, b, sameSpin]; /-> b : ∀ (i : Fin 8), ⋯.choose i % 2 = if ↑i < 4 then 0 else 1  ⊢ (if ↑i < 4 ↔ ↑k < 4 then 1 else 0) * ubo (⋯.choose k / 2) (x i) = if (if ↑k < 4 then 0 else 1) = ↑(if ↑i < 4 then 0 else 1) then ubo (⋯.choose k / 2) (x i) else 0 -/ by_cases p : i.val < 4 <;> by_cases q : k.val < 4 <;> simp [p, q]

def Sp : Module.End ℝ CI.Vec := ∑ p ∈ range ubM, cre (md 0 p) * ann (md 1 p)
theorem Sp_Ψ (h : 4 ≤ ubM) : Sp Ψ = 0 := Ψ_mem (S := LinearMap.ker Sp) (by
    --> ⊢ Φ ∈ LinearMap.ker Sp
    simp only [LinearMap.mem_ker, Sp, LinearMap.sum_apply, Module.End.mul_apply]; refine sum_eq_zero fun p _ => ?_
    --> p : ℕ;  x✝ : p ∈ range ubM  ⊢ (cre (md 0 p)) ((ann (md 1 p)) Φ) = 0
    rcases lt_or_ge p 4 with l | l
    --> l : p < 4
    · simpa [cre_Φ _ l, md_inj] using (ann_cre (md 1 p) (md 0 p) Φ).symm
    --> l : 4 ≤ p
    · simp [ann_Φ _ l]) fun p q u hu => by
  --> ⊢ (F p q) u ∈ LinearMap.ker Sp
  have : Sp (F p q u) = F p q (Sp u) := by
    simp only [Sp, LinearMap.sum_apply, Module.End.mul_apply, F, E_apply, map_add, map_sum, hop_comm (md _ (ix p)) (md _ (ix q)), md_inj]
    simp [sum_add_distrib, ix_lt h]
  rw [LinearMap.mem_ker] at hu ⊢; /-> hu : Sp u = 0  ⊢ Sp ((F p q) u) = 0 -/ rw [this, hu, map_zero]

theorem ψ_pure (h : 4 ≤ ubM) : PureSpin 4 ψ := fun j hj x => by
  --> ⊢ ψ x = ∑ i with ↑i < 4, ψ (x ∘ ⇑(Equiv.swap i j))
  obtain ⟨f, hf⟩ : ∃ f : Fin 2 → Fin 8 → Module.End ℝ CI.Vec, ∀ σ i, an (uu σ (x i)) = f σ i := ⟨_, fun _ _ => rfl⟩
  have anti (σ τ i k u) (_ : i < k) : f σ i (f τ k u) = -f τ k (f σ i u) := by
    simp only [← hf, an, LinearMap.sum_apply, LinearMap.smul_apply, map_sum, map_smul, smul_sum, ← sum_neg_distrib]
    --> ⊢ ∑ x_1 ∈ range (2 * ubM), ∑ x_2 ∈ range (2 * ubM), uu τ (x k) x_1 • uu σ (x i) x_2 • (ann x_2) ((ann x_1) u) = ∑ x_1 ∈ range (2 * ubM), ∑ x_2 ∈ range (2 * ubM), -(uu σ (x i) x_1 • uu τ (x k) x_2 • (ann x_2) ((ann x_1) u))
    rw [sum_comm]; /-> ⊢ ∑ y ∈ range (2 * ubM), ∑ x_1 ∈ range (2 * ubM), uu τ (x k) x_1 • uu σ (x i) y • (ann y) ((ann x_1) u) = … -/ exact sumr fun P _ => sumr fun Q _ => by rw [ann_ann]; /-> P : ℕ;  x✝¹ : P < 2 * ubM;  Q : ℕ;  x✝ : Q < 2 * ubM  ⊢ uu τ (x k) Q • uu σ (x i) P • -(ann Q) ((ann P) u) = -(uu σ (x i) P • uu τ (x k) Q • (ann Q) ((ann P) u)) -/ module
  have ex (σ i u) : f σ i u = ∑ p ∈ range ubM, ubo p (x i) • ann (md σ p) u := by
    ext A; simp only [← hf, an, LinearMap.sum_apply, Finset.sum_apply, LinearMap.smul_apply, Pi.smul_apply, sum_md, uu, md_mod, md_div, Fin.val_inj]; /-> A : Finset ℕ  ⊢ ∑ x_1 ∈ range ubM, ∑ x_2, (if x_2 = σ then ubo x_1 (x i) else 0) • (ann (md x_2 x_1)) u A = ∑ x_1 ∈ range ubM, ubo x_1 (x i) • (ann (md σ x_1)) u A -/ simp
  have cm (σ) {p} (hp : p < ubM) (u) : ann (md σ p) (Sp u) = Sp (ann (md σ p) u) + if σ = 0 then ann (md 1 p) u else 0 := by
    simp only [Sp, LinearMap.sum_apply, Module.End.mul_apply, map_sum, ann_cre, md_inj, ann_ann (md σ p)]
    --> ⊢ ∑ x ∈ range ubM, ((if σ = 0 ∧ p = x then (ann (md 1 x)) u else 0) - (cre (md 0 x)) (-(ann (md 1 x)) ((ann (md σ p)) u))) = ∑ x ∈ range ubM, (cre (md 0 x)) ((ann (md 1 x)) ((ann (md σ p)) u)) + …
    by_cases e : σ = 0 <;> simp [e, sum_add_distrib, hp, add_comm]
  have s0 (i u) : f 0 i (Sp u) = Sp (f 0 i u) + f 1 i u := by simp only [ex, map_sum, ← sum_add_distrib]; /-> ⊢ ∑ p ∈ range ubM, ubo p (x i) • (ann (md 0 p)) (Sp u) = ∑ x_1 ∈ range ubM, (Sp (ubo x_1 (x i) • (ann (md 0 x_1)) u) + ubo x_1 (x i) • (ann (md 1 x_1)) u) -/ exact sumr fun p hp => by simp [cm _ hp]
  have s1 (i u) : f 1 i (Sp u) = Sp (f 1 i u) := by simp only [ex, map_sum]; /-> ⊢ ∑ p ∈ range ubM, ubo p (x i) • (ann (md 1 p)) (Sp u) = ∑ x_1 ∈ range ubM, Sp (ubo x_1 (x i) • (ann (md 1 x_1)) u) -/ exact sumr fun p hp => by simp [cm _ hp]
  have v0 (u) : (LinearMap.proj ∅ : CI.Vec →ₗ[ℝ] ℝ) (Sp u) = 0 := by simp [Sp, cre_apply]
  have key := congrArg (fld fun i : Fin 8 => uu (if i.val < 4 ∨ i = j then 0 else 1) (x i)) (Sp_Ψ h)
  --> key : (fld fun i => uu (if ↑i < 4 ∨ i = j then 0 else 1) (x i)) (Sp Ψ) = (fld fun i => uu (if ↑i < 4 ∨ i = j then 0 else 1) (x i)) 0
  simp only [ψ_eq h, ← sum_div]; congr 1
  --> ⊢ (fld fun i => uu (if ↑i < 4 then 0 else 1) (x i)) Ψ = ∑ i with ↑i < 4, (fld fun i_1 => uu (if ↑i_1 < 4 then 0 else 1) ((x ∘ ⇑(Equiv.swap i j)) i_1)) Ψ
  simp only [sum_filter, Fin.sum_univ_eight, fld, LinearMap.comp_apply, Function.comp_apply, hf] at key ⊢
  generalize (LinearMap.proj ∅ : CI.Vec →ₗ[ℝ] ℝ) = v at v0 key ⊢; generalize Ψ = u at key ⊢
  --> v : (Finset ℕ → ℝ) →ₗ[ℝ] ℝ;  v0 : ∀ (u : Vec), v (Sp u) = 0;  u : Vec  ⊢ (long)
  clear ex hf cm
  obtain rfl | rfl | rfl | rfl : j = 4 ∨ j = 5 ∨ j = 6 ∨ j = 7 := by omega
  all_goals
    simp [s0, s1, v0] at key
    simp [Equiv.swap_apply_def, anti]
    linarith

theorem upper (hb : UBas.Facts) (h : 4 ≤ ubM) {U : ℝ} (lt : ciE < U * ciNorm) :
    ∃ φ : Config 8 → ℝ, Test φ ∧ Pauli 4 φ ∧ PureSpin 4 φ ∧ (molecule 8 4 nuclei).energy φ < U * ∫ x, φ x ^ 2 := by
  have o := CI.SpinOrbitals.interleave (φ := fun _ => ubo) fun _ _ => uborb hb
  --> o : CI.SpinOrbitals (2 * ubM) (fun x => x % 2) fun p => ubo (p / 2)
  have s := Ψ_sector h
  --> s : Ψ ∈ sector (2 * ubM) (fun x => x % 2) 4 4
  have n : ∫ x, ψ x ^ 2 = ciNorm := by simp only [sq]; /-> ⊢ ∫ (x : Config 8), ψ x * ψ x = ciNorm -/ exact (overlap_wave o rfl s s).trans (energies h).1
  have e : (molecule 8 4 nuclei).energy ψ = ciE := by
    rw [← form_self, ← element_eq hb h, ← eNuc_eq]; simp only [ubEri_eq hb, JJ, ubKf, mul_one_div]
    --> ⊢ form (molecule 8 4 nuclei) ψ ψ = element (2 * ubM) (fun x => x % 2) (nuclearRepulsion nuclei) (fun p q => form₁ V (ubo (p / 2)) (ubo (q / 2))) (fun p q r s => ∫ (x : Space) (y : Space), (ubo (p / 2) * ubo (q / 2)) x * (ubo (r / 2) * ubo (s / 2)) y / ‖x - y‖) Ψ Ψ
    have := element_wave (elements_molecule 8 4 nuclei) o rfl s s
    unfold ψ V; /-> ⊢ form (molecule 8 4 nuclei) (wave 8 4 (2 * ubM) (fun x => x % 2) (fun P => ubo (P / 2)) Ψ) (wave 8 4 (2 * ubM) (fun x => x % 2) (fun P => ubo (P / 2)) Ψ) = element (2 * ubM) (fun x => x % 2) (nuclearRepulsion nuclei) (fun p q => form₁ (fun y => -(List.map (fun n => n.1 / ‖y - n.2‖) nuclei).sum) (ubo (p / 2)) (ubo (q / 2))) … Ψ Ψ -/ exact this
  obtain ⟨G, a, p⟩ := ((smoothable_pauli 4).and (smoothable_spin 4)).admits (ψ := ψ) (trial_wave o) ⟨pauli_wave, ψ_pure h⟩
  --> G : ℕ → Config 8 → ℝ;  a : Approximates G ψ
  --> p : ∀ (n : ℕ), (fun ψ => Pauli 4 ψ ∧ ∀ (j : Fin 8), 4 ≤ ↑j → ∀ (x : Config 8), ψ x = ∑ i with ↑i < 4, ψ (x ∘ ⇑(Equiv.swap i j))) (G n)
  obtain ⟨k, hk⟩ := ((Energy.tendsto_energy a (regular_molecule 8 4 nuclei).weight).eventually_lt ((Energy.tendsto_norm a).const_mul U) (by rwa [n, e])).exists
  --> k : ℕ;  hk : (molecule 8 4 nuclei).energy (G k) < U * ∫ (x : Config 8), G k x ^ 2
  exact ⟨G k, a.test k, (p k).1, (p k).2, hk⟩

end HN.Cid
end
end

-- Module Spin
section
noncomputable section
namespace HN
open QM Finset set_option maxHeartbeats 1000000

theorem flip0 {up} {A : Config 8 → ℝ} (h : Pauli up A) (s : 0 < up ↔ 1 < up) (y0 y1 y2 y3 y4 y5 y6 y7 : Space) : A ![y0, y1, y2, y3, y4, y5, y6, y7] = -A ![y1, y0, y2, y3, y4, y5, y6, y7] := by
  rw [← h 0 1 (by decide) s]; congr 1; ext1 i; /-> i : Fin (Nat.succ 7)  ⊢ ![y0, y1, y2, y3, y4, y5, y6, y7] i = (![y1, y0, y2, y3, y4, y5, y6, y7] ∘ ⇑(Equiv.swap 0 1)) i -/ fin_cases i <;> rfl

-- Left out here: 6 repetitive declarations (flip1, flip2, flip3, …, flip6).

def rz (k : Fin 8) (A : Config 8 → ℝ) (z : Config 8) : ℝ := A z - ∑ i : Fin 8 with i.val < k.val, A (z ∘ Equiv.swap i k)
theorem eta8 (z : Config 8) : z = ![z 0, z 1, z 2, z 3, z 4, z 5, z 6, z 7] := by ext1 i; /-> i : Fin 8  ⊢ z i = ![z 0, z 1, z 2, z 3, z 4, z 5, z 6, z 7] i -/ fin_cases i <;> rfl
theorem comp8 {n} (x : Config n) (e : Fin 8 → Fin n) : x ∘ e = ![x (e 0), x (e 1), x (e 2), x (e 3), x (e 4), x (e 5), x (e 6), x (e 7)] := eta8 _
theorem rz4_eq (A) (y0 y1 y2 y3 y4 y5 y6 y7 : Space) : rz 4 A ![y0, y1, y2, y3, y4, y5, y6, y7] = A ![y0, y1, y2, y3, y4, y5, y6, y7] - (A ![y4, y1, y2, y3, y0, y5, y6, y7] + A ![y0, y4, y2, y3, y1, y5, y6, y7] + A ![y0, y1, y4, y3, y2, y5, y6, y7] + A ![y0, y1, y2, y4, y3, y5, y6, y7]) := by
  simp [rz, sum_filter, Fin.sum_univ_eight, comp8, Equiv.swap_apply_def]
theorem rz5_eq (A) (y0 y1 y2 y3 y4 y5 y6 y7 : Space) : rz 5 A ![y0, y1, y2, y3, y4, y5, y6, y7] = A ![y0, y1, y2, y3, y4, y5, y6, y7] - (A ![y5, y1, y2, y3, y4, y0, y6, y7] + A ![y0, y5, y2, y3, y4, y1, y6, y7] + A ![y0, y1, y5, y3, y4, y2, y6, y7] + A ![y0, y1, y2, y5, y4, y3, y6, y7] + A ![y0, y1, y2, y3, y5, y4, y6, y7]) := by
  simp [rz, sum_filter, Fin.sum_univ_eight, comp8, Equiv.swap_apply_def]

theorem pauli_of_lt {N up} {A : Config N → ℝ} (h : ∀ x, ∀ i j : Fin N, i < j → (i.val < up ↔ j.val < up) → A (x ∘ Equiv.swap i j) = -A x) : Pauli up A := fun i j ne s x => by
  --> ⊢ A (x ∘ ⇑(Equiv.swap i j)) = -A x
  rcases ne.lt_or_gt with l | l
  --> l : i < j
  · exact h x i j l s
  --> l : j < i
  · rw [Equiv.swap_comm]; /-> ⊢ A (x ∘ ⇑(Equiv.swap j i)) = -A x -/ exact h x j i l s.symm

theorem pauli_rz4 {A} (hA : Pauli 4 A) : Pauli 5 (rz 4 A) := pauli_of_lt fun x i j l s => by
    --> ⊢ rz 4 A (x ∘ ⇑(Equiv.swap i j)) = -rz 4 A x
    have a0 (a b : Fin 8) (y2 y3 y4 y5 y6 y7 : Space) (_ : b < a) : A ![x a, x b, y2, y3, y4, y5, y6, y7] = -A ![x b, x a, y2, y3, y4, y5, y6, y7] := flip0 hA (by decide) ..
    have a1 (a b : Fin 8) (y0 y3 y4 y5 y6 y7 : Space) (_ : b < a) : A ![y0, x a, x b, y3, y4, y5, y6, y7] = -A ![y0, x b, x a, y3, y4, y5, y6, y7] := flip1 hA (by decide) ..
    have a2 (a b : Fin 8) (y0 y1 y4 y5 y6 y7 : Space) (_ : b < a) : A ![y0, y1, x a, x b, y4, y5, y6, y7] = -A ![y0, y1, x b, x a, y4, y5, y6, y7] := flip2 hA (by decide) ..
    have a4 (a b : Fin 8) (y0 y1 y2 y3 y6 y7 : Space) (_ : b < a) : A ![y0, y1, y2, y3, x a, x b, y6, y7] = -A ![y0, y1, y2, y3, x b, x a, y6, y7] := flip4 hA (by decide) ..
    have a5 (a b : Fin 8) (y0 y1 y2 y3 y4 y7 : Space) (_ : b < a) : A ![y0, y1, y2, y3, y4, x a, x b, y7] = -A ![y0, y1, y2, y3, y4, x b, x a, y7] := flip5 hA (by decide) ..
    have a6 (a b : Fin 8) (y0 y1 y2 y3 y4 y5 : Space) (_ : b < a) : A ![y0, y1, y2, y3, y4, y5, x a, x b] = -A ![y0, y1, y2, y3, y4, y5, x b, x a] := flip6 hA (by decide) ..
    conv_rhs => rw [eta8 x]
    --> ⊢ rz 4 A (x ∘ ⇑(Equiv.swap i j)) = -rz 4 A ![x 0, x 1, x 2, x 3, x 4, x 5, x 6, x 7]
    rw [comp8]
    --> ⊢ rz 4 A ![x ((Equiv.swap i j) 0), x ((Equiv.swap i j) 1), x ((Equiv.swap i j) 2), x ((Equiv.swap i j) 3), x ((Equiv.swap i j) 4), x ((Equiv.swap i j) 5), x ((Equiv.swap i j) 6), x ((Equiv.swap i j) 7)] = …
    fin_cases i <;> fin_cases j <;> first | exact absurd l (by decide) | exact absurd s (by decide) | skip
    --> l : (fun i => i) ⟨0, ⋯⟩ < (fun i => i) ⟨1, ⋯⟩
    --> s : ↑((fun i => i) ⟨0, ⋯⟩) < 5 ↔ ↑((fun i => i) ⟨1, ⋯⟩) < 5  ⊢ (long)
    all_goals
      simp only [Fin.reduceFinMk, Fin.zero_eta, Fin.mk_one, Equiv.swap_apply_def, Fin.reduceEq, if_true, if_false]
      simp only [rz4_eq]; simp only [a0, a1, a2, a4, a5, a6, Fin.reduceLT, neg_neg]; ring

theorem pauli_rz5 {B} (hB : Pauli 5 B) : Pauli 6 (rz 5 B) := pauli_of_lt fun x i j l s => by
    --> ⊢ rz 5 B (x ∘ ⇑(Equiv.swap i j)) = -rz 5 B x
    have b0 (a b : Fin 8) (y2 y3 y4 y5 y6 y7 : Space) (_ : b < a) : B ![x a, x b, y2, y3, y4, y5, y6, y7] = -B ![x b, x a, y2, y3, y4, y5, y6, y7] := flip0 hB (by decide) ..
    have b1 (a b : Fin 8) (y0 y3 y4 y5 y6 y7 : Space) (_ : b < a) : B ![y0, x a, x b, y3, y4, y5, y6, y7] = -B ![y0, x b, x a, y3, y4, y5, y6, y7] := flip1 hB (by decide) ..
    have b2 (a b : Fin 8) (y0 y1 y4 y5 y6 y7 : Space) (_ : b < a) : B ![y0, y1, x a, x b, y4, y5, y6, y7] = -B ![y0, y1, x b, x a, y4, y5, y6, y7] := flip2 hB (by decide) ..
    have b3 (a b : Fin 8) (y0 y1 y2 y5 y6 y7 : Space) (_ : b < a) : B ![y0, y1, y2, x a, x b, y5, y6, y7] = -B ![y0, y1, y2, x b, x a, y5, y6, y7] := flip3 hB (by decide) ..
    have b5 (a b : Fin 8) (y0 y1 y2 y3 y4 y7 : Space) (_ : b < a) : B ![y0, y1, y2, y3, y4, x a, x b, y7] = -B ![y0, y1, y2, y3, y4, x b, x a, y7] := flip5 hB (by decide) ..
    have b6 (a b : Fin 8) (y0 y1 y2 y3 y4 y5 : Space) (_ : b < a) : B ![y0, y1, y2, y3, y4, y5, x a, x b] = -B ![y0, y1, y2, y3, y4, y5, x b, x a] := flip6 hB (by decide) ..
    conv_rhs => rw [eta8 x]
    --> ⊢ rz 5 B (x ∘ ⇑(Equiv.swap i j)) = -rz 5 B ![x 0, x 1, x 2, x 3, x 4, x 5, x 6, x 7]
    rw [comp8]
    --> ⊢ rz 5 B ![x ((Equiv.swap i j) 0), x ((Equiv.swap i j) 1), x ((Equiv.swap i j) 2), x ((Equiv.swap i j) 3), x ((Equiv.swap i j) 4), x ((Equiv.swap i j) 5), x ((Equiv.swap i j) 6), x ((Equiv.swap i j) 7)] = …
    fin_cases i <;> fin_cases j <;> first | exact absurd l (by decide) | exact absurd s (by decide) | skip
    --> l : (fun i => i) ⟨0, ⋯⟩ < (fun i => i) ⟨1, ⋯⟩
    --> s : ↑((fun i => i) ⟨0, ⋯⟩) < 6 ↔ ↑((fun i => i) ⟨1, ⋯⟩) < 6  ⊢ (long)
    all_goals
      simp only [Fin.reduceFinMk, Fin.zero_eta, Fin.mk_one, Equiv.swap_apply_def, Fin.reduceEq, if_true, if_false]
      simp only [rz5_eq]; simp only [b0, b1, b2, b3, b5, b6, Fin.reduceLT, neg_neg]; ring

def piece (k : Fin 9) (f : Space → ℝ) (A : Config 8 → ℝ) (x : Config 9) : ℝ := f (x k) * A (x ∘ k.succAbove)
def core (A B : Config 8 → ℝ) (k : Fin 9) : Config 8 → ℝ := if k.val < 5 then ((-1 : ℝ) ^ k.val) • A else ((-1) * (-1 : ℝ) ^ k.val) • B
def glue (f : Space → ℝ) (A B : Config 8 → ℝ) (x : Config 9) : ℝ := ∑ k, 1 * piece k f (core A B k) x
theorem glue_eq (f A B x) : glue f A B x = (1) * (f (x 0) * A ![x 1, x 2, x 3, x 4, x 5, x 6, x 7, x 8]) + (-1) * (f (x 1) * A ![x 0, x 2, x 3, x 4, x 5, x 6, x 7, x 8]) + (1) * (f (x 2) * A ![x 0, x 1, x 3, x 4, x 5, x 6, x 7, x 8]) + (-1) * (f (x 3) * A ![x 0, x 1, x 2, x 4, x 5, x 6, x 7, x 8]) + (1) * (f (x 4) * A ![x 0, x 1, x 2, x 3, x 5, x 6, x 7, x 8]) + (1) * (f (x 5) * B ![x 0, x 1, x 2, x 3, x 4, x 6, x 7, x 8]) + (-1) * (f (x 6) * B ![x 0, x 1, x 2, x 3, x 4, x 5, x 7, x 8]) + (1) * (f (x 7) * B ![x 0, x 1, x 2, x 3, x 4, x 5, x 6, x 8]) + (-1) * (f (x 8) * B ![x 0, x 1, x 2, x 3, x 4, x 5, x 6, x 7]) := by
  rw [glue, Fin.sum_univ_castSucc, Fin.sum_univ_eight]
  simp [piece, core, comp8, Fin.succAbove]
  ring

theorem glue_pauli (f) {A B} (hA : Pauli 4 A) (hB : Pauli 5 B) : Pauli 5 (glue f A B) := …  -- left out, as it's much like another proof

theorem glue_pure (f) {A} (hA : Pauli 4 A) (hC : ∀ z, rz 5 (rz 4 A) z = 0) : PureSpin 5 (glue f A (rz 4 A)) := fun j hj x => by
    --> ⊢ glue f A (rz 4 A) x = ∑ i with ↑i < 5, glue f A (rz 4 A) (x ∘ ⇑(Equiv.swap i j))
    have a0 (a b : Fin 9) (y2 y3 y4 y5 y6 y7 : Space) (_ : b < a) : A ![x a, x b, y2, y3, y4, y5, y6, y7] = -A ![x b, x a, y2, y3, y4, y5, y6, y7] := flip0 hA (by decide) ..
    have a1 (a b : Fin 9) (y0 y3 y4 y5 y6 y7 : Space) (_ : b < a) : A ![y0, x a, x b, y3, y4, y5, y6, y7] = -A ![y0, x b, x a, y3, y4, y5, y6, y7] := flip1 hA (by decide) ..
    have a2 (a b : Fin 9) (y0 y1 y4 y5 y6 y7 : Space) (_ : b < a) : A ![y0, y1, x a, x b, y4, y5, y6, y7] = -A ![y0, y1, x b, x a, y4, y5, y6, y7] := flip2 hA (by decide) ..
    have a4 (a b : Fin 9) (y0 y1 y2 y3 y6 y7 : Space) (_ : b < a) : A ![y0, y1, y2, y3, x a, x b, y6, y7] = -A ![y0, y1, y2, y3, x b, x a, y6, y7] := flip4 hA (by decide) ..
    have a5 (a b : Fin 9) (y0 y1 y2 y3 y4 y7 : Space) (_ : b < a) : A ![y0, y1, y2, y3, y4, x a, x b, y7] = -A ![y0, y1, y2, y3, y4, x b, x a, y7] := flip5 hA (by decide) ..
    have a6 (a b : Fin 9) (y0 y1 y2 y3 y4 y5 : Space) (_ : b < a) : A ![y0, y1, y2, y3, y4, y5, x a, x b] = -A ![y0, y1, y2, y3, y4, y5, x b, x a] := flip6 hA (by decide) ..
    have e (g : Fin 9 → ℝ) : ∑ i : Fin 9 with i.val < 5, g i = g 0 + g 1 + g 2 + g 3 + g 4 := by
      rw [sum_filter, Fin.sum_univ_castSucc, Fin.sum_univ_eight]; simp
    simp only [e, glue_eq, Function.comp_apply]
    obtain rfl | rfl | rfl | rfl : j = 5 ∨ j = 6 ∨ j = 7 ∨ j = 8 := by omega
    · have c6 := hC ![x 0, x 1, x 2, x 3, x 4, x 5, x 7, x 8]; have c7 := hC ![x 0, x 1, x 2, x 3, x 4, x 5, x 6, x 8]; have c8 := hC ![x 0, x 1, x 2, x 3, x 4, x 5, x 6, x 7]
      --> c6 : rz 5 (rz 4 A) ![x 0, x 1, x 2, x 3, x 4, x 5, x 7, x 8] = 0
      --> c7 : rz 5 (rz 4 A) ![x 0, x 1, x 2, x 3, x 4, x 5, x 6, x 8] = 0
      --> c8 : rz 5 (rz 4 A) ![x 0, x 1, x 2, x 3, x 4, x 5, x 6, x 7] = 0  ⊢ (long)
      simp only [rz4_eq, rz5_eq] at c6 c7 c8
      simp only [a0, a1, a2, a4, a5, a6, Fin.reduceLT, neg_neg] at c6 c7 c8
      simp only [Equiv.swap_apply_def, Fin.reduceEq, if_true, if_false]
      simp only [rz4_eq]; simp only [a0, a1, a2, a4, a5, a6, Fin.reduceLT, neg_neg]
      linear_combination (-1) * f (x 6) * c6 + (1) * f (x 7) * c7 + (-1) * f (x 8) * c8
    · have c5 := hC ![x 0, x 1, x 2, x 3, x 4, x 6, x 7, x 8]; have c7 := hC ![x 0, x 1, x 2, x 3, x 4, x 6, x 5, x 8]; have c8 := hC ![x 0, x 1, x 2, x 3, x 4, x 6, x 5, x 7]
      --> c5 : rz 5 (rz 4 A) ![x 0, x 1, x 2, x 3, x 4, x 6, x 7, x 8] = 0
      --> c7 : rz 5 (rz 4 A) ![x 0, x 1, x 2, x 3, x 4, x 6, x 5, x 8] = 0
      --> c8 : rz 5 (rz 4 A) ![x 0, x 1, x 2, x 3, x 4, x 6, x 5, x 7] = 0  ⊢ (long)
      simp only [rz4_eq, rz5_eq] at c5 c7 c8
      simp only [a0, a1, a2, a4, a5, a6, Fin.reduceLT, neg_neg] at c5 c7 c8
      simp only [Equiv.swap_apply_def, Fin.reduceEq, if_true, if_false]
      simp only [rz4_eq]; simp only [a0, a1, a2, a4, a5, a6, Fin.reduceLT, neg_neg]
      linear_combination (1) * f (x 5) * c5 + (-1) * f (x 7) * c7 + (1) * f (x 8) * c8
    · have c5 := hC ![x 0, x 1, x 2, x 3, x 4, x 7, x 6, x 8]; have c6 := hC ![x 0, x 1, x 2, x 3, x 4, x 7, x 5, x 8]; have c8 := hC ![x 0, x 1, x 2, x 3, x 4, x 7, x 5, x 6]
      --> c5 : rz 5 (rz 4 A) ![x 0, x 1, x 2, x 3, x 4, x 7, x 6, x 8] = 0
      --> c6 : rz 5 (rz 4 A) ![x 0, x 1, x 2, x 3, x 4, x 7, x 5, x 8] = 0
      --> c8 : rz 5 (rz 4 A) ![x 0, x 1, x 2, x 3, x 4, x 7, x 5, x 6] = 0  ⊢ (long)
      simp only [rz4_eq, rz5_eq] at c5 c6 c8
      simp only [a0, a1, a2, a4, a5, a6, Fin.reduceLT, neg_neg] at c5 c6 c8
      simp only [Equiv.swap_apply_def, Fin.reduceEq, if_true, if_false]
      simp only [rz4_eq]; simp only [a0, a1, a2, a4, a5, a6, Fin.reduceLT, neg_neg]
      linear_combination (-1) * f (x 5) * c5 + (1) * f (x 6) * c6 + (-1) * f (x 8) * c8
    · have c5 := hC ![x 0, x 1, x 2, x 3, x 4, x 8, x 6, x 7]; have c6 := hC ![x 0, x 1, x 2, x 3, x 4, x 8, x 5, x 7]; have c7 := hC ![x 0, x 1, x 2, x 3, x 4, x 8, x 5, x 6]
      --> c5 : rz 5 (rz 4 A) ![x 0, x 1, x 2, x 3, x 4, x 8, x 6, x 7] = 0
      --> c6 : rz 5 (rz 4 A) ![x 0, x 1, x 2, x 3, x 4, x 8, x 5, x 7] = 0
      --> c7 : rz 5 (rz 4 A) ![x 0, x 1, x 2, x 3, x 4, x 8, x 5, x 6] = 0  ⊢ (long)
      simp only [rz4_eq, rz5_eq] at c5 c6 c7
      simp only [a0, a1, a2, a4, a5, a6, Fin.reduceLT, neg_neg] at c5 c6 c7
      simp only [Equiv.swap_apply_def, Fin.reduceEq, if_true, if_false]
      simp only [rz4_eq]; simp only [a0, a1, a2, a4, a5, a6, Fin.reduceLT, neg_neg]
      linear_combination (1) * f (x 5) * c5 + (-1) * f (x 6) * c6 + (1) * f (x 7) * c7

end HN
end
end

-- Module Hvz
section
noncomputable section
namespace HN
open QM Finset Filter Topology set_option maxHeartbeats 200000

abbrev M8 := molecule 8 4 nuclei
theorem W8 : Weight M8.potential := (regular_molecule ..).weight
theorem W9 : Weight states.potential := (regular_molecule 9 5 _).weight

theorem test_perm {N} {φ : Config N → ℝ} (h : Test φ) (σ : Equiv.Perm (Fin N)) : Test fun x : Config N => φ (x ∘ σ) :=
  h.comp (.perm σ) (contDiff_pi.2 fun i => contDiff_apply ℝ Space (σ i))
theorem energy_perm {φ : Config 8 → ℝ} (σ : Equiv.Perm (Fin 8)) : (M8.energy fun x => φ (x ∘ σ)) = M8.energy φ := by
  rw [← form_self, ← form_self, form, form]; refine .trans ?_ (integral_relabel σ _)
  --> ⊢ ∫ (x : Config 8), ∑ i, ∑ k, pd (unitOf i k) (fun x => φ (x ∘ ⇑σ)) x * pd (unitOf i k) (fun x => φ (x ∘ ⇑σ)) x / (2 * M8.mass i) + M8.potential x * (φ (x ∘ ⇑σ) * φ (x ∘ ⇑σ)) = ∫ (x : Config 8), ∑ i, ∑ k, pd (unitOf i k) φ (x ∘ ⇑σ) * pd (unitOf i k) φ (x ∘ ⇑σ) / (2 * M8.mass i) + M8.potential (x ∘ ⇑σ) * (φ (x ∘ ⇑σ) * φ (x ∘ ⇑σ))
  congr 1; ext x; rw [molecule_potential_comp, ← Equiv.sum_comp σ]; simp only [pd_relabel]; /-> x : Config 8  ⊢ ∑ x_1, ∑ x_2, pd (unitOf x_1 x_2) φ (x ∘ ⇑σ) * pd (unitOf x_1 x_2) φ (x ∘ ⇑σ) / (2 * M8.mass (σ x_1)) + … = … + (molecule 8 4 nuclei).potential x * (φ (x ∘ ⇑σ) * φ (x ∘ ⇑σ)) -/ rfl

/-- The lowest eigenspace among the relabellings of a state. -/
theorem eigenspace {φ : Config 8 → ℝ} (h : M8.IsState φ) : ∃ S : Submodule ℝ (Config 8 → ℝ),
    (∀ v ∈ S, Test v ∧ M8.energy v ≤ M8.energy φ * (∫ x, v x ^ 2) ∧ ∀ σ : Equiv.Perm (Fin 8), (fun x => v (x ∘ σ)) ∈ S) ∧ ∃ A ∈ S, Pauli 4 A ∧ A ≠ 0 := by
  have tφ := Energy.test h
  --> tφ : Test φ
  let V := Submodule.span ℝ (Set.range fun (σ : Equiv.Perm (Fin 8)) (x : Config 8) => φ (x ∘ σ))
  have fd : FiniteDimensional ℝ V := .span_of_finite ℝ (Set.finite_range _)
  have mφ : φ ∈ V := Submodule.subset_span ⟨1, rfl⟩
  have hV {v} (hv : v ∈ V) : Test v ∧ (∀ σ : Equiv.Perm (Fin 8), (fun x => v (x ∘ σ)) ∈ V) ∧
      ∀ w, Test w → (∀ σ : Equiv.Perm (Fin 8), ∫ x, w x * φ (x ∘ σ) = 0) → ∫ x, w x * v x = 0 := by
    induction hv using Submodule.span_induction with
    --> hv : v ∈ Set.range fun σ x => φ (x ∘ ⇑σ)
    | mem v hv => obtain ⟨τ, rfl⟩ := hv; /-> τ : Equiv.Perm (Fin 8)  ⊢ Test ((fun σ x => φ (x ∘ ⇑σ)) τ) ∧ (∀ (σ : Equiv.Perm (Fin 8)), (fun x => (fun σ x => φ (x ∘ ⇑σ)) τ (x ∘ ⇑σ)) ∈ V) ∧ ∀ (w : (Fin 8 → Space) → ℝ), Test w → … → ∫ (x : Fin 8 → Space), w x * (fun σ x => φ (x ∘ ⇑σ)) τ x = 0 -/ exact ⟨test_perm tφ τ, fun σ => Submodule.subset_span ⟨σ * τ, rfl⟩, fun w _ h => h τ⟩
    --> ⊢ Test 0 ∧ (∀ (σ : Equiv.Perm (Fin 8)), (fun x => 0 (x ∘ ⇑σ)) ∈ V) ∧ ∀ (w : (Fin 8 → Space) → ℝ), Test w → … → ∫ (x : Fin 8 → Space), w x * 0 x = 0
    | zero => exact ⟨Test.zero, fun _ => zero_mem V, by simp⟩
    | add x y _ _ a b =>
      --> x y : Config 8 → ℝ;  hx✝ : x ∈ Submodule.span ℝ (Set.range fun σ x => φ (x ∘ ⇑σ))
      --> hy✝ : y ∈ Submodule.span ℝ (Set.range fun σ x => φ (x ∘ ⇑σ))
      --> a : Test x ∧ (∀ (σ : Equiv.Perm (Fin 8)), (fun x_1 => x (x_1 ∘ ⇑σ)) ∈ V) ∧ ∀ (w : (Fin 8 → Space) → ℝ), Test w → (∀ (σ : Equiv.Perm (Fin 8)), ∫ (x : Fin 8 → Space), w x * φ (x ∘ ⇑σ) = 0) → ∫ (x_1 : Fin 8 → Space), w x_1 * x x_1 = 0
      --> b : Test y ∧ (∀ (σ : Equiv.Perm (Fin 8)), (fun x => y (x ∘ ⇑σ)) ∈ V) ∧ ∀ (w : (Fin 8 → Space) → ℝ), Test w → (∀ (σ : Equiv.Perm (Fin 8)), ∫ (x : Fin 8 → Space), w x * φ (x ∘ ⇑σ) = 0) → ∫ (x : Fin 8 → Space), w x * y x = 0
      --> ⊢ Test (x + y) ∧ (∀ (σ : Equiv.Perm (Fin 8)), (fun x_1 => (x + y) (x_1 ∘ ⇑σ)) ∈ V) ∧ ∀ (w : (Fin 8 → Space) → ℝ), Test w → … → ∫ (x_1 : Fin 8 → Space), w x_1 * (x + y) x_1 = 0
      refine ⟨a.1.add b.1, fun σ => add_mem (a.2.1 σ) (b.2.1 σ), fun w hw z => ?_⟩
      --> w : (Fin 8 → Space) → ℝ;  hw : Test w
      --> z : ∀ (σ : Equiv.Perm (Fin 8)), ∫ (x : Fin 8 → Space), w x * φ (x ∘ ⇑σ) = 0
      simp only [Pi.add_apply, mul_add]; /-> ⊢ ∫ (x_1 : Fin 8 → Space), w x_1 * x x_1 + w x_1 * y x_1 = 0 -/ rw [integral_add (a.1.integrable_mul hw.continuous) (b.1.integrable_mul hw.continuous), a.2.2 w hw z, b.2.2 w hw z, add_zero]
    --> c : ℝ;  x : Config 8 → ℝ;  hx✝ : x ∈ Submodule.span ℝ (Set.range fun σ x => φ (x ∘ ⇑σ))
    --> a : Test x ∧ (∀ (σ : Equiv.Perm (Fin 8)), (fun x_1 => x (x_1 ∘ ⇑σ)) ∈ V) ∧ ∀ (w : (Fin 8 → Space) → ℝ), Test w → (∀ (σ : Equiv.Perm (Fin 8)), ∫ (x : Fin 8 → Space), w x * φ (x ∘ ⇑σ) = 0) → ∫ (x_1 : Fin 8 → Space), w x_1 * x x_1 = 0
    --> ⊢ Test (c • x) ∧ (∀ (σ : Equiv.Perm (Fin 8)), (fun x_1 => (c • x) (x_1 ∘ ⇑σ)) ∈ V) ∧ ∀ (w : (Fin 8 → Space) → ℝ), Test w → … → ∫ (x_1 : Fin 8 → Space), w x_1 * (c • x) x_1 = 0
    | smul c x _ a => exact ⟨a.1.const_mul c, fun σ => V.smul_mem c (a.2.1 σ), fun w hw z => by simp [mul_left_comm _ c, integral_const_mul, a.2.2 w hw z]⟩
  clear_value V
  have pos {v} (hv : v ∈ V) (ne : v ≠ 0) : 0 < ∫ x, v x ^ 2 := (Function.ne_iff.1 ne).elim fun _ => Energy.norm_pos (hV hv).1
  obtain ⟨v, mv, nv, min⟩ : ∃ v ∈ V, v ≠ 0 ∧ ∀ w ∈ V, w ≠ 0 → M8.energy v / (∫ x, v x ^ 2) ≤ M8.energy w / ∫ x, w x ^ 2 := by
    let b := Module.finBasis ℝ V
    let T c : Config 8 → ℝ := (b.equivFun.symm c).1
    have eT (c) : T c = fun x => ∑ i, c i * (b i).1 x := by ext; /-> x✝ : Config 8  ⊢ T c x✝ = ∑ i, c i * ↑(b i) x✝ -/ simp [T]
    have t (i) := (hV (b i).2).1
    --> t : ∀ (i : Fin (Module.finrank ℝ ↥V)), Test ↑(b i)
    have nz {c} (hc : c ∈ Metric.sphere 0 1) : T c ≠ 0 := fun z => by
      --> c : Fin (Module.finrank ℝ ↥V) → ℝ;  hc : c ∈ Metric.sphere 0 1;  z : T c = 0  ⊢ False
      have : c = 0 := b.equivFun.symm.map_eq_zero_iff.1 (Subtype.ext z)
      simp [this] at hc
    have on (w) (hw : w ∈ V) (ne : w ≠ 0) : ∃ c ∈ Metric.sphere 0 1, ∃ s : ℝ, s ≠ 0 ∧ T c = s • w := by
      have : b.equivFun ⟨w, hw⟩ ≠ 0 := b.equivFun.map_ne_zero_iff.2 (by simpa)
      exact ⟨‖b.equivFun ⟨w, hw⟩‖⁻¹ • b.equivFun ⟨w, hw⟩, mem_sphere_zero_iff_norm.2 (norm_smul_inv_norm (𝕜 := ℝ) this), _, inv_ne_zero (norm_ne_zero_iff.2 this), by
        --> ⊢ T (‖b.equivFun ⟨w, hw⟩‖⁻¹ • b.equivFun ⟨w, hw⟩) = ‖b.equivFun ⟨w, hw⟩‖⁻¹ • w
        simp only [T, map_smul, LinearEquiv.symm_apply_apply]; /-> ⊢ ↑(‖b.equivFun ⟨w, hw⟩‖⁻¹ • ⟨w, hw⟩) = ‖b.equivFun ⟨w, hw⟩‖⁻¹ • w -/ rfl⟩
    have c1 : Continuous fun c => M8.energy (T c) := by
      simp only [eT, ← form_self, form_sum_sum W8 _ _ _ _ (fun i _ => (t i).trial) fun i _ => (t i).trial]; /-> ⊢ Continuous fun c => ∑ i, ∑ j, c i * form M8 ↑(b i) ↑(b j) * c j -/ fun_prop
    have c2 : Continuous fun c => ∫ x, T c x ^ 2 := by
      simp only [eT, sq, integral_sum_mul_sum _ _ _ _ fun i _ j _ => (t j).integrable_mul (t i).continuous]; /-> ⊢ Continuous fun c => ∑ i, ∑ j, (c i * ∫ (x : Config 8), ↑(b i) x * ↑(b j) x) * c j -/ fun_prop
    obtain ⟨c, hc, m⟩ := (isCompact_sphere _ _).exists_isMinOn ((on φ mφ fun z => by simpa [z] using h.2.2.2).imp fun _ => And.left)
      (c1.continuousOn.div c2.continuousOn fun c hc => (pos (b.equivFun.symm c).2 (nz hc)).ne')
    --> c : Fin (Module.finrank ℝ ↥V) → ℝ;  hc : c ∈ Metric.sphere 0 1
    --> m : IsMinOn ((fun c => M8.energy (T c)) / fun c => ∫ (x : Config 8), T c x ^ 2) (Metric.sphere 0 1) c
    refine ⟨T c, (b.equivFun.symm c).2, nz hc, fun w hw ne => ?_⟩
    --> w : Config 8 → ℝ;  hw : w ∈ V;  ne : w ≠ 0
    --> ⊢ M8.energy (T c) / ∫ (x : Config 8), T c x ^ 2 ≤ M8.energy w / ∫ (x : Config 8), w x ^ 2
    obtain ⟨d, hd, s, hs, e⟩ := on w hw ne
    --> d : Fin (Module.finrank ℝ ↥V) → ℝ;  hd : d ∈ Metric.sphere 0 1;  s : ℝ;  hs : s ≠ 0;  e : T d = s • w
    refine le_of_le_of_eq (m hd) ?_
    --> ⊢ ((fun c => M8.energy (T c)) / fun c => ∫ (x : Config 8), T c x ^ 2) d = …
    simp only [Pi.div_apply, e, Energy.energy_smul, Pi.smul_apply, smul_eq_mul, mul_pow, integral_const_mul]
    --> ⊢ s ^ 2 * M8.energy w / (s ^ 2 * ∫ (a : Config 8), w a ^ 2) = M8.energy w / ∫ (x : Config 8), w x ^ 2
    exact mul_div_mul_left _ _ (by positivity)
  have ev := (div_mul_cancel₀ (M8.energy v) (pos mv nv).ne').symm
  --> ev : M8.energy v = (M8.energy v / ∫ (x : Config 8), v x ^ 2) * ∫ (x : Config 8), v x ^ 2
  generalize M8.energy v / (∫ x, v x ^ 2) = e at min ev
  --> e : ℝ;  min : ∀ w ∈ V, w ≠ 0 → e ≤ M8.energy w / ∫ (x : Config 8), w x ^ 2
  --> ev : M8.energy v = e * ∫ (x : Config 8), v x ^ 2
  have Q := (isL2Form_form W8).shift e
  --> Q : IsForm Trial fun f g => form M8 f g - e * ∫ (x : Config 8), f x * g x
  have ge {w} (hw : w ∈ V) : e * ∫ x, w x ^ 2 ≤ M8.energy w := by
    by_cases z : w = 0
    --> z : w = 0
    · have := Energy.energy_smul (S := M8) (ψ := w) 0
      --> this : M8.energy (0 • w) = 0 ^ 2 * M8.energy w
      simp [z] at this ⊢; /-> this : M8.energy 0 = 0  ⊢ 0 ≤ M8.energy 0 -/ exact this.ge
    --> z : ¬w = 0
    · exact (le_div_iff₀ (pos hw z)).1 (min w hw z)
  let S : Submodule ℝ (Config 8 → ℝ) := {
    carrier := {w | w ∈ V ∧ M8.energy w ≤ e * ∫ x, w x ^ 2}
    zero_mem' := ⟨zero_mem V, by simpa using (Energy.energy_smul (S := M8) (ψ := v) 0).le⟩
    smul_mem' := fun c w hw => ⟨V.smul_mem c hw.1, by
      --> c : ℝ;  w : Config 8 → ℝ;  hw : w ∈ {w | w ∈ V ∧ M8.energy w ≤ e * ∫ (x : Config 8), w x ^ 2}
      --> ⊢ M8.energy (c • w) ≤ e * ∫ (x : Config 8), (c • w) x ^ 2
      simp only [Energy.energy_smul, Pi.smul_apply, smul_eq_mul, mul_pow, integral_const_mul]; /-> ⊢ c ^ 2 * M8.energy w ≤ e * (c ^ 2 * ∫ (a : Config 8), w a ^ 2) -/ nlinarith [hw.2, sq_nonneg c]⟩
    add_mem' := fun {a b} ha hb => ⟨add_mem ha.1 hb.1, by
      --> a b : Config 8 → ℝ;  ha : a ∈ {w | w ∈ V ∧ M8.energy w ≤ e * ∫ (x : Config 8), w x ^ 2}
      --> hb : b ∈ {w | w ∈ V ∧ M8.energy w ≤ e * ∫ (x : Config 8), w x ^ 2}
      --> ⊢ M8.energy (a + b) ≤ e * ∫ (x : Config 8), (a + b) x ^ 2
      have p := Q.square (hV ha.1).1.trial (hV hb.1).1.trial 1; have q := Q.square (hV ha.1).1.trial (hV hb.1).1.trial (-1)
      --> p : form M8 (1 • a + b) (1 • a + b) - e * ∫ (x : Config 8), (1 • a + b) x * (1 • a + b) x = 1 ^ 2 * (form M8 a a - e * ∫ (x : Config 8), a x * a x) + 2 * 1 * (form M8 a b - e * ∫ (x : Config 8), a x * b x) + (form M8 b b - e * ∫ (x : Config 8), b x * b x)
      --> q : form M8 (-1 • a + b) (-1 • a + b) - e * ∫ (x : Config 8), (-1 • a + b) x * (-1 • a + b) x = (-1) ^ 2 * (form M8 a a - e * ∫ (x : Config 8), a x * a x) + 2 * -1 * (form M8 a b - e * ∫ (x : Config 8), a x * b x) + (form M8 b b - e * ∫ (x : Config 8), b x * b x)
      have r := ge (add_mem (V.smul_mem (-1) ha.1) hb.1)
      --> r : e * ∫ (x : Config 8), (-1 • a + b) x ^ 2 ≤ M8.energy (-1 • a + b)
      simp only [form_self, ← sq, one_smul] at p q; linarith [ha.2, hb.2]⟩ }
  have pS {w} (hw : w ∈ S) (σ : Equiv.Perm (Fin 8)) : (fun x => w (x ∘ σ)) ∈ S :=
    ⟨(hV hw.1).2.1 σ, by rw [energy_perm, integral_relabel σ fun x => w x ^ 2]; /-> w : Config 8 → ℝ;  hw : w ∈ S;  σ : Equiv.Perm (Fin 8)  ⊢ M8.energy w ≤ e * ∫ (x : Config 8), w x ^ 2 -/ exact hw.2⟩
  refine ⟨S, fun w hw => ⟨(hV hw.1).1, hw.2.trans (mul_le_mul_of_nonneg_right (by simpa [h.2.2.2] using ge mφ) (by positivity)), pS hw⟩, ?_⟩
  --> ⊢ ∃ A ∈ S, Pauli 4 A ∧ A ≠ 0
  obtain ⟨w, hw, ov⟩ : ∃ w ∈ S, ∫ x, w x * φ x ≠ 0 := by
    by_contra! z
    --> z : ∀ w ∈ S, ∫ (x : Config 8), w x * φ x = 0  ⊢ False
    refine (pos mv nv).ne' ?_
    --> ⊢ ∫ (x : Config 8), v x ^ 2 = 0
    simp only [sq]; refine (hV mv).2.2 v (hV mv).1 fun σ => ?_
    --> σ : Equiv.Perm (Fin 8)  ⊢ ∫ (x : Fin 8 → Space), v x * φ (x ∘ ⇑σ) = 0
    rw [← z _ (pS ⟨mv, ev.le⟩ σ.symm), ← integral_relabel σ fun x => v (x ∘ σ.symm) * φ x]; /-> ⊢ ∫ (x : Fin 8 → Space), v x * φ (x ∘ ⇑σ) = ∫ (x : Config 8), v ((x ∘ ⇑σ) ∘ ⇑(Equiv.symm σ)) * φ (x ∘ ⇑σ) -/ simp [Function.comp_def]
  refine ⟨antisym 4 w, ?_, pauli_antisym 4 w, fun z => ov ?_⟩
  --> ⊢ antisym 4 w ∈ S
  · convert sum_mem (t := range (Numerics.qm_perms 8 4)) fun p _ => S.smul_mem (Numerics.qm_perm_sign 8 4 p) (pS hw (spinPerm 8 4 p).symm)
    --> ⊢ antisym 4 w = ∑ c ∈ range (Numerics.qm_perms 8 4), Numerics.qm_perm_sign 8 4 c • fun x => w (x ∘ ⇑(Equiv.symm (spinPerm 8 4 c)))
    ext; /-> x✝ : Config 8  ⊢ antisym 4 w x✝ = (∑ c ∈ range (Numerics.qm_perms 8 4), …) x✝ -/ simp only [antisym, Finset.sum_apply, Pi.smul_apply, smul_eq_mul]
  --> z : antisym 4 w = 0  ⊢ ∫ (x : Config 8), w x * φ x = 0
  · have : ∫ x, antisym 4 w x * φ x = 0 := by simp [z]
    unfold antisym at this
    --> this : ∫ (x : Config 8), (∑ p ∈ range (Numerics.qm_perms 8 4), Numerics.qm_perm_sign 8 4 p * w (x ∘ ⇑(Equiv.symm (spinPerm 8 4 p)))) * φ x = 0
    rw [Calculus.integral_sum_mul _ _ fun p _ => tφ.integrable_mul (test_perm (hV hw.1).1 _).continuous, sumr (g := fun _ => ∫ x, w x * φ x) fun p _ => by
      --> this : ∑ i ∈ range (Numerics.qm_perms 8 4), Numerics.qm_perm_sign 8 4 i * ∫ (x : Config 8), w (x ∘ ⇑(Equiv.symm (spinPerm 8 4 i))) * φ x = 0
      --> p : ℕ;  x✝ : p < Numerics.qm_perms 8 4
      --> ⊢ Numerics.qm_perm_sign 8 4 p * ∫ (x : Config 8), w (x ∘ ⇑(Equiv.symm (spinPerm 8 4 p))) * φ x = ∫ (x : Config 8), w x * φ x
      rw [← integral_const_mul, ← integral_relabel (spinPerm 8 4 p).symm fun x => w x * φ x]; congr 1; ext x
      --> x : Config 8
      --> ⊢ Numerics.qm_perm_sign 8 4 p * (… * φ x) = w (x ∘ ⇑(Equiv.symm (spinPerm 8 4 p))) * φ (x ∘ ⇑(Equiv.symm (spinPerm 8 4 p)))
      have a := pauli_spinPerm (up := 4) h.2.2.1 p (x ∘ (spinPerm 8 4 p).symm)
      --> a : φ ((x ∘ ⇑(Equiv.symm (spinPerm 8 4 p))) ∘ ⇑(spinPerm 8 4 p)) = Numerics.qm_perm_sign 8 4 p * φ (x ∘ ⇑(Equiv.symm (spinPerm 8 4 p)))
      have s (n p) : Numerics.qm_perm_sign n 4 p ^ 2 = 1 := by
        induction n generalizing p with
        --> ⊢ Numerics.qm_perm_sign 0 4 p ^ 2 = 1
        | zero => rw [Numerics.qm_perm_sign]; /-> ⊢ (if 0 = 0 then 1 else (if p % Numerics.qm_choices 0 4 = 0 then 1 else -1) * Numerics.qm_perm_sign (0 - 1) 4 (p / Numerics.qm_choices 0 4)) ^ 2 = 1 -/ simp
        --> ih : ∀ (p : ℕ), Numerics.qm_perm_sign n 4 p ^ 2 = 1  ⊢ Numerics.qm_perm_sign (n + 1) 4 p ^ 2 = 1
        | succ n ih => rw [Numerics.qm_perm_sign]; simp only [Nat.succ_ne_zero, if_false, mul_pow, Nat.add_sub_cancel, ih]; /-> ⊢ (if p % Numerics.qm_choices (n + 1) 4 = 0 then 1 else -1) ^ 2 * 1 = 1 -/ split <;> simp
      rw [show (x ∘ (spinPerm 8 4 p).symm) ∘ spinPerm 8 4 p = x by simp [Function.comp_def]] at a
      --> a : φ x = Numerics.qm_perm_sign 8 4 p * φ (x ∘ ⇑(Equiv.symm (spinPerm 8 4 p)))
      rw [a]; linear_combination w (x ∘ (spinPerm 8 4 p).symm) * φ (x ∘ (spinPerm 8 4 p).symm) * s 8 p] at this
    --> this : ∑ i ∈ range (Numerics.qm_perms 8 4), ∫ (x : Config 8), w x * φ x = 0
    simpa [Numerics.qm_perms, Numerics.qm_choices] using this

variable {f : Space → ℝ} {A : Config 8 → ℝ}
theorem bounded_support {X : Type} [NormedAddCommGroup X] [NormedSpace ℝ X] {f : X → ℝ} (h : Test f) : ∃ R > 0, ∀ x, f x ≠ 0 → ‖x‖ ≤ R :=
  h.compact.isBounded.exists_pos_norm_le.imp fun _ h => ⟨h.1, fun x hx => h.2 x (subset_tsupport f hx)⟩

theorem piece_test (k) (hf : Test f) (hA : Test A) : Test (piece k f A) := by
  refine ⟨(hf.smooth.comp (contDiff_apply ℝ Space k)).mul (hA.smooth.comp (contDiff_pi.2 fun i => contDiff_apply ℝ Space _)), ?_⟩
  --> ⊢ HasCompactSupport (piece k f A)
  obtain ⟨R, r, hR⟩ := bounded_support hf; obtain ⟨S, s, hS⟩ := bounded_support hA
  --> R : ℝ;  r : R > 0;  hR : ∀ (x : Space), f x ≠ 0 → ‖x‖ ≤ R;  S : ℝ;  s : S > 0
  --> hS : ∀ (x : Config 8), A x ≠ 0 → ‖x‖ ≤ S
  refine .of_support_subset_isCompact (isCompact_closedBall 0 (R + S)) fun x hx => mem_closedBall_zero_iff.2 ((pi_norm_le_iff_of_nonneg (by positivity)).2 fun i => ?_)
  --> x : Config 9;  hx : x ∈ Function.support (piece k f A);  i : Fin 9  ⊢ ‖x i‖ ≤ R + S
  obtain ⟨a, b⟩ := mul_ne_zero_iff.1 hx
  --> a : f (x k) ≠ 0;  b : A (x ∘ k.succAbove) ≠ 0
  rcases k.eq_self_or_eq_succAbove i with rfl | ⟨j, rfl⟩
  --> hx : x ∈ Function.support (piece i f A);  a : f (x i) ≠ 0;  b : A (x ∘ i.succAbove) ≠ 0
  · linarith [hR _ a]
  --> j : Fin 8  ⊢ ‖x (k.succAbove j)‖ ≤ R + S
  · exact (norm_le_pi_norm (x ∘ k.succAbove) j).trans (by linarith [hS _ b])

theorem piece_int (k) (hf : Test f) (hA : Weight A) (h : Integrable (piece k f A)) : ∫ x, piece k f A x = (∫ y, f y) * ∫ z, A z := by
  rw [integral_insertNth h k]; /-> ⊢ ∫ (z : Config 8) (y : Space), piece k f A (k.insertNth y z) = (∫ (y : Space), f y) * ∫ (z : Config 8), A z -/ simp [piece, Function.comp_def, integral_mul_const, integral_const_mul]

theorem piece_norm (k) (hf : Test f) (hA : Test A) : ∫ x, piece k f A x ^ 2 = (∫ y, f y ^ 2) * ∫ z, A z ^ 2 := by
  have := piece_test k hf hA
  --> this : Test (piece k f A)
  rw [integral_insertNth (by fun_prop) k]; /-> ⊢ ∫ (z : Config 8) (y : Space), piece k f A (k.insertNth y z) ^ 2 = … -/ simp [piece, mul_pow, Function.comp_def, integral_mul_const, integral_const_mul]

theorem piece_energy (k) (hf : Test f) (hA : Test A) {ε E : ℝ} (e0 : 0 < ε) (hE : M8.energy A ≤ E * ∫ z, A z ^ 2) (kin : ∫ y, gradSq f y ≤ ε * ∫ y, f y ^ 2)
    (far : ∀ y z, f y ≠ 0 → A z ≠ 0 → ∀ j, 1 / ‖y - z j‖ ≤ ε) : states.energy (piece k f A) ≤ (E + 9 * ε) * ∫ x, piece k f A x ^ 2 := by
  have t := piece_test k hf hA
  --> t : Test (piece k f A)
  have d (v x) : pd v (piece k f A) x = f (x k) * pd (v ∘ k.succAbove) A (x ∘ k.succAbove) + A (x ∘ k.succAbove) * pd (v k) f (x k) :=
    pd_of_hasFDerivAt (((hf.differentiable _).hasFDerivAt.comp x (hasFDerivAt_apply (𝕜 := ℝ) k x)).mul ((hA.differentiable _).hasFDerivAt.comp x
      (ContinuousLinearMap.pi fun j : Fin 8 => ContinuousLinearMap.proj (R := ℝ) (φ := fun _ : Fin 9 => Space) (k.succAbove j)).hasFDerivAt))
  have ki (y z) : kinetic states.mass (piece k f A) (k.insertNth y z) = gradSq f y / 2 * A z ^ 2 + f y ^ 2 * kinetic M8.mass A z := by
    have u1 (l) : unitOf k l ∘ k.succAbove = 0 := by ext1 j; /-> j : Fin 8  ⊢ (unitOf k l ∘ k.succAbove) j = 0 j -/ simp [unitOf]
    have u2 (i l) : unitOf (k.succAbove i) l ∘ k.succAbove = unitOf i l := by ext1 j; /-> j : Fin 8  ⊢ (unitOf (k.succAbove i) l ∘ k.succAbove) j = unitOf i l j -/ simp [unitOf, Pi.single_apply]
    rw [kinetic_eq, kinetic_eq, Fin.sum_univ_succAbove _ k]
    --> ⊢ gradSqOf k (piece k f A) (k.insertNth y z) / (2 * states.mass k) + ∑ i, gradSqOf (k.succAbove i) (piece k f A) (k.insertNth y z) / (2 * states.mass (k.succAbove i)) = gradSq f y / 2 * A z ^ 2 + f y ^ 2 * ∑ i, gradSqOf i A z / (2 * M8.mass i)
    simp only [gradSqOf, gradSq, d, u1, u2]
    simp [unitOf, pd, Function.comp_def, mul_pow, ← mul_sum, ← sum_div, states, molecule, Particles.restrict]; /-> ⊢ ((A fun x => z x) ^ 2 * ∑ i, (fderiv ℝ f y) (unit i) ^ 2) / 2 + (f y ^ 2 * ∑ i, ∑ i_1, (fderiv ℝ A fun x => z x) (Pi.single i (unit i_1)) ^ 2) / 2 = (∑ k, (fderiv ℝ f y) (unit k) ^ 2) / 2 * A z ^ 2 + f y ^ 2 * ((∑ i, ∑ k, (fderiv ℝ A z) (Pi.single i (unit k)) ^ 2) / 2) -/ ring
  have po (y z) : states.potential (k.insertNth y z) ≤ M8.potential z + ∑ j, 1 / ‖y - z j‖ := by
    have s {N} (x : Config N) := Kernel.sum_pairs (fun i j => 1 / ‖x i - x j‖) fun _ _ => by rw [norm_sub_rev]
    --> s : ∀ {N : ℕ} (x : Config N), ∑ i, ∑ j, 1 / ‖x i - x j‖ = 2 * ∑ i, ∑ j < i, 1 / ‖x i - x j‖ + ∑ i, 1 / ‖x i - x i‖
    have a := s (k.insertNth y z); have b := s z
    --> a : ∑ i, ∑ j, 1 / ‖k.insertNth y z i - k.insertNth y z j‖ = 2 * ∑ i, ∑ j < i, 1 / ‖k.insertNth y z i - k.insertNth y z j‖ + ∑ i, 1 / ‖k.insertNth y z i - k.insertNth y z i‖
    --> b : ∑ i, ∑ j, 1 / ‖z i - z j‖ = 2 * ∑ i, ∑ j < i, 1 / ‖z i - z j‖ + ∑ i, 1 / ‖z i - z i‖
    have n : 0 ≤ (nuclei.map fun n => n.1 / ‖y - n.2‖).sum := by simp only [nuclei, List.map, List.sum_cons, List.sum_nil]; /-> ⊢ 0 ≤ 7 / ‖y - !₂[-0.536, -0.272, 0]‖ + (1 / ‖y - !₂[-0.794, 1.746, 0]‖ + (2 / ‖y - !₂[2.274, 8e-2, 0]‖ + 0)) -/ positivity
    change coulomb _ _ + _ ≤ coulomb _ _ + _ + _
    --> ⊢ coulomb nuclei (k.insertNth y z) + nuclearRepulsion nuclei ≤ coulomb nuclei z + nuclearRepulsion nuclei + ∑ j, 1 / ‖y - z j‖
    simp only [coulomb, sum_sub_distrib]
    --> ⊢ ∑ x, ∑ j < x, 1 / ‖k.insertNth y z x - k.insertNth y z j‖ - ∑ x, (List.map (fun n => n.1 / ‖k.insertNth y z x - n.2‖) nuclei).sum + nuclearRepulsion nuclei ≤ ∑ x, ∑ j < x, 1 / ‖z x - z j‖ - ∑ x, (List.map (fun n => n.1 / ‖z x - n.2‖) nuclei).sum + nuclearRepulsion nuclei + ∑ j, 1 / ‖y - z j‖
    generalize ∑ i : Fin 9, ∑ j ∈ Iio i, 1 / ‖(k.insertNth y z : Config 9) i - (k.insertNth y z : Config 9) j‖ = P at a ⊢
    --> P : ℝ
    --> a : ∑ i, ∑ j, 1 / ‖k.insertNth y z i - k.insertNth y z j‖ = 2 * P + ∑ i, 1 / ‖k.insertNth y z i - k.insertNth y z i‖
    --> ⊢ P - … + nuclearRepulsion nuclei ≤ …
    simp only [Fin.sum_univ_succAbove _ k, Fin.insertNth_apply_same, Fin.insertNth_apply_succAbove, sum_add_distrib, norm_sub_rev _ y] at a ⊢
    --> a : 1 / ‖y - y‖ + ∑ x, 1 / ‖y - z x‖ + (∑ x, 1 / ‖y - z x‖ + ∑ x, ∑ x_1, 1 / ‖z x - z x_1‖) = 2 * P + (1 / ‖y - y‖ + ∑ x, 1 / ‖z x - z x‖)
    --> ⊢ P - ((List.map (fun n => n.1 / ‖y - n.2‖) nuclei).sum + …) + nuclearRepulsion nuclei ≤ ∑ x, ∑ j < x, 1 / ‖z x - z j‖ - ∑ x, (List.map (fun n => n.1 / ‖z x - n.2‖) nuclei).sum + nuclearRepulsion nuclei + ∑ j, 1 / ‖y - z j‖
    linarith
  have w8 := W8; have w9 := W9
  --> w8 : Weight M8.potential;  w9 : Weight states.potential
  let G (x : Config 9) := kinetic states.mass (piece k f A) x + (M8.potential (x ∘ k.succAbove) + 8 * ε) * piece k f A x ^ 2
  have w : Weight fun x : Config 9 => M8.potential (x ∘ k.succAbove) :=
    W8.comp (Onto.clm (Slice.several k.succAbove k.succAbove_right_injective).get fun z => ⟨_, Slice.get_embed _ z⟩)
  have iG : Integrable G := (Rapid.kinetic t.trial _).integrable.add (Energy.integrable (w.add (.const _)) t.trial)
  refine (integral_mono (by fun_prop) iG fun x => ?_).trans ?_
  --> x : Config 9  ⊢ kinetic states.mass (piece k f A) x + states.potential x * piece k f A x ^ 2 ≤ G x
  · obtain ⟨y, z, rfl⟩ : ∃ y z, x = k.insertNth y z := ⟨_, _, (k.insertNth_self_removeNth x).symm⟩
    --> ⊢ kinetic states.mass (piece k f A) (k.insertNth y z) + states.potential (k.insertNth y z) * piece k f A (k.insertNth y z) ^ 2 ≤ G (k.insertNth y z)
    simp only [G, piece, Function.comp_def, Fin.insertNth_apply_same, Fin.insertNth_apply_succAbove, add_le_add_iff_left]
    --> ⊢ states.potential (k.insertNth y z) * (f y * A fun x => z x) ^ 2 ≤ ((M8.potential fun x => z x) + 8 * ε) * (f y * A fun x => z x) ^ 2
    by_cases n : f y * A z = 0
    --> n : f y * A z = 0
    · simp [n]
    --> n : ¬f y * A z = 0
    refine mul_le_mul_of_nonneg_right ((po y z).trans ?_) (sq_nonneg _)
    --> ⊢ M8.potential z + ∑ j, 1 / ‖y - z j‖ ≤ (M8.potential fun x => z x) + 8 * ε
    grw [sum_le_sum fun j _ => far y z (mul_ne_zero_iff.1 n).1 (mul_ne_zero_iff.1 n).2 j]; /-> ⊢ M8.potential z + ∑ i, ε ≤ (M8.potential fun x => z x) + 8 * ε -/ simp
  --> ⊢ ∫ (x : Config 9), G x ≤ (E + 9 * ε) * ∫ (x : Config 9), piece k f A x ^ 2
  have e (y z) : G (k.insertNth y z) = (gradSq f y / 2 + 8 * ε * f y ^ 2) * A z ^ 2 + f y ^ 2 * (kinetic M8.mass A z + M8.potential z * A z ^ 2) := by
    simp only [G, ki]; simp only [piece, Function.comp_def, Fin.insertNth_apply_same, Fin.insertNth_apply_succAbove]; /-> ⊢ gradSq f y / 2 * A z ^ 2 + f y ^ 2 * kinetic M8.mass A z + ((M8.potential fun x => z x) + 8 * ε) * (f y * A fun x => z x) ^ 2 = … -/ ring
  have e' (z) : ∫ y, G (k.insertNth y z) = ((∫ y, gradSq f y) / 2 + 8 * ε * ∫ y, f y ^ 2) * A z ^ 2 + (∫ y, f y ^ 2) * (kinetic M8.mass A z + M8.potential z * A z ^ 2) := by
    simp only [e]; /-> ⊢ ∫ (y : Space), (gradSq f y / 2 + 8 * ε * f y ^ 2) * A z ^ 2 + f y ^ 2 * … = ((∫ (y : Space), gradSq f y) / 2 + 8 * ε * ∫ (y : Space), f y ^ 2) * A z ^ 2 + (∫ (y : Space), f y ^ 2) * (kinetic M8.mass A z + M8.potential z * A z ^ 2) -/ simp (disch := fun_prop) only [integral_add, integral_mul_const, integral_const_mul, integral_div]
  rw [integral_insertNth iG k, piece_norm k hf hA]; simp only [e']
  --> ⊢ ∫ (z : Config 8), ((∫ (y : Space), gradSq f y) / 2 + 8 * ε * ∫ (y : Space), f y ^ 2) * A z ^ 2 + (∫ (y : Space), f y ^ 2) * (kinetic M8.mass A z + M8.potential z * A z ^ 2) ≤ (E + 9 * ε) * ((∫ (y : Space), f y ^ 2) * ∫ (z : Config 8), A z ^ 2)
  rw [integral_add (by fun_prop) (by fun_prop), integral_const_mul, integral_const_mul]
  --> ⊢ (… * ∫ (a : Config 8), A a ^ 2) + (∫ (y : Space), f y ^ 2) * ∫ (a : Config 8), kinetic M8.mass A a + M8.potential a * A a ^ 2 ≤ …
  have a : 0 ≤ ∫ z, A z ^ 2 := by positivity
  have b : 0 ≤ ∫ z, f z ^ 2 := by positivity
  unfold Particles.energy at hE
  --> hE : ∫ (x : Fin 8 → Space), kinetic M8.mass A x + M8.potential x * A x ^ 2 ≤ E * ∫ (z : Config 8), A z ^ 2
  linarith [mul_le_mul_of_nonneg_left hE b, mul_le_mul_of_nonneg_left kin a, mul_nonneg e0.le (mul_nonneg a b)]

theorem apart {N} (S : Particles N) {u v : Config N → ℝ} (hu : Test u) (hv : Test v) (z : ∀ x, u x * v x = 0) : form S u v = 0 := by
  have one {u v : Config N → ℝ} (hu : Continuous u) (z : ∀ x, u x * v x = 0) (w x) : pd w v x * u x = 0 := by
    by_cases h : u x = 0
    --> h : u x = 0
    · simp [h]
    --> h : ¬u x = 0
    have : v =ᶠ[𝓝 x] fun _ => 0 := (hu.continuousAt.eventually_ne h).mono fun y hy => (mul_eq_zero.1 (z y)).resolve_left hy
    --> this : v =ᶠ[𝓝 x] fun x => 0
    simp [pd, this.fderiv_eq]
  have two (w x) := one (Calculus.contDiff_pd hv.smooth w).continuous (one hu.continuous z w) w x
  --> two : ∀ (w x : Config N), pd w u x * pd w v x = 0
  simp only [form, two, z]; /-> ⊢ ∫ (x : Config N), ∑ x, ∑ x_1, 0 / (2 * S.mass x) + S.potential x * 0 = 0 -/ simp

theorem wide {ε : ℝ} (e0 : 0 < ε) : ∃ f : Space → ℝ, Test f ∧ ∫ y, gradSq f y < ε * ∫ y, f y ^ 2 := by
  have p : 0 < ε / 4 := by positivity
  have t := sg_trial (A := 0) p
  --> t : Trial (sg (ε / 4) 0)
  obtain ⟨F, a⟩ := t.exists_approximates
  --> F : ℕ → Space → ℝ;  a : Approximates F (sg (ε / 4) 0)
  refine (a.gradSq.integral.eventually_lt (a.value.sq.integral.const_mul ε) ?_).exists.elim fun n h => ⟨F n, a.test n, h⟩
  --> ⊢ ∫ (x : Space), gradSq (sg (ε / 4) 0) x < ε * ∫ (x : Space), sg (ε / 4) 0 x ^ 2
  have k := kin_sg (A := 0) (B := 0) p p
  --> k : form₁ (fun x => 0) (sg (ε / 4) 0) (sg (ε / 4) 0) = Numerics.kin2 (ε / 4) (ε / 4) (‖0 - 0‖ ^ 2)
  rw [form₁_self (.const 0) t, Numerics.kin2] at k
  --> k : (∫ (x : Space), gradSq (sg (ε / 4) 0) x) / 2 + ∫ (x : Space), 0 * sg (ε / 4) 0 x ^ 2 = ε / 4 * (ε / 4) / (ε / 4 + ε / 4) * (3 - 2 * (ε / 4 * (ε / 4) / (ε / 4 + ε / 4)) * ‖0 - 0‖ ^ 2) * Numerics.ovl2 (ε / 4) (ε / 4) (‖0 - 0‖ ^ 2)
  simp only [sq (sg _ _ _)]; rw [int_sg2 p p.le]
  --> ⊢ ∫ (x : Space), gradSq (sg (ε / 4) 0) x < ε * Numerics.ovl2 (ε / 4) (ε / 4) (‖0 - 0‖ ^ 2)
  have o : 0 < Numerics.ovl2 (ε / 4) (ε / 4) (‖(0 : Space) - 0‖ ^ 2) := by rw [Numerics.ovl2, ovl_eq (by positivity)]; /-> ⊢ 0 < Real.exp (-(ε / 4 * (ε / 4) / (ε / 4 + ε / 4)) * ‖0 - 0‖ ^ 2) * √(Real.pi / (ε / 4 + ε / 4)) ^ 3 -/ positivity
  generalize Numerics.ovl2 _ _ _ = s at *
  --> s : ℝ
  --> k : (∫ (x : Space), gradSq (sg (ε / 4) 0) x) / 2 + ∫ (x : Space), 0 * sg (ε / 4) 0 x ^ 2 = ε / 4 * (ε / 4) / (ε / 4 + ε / 4) * (3 - 2 * (ε / 4 * (ε / 4) / (ε / 4 + ε / 4)) * ‖0 - 0‖ ^ 2) * s
  --> o : 0 < s  ⊢ ∫ (x : Space), gradSq (sg (ε / 4) 0) x < ε * s
  rw [show ε / 4 * (ε / 4) / (ε / 4 + ε / 4) = ε / 8 by field_simp; norm_num] at k
  --> k : … = ε / 8 * (3 - 2 * (ε / 8) * ‖0 - 0‖ ^ 2) * s
  simp at k; /-> k : (∫ (x : Space), gradSq (sg (ε / 4) 0) x) / 2 = ε / 8 * 3 * s -/ nlinarith [mul_pos e0 o]

theorem level_le_core (hA : Test A) (hB : Test (rz 4 A)) (pA : Pauli 4 A) (nz : A ≠ 0) (hC : ∀ z, rz 5 (rz 4 A) z = 0) {E : ℝ}
    (eA : M8.energy A ≤ E * ∫ z, A z ^ 2) (eB : M8.energy (rz 4 A) ≤ E * ∫ z, rz 4 A z ^ 2) : states.level 99 ≤ E := by
  have al (f) : states.Allowed (glue f A (rz 4 A)) := ⟨glue_pauli f pA (pauli_rz4 pA), glue_pure f pA hC⟩
  generalize rz 4 A = B at *
  --> B : Config 8 → ℝ;  hB : Test B;  hC : ∀ (z : Config 8), rz 5 B z = 0
  --> eB : M8.energy B ≤ E * ∫ (z : Config 8), B z ^ 2;  al : ∀ (f : Space → ℝ), states.Allowed (glue f A B)
  obtain ⟨R, r, hR⟩ : ∃ R > 0, ∀ k z, core A B k z ≠ 0 → ∀ j, ‖z j‖ ≤ R := by
    obtain ⟨R, r, hR⟩ := bounded_support hA; obtain ⟨S, s, hS⟩ := bounded_support hB
    --> R : ℝ;  r : R > 0;  hR : ∀ (x : Config 8), A x ≠ 0 → ‖x‖ ≤ R;  S : ℝ;  s : S > 0
    --> hS : ∀ (x : Config 8), B x ≠ 0 → ‖x‖ ≤ S
    refine ⟨R + S, by positivity, fun k z n j => (norm_le_pi_norm z j).trans ?_⟩
    --> k : Fin 9;  z : Config 8;  n : core A B k z ≠ 0;  j : Fin 8  ⊢ ‖z‖ ≤ R + S
    unfold core at n; split at n
    --> h✝ : ↑k < 5;  n : ((-1) ^ ↑k • A) z ≠ 0
    · linarith [hR z (right_ne_zero_of_mul n)]
    --> h✝ : ¬↑k < 5;  n : ((-1 * (-1) ^ ↑k) • B) z ≠ 0
    · linarith [hS z (right_ne_zero_of_mul n)]
  have hc (k) : Test (core A B k) ∧ M8.energy (core A B k) ≤ E * ∫ z, core A B k z ^ 2 := by
    have this {A} (h : Test A) (e : M8.energy A ≤ E * ∫ z, A z ^ 2) (c : ℝ) : Test (c • A) ∧ M8.energy (c • A) ≤ E * ∫ z, (c • A) z ^ 2 :=
      ⟨h.const_mul c, by simp only [Energy.energy_smul, Pi.smul_apply, smul_eq_mul, mul_pow, integral_const_mul]; /-> hA : Test A✝;  pA : Pauli 4 A✝;  nz : A✝ ≠ 0;  eA : M8.energy A✝ ≤ E * ∫ (z : Config 8), A✝ z ^ 2;  al : ∀ (f : Space → ℝ), states.Allowed (glue f A✝ B);  hR : ∀ (k : Fin 9) (z : Config 8), core A✝ B k z ≠ 0 → ∀ (j : Fin 8), ‖z j‖ ≤ R;  A : (Fin 8 → Space) → ℝ;  h : Test A;  e : M8.energy A ≤ E * ∫ (z : Fin 8 → Space), A z ^ 2;  c : ℝ  ⊢ c ^ 2 * M8.energy A ≤ E * (c ^ 2 * ∫ (a : Fin 8 → Space), A a ^ 2) -/ nlinarith [sq_nonneg c]⟩
    unfold core; split; /-> h✝ : ↑k < 5  ⊢ Test ((-1) ^ ↑k • A) ∧ M8.energy ((-1) ^ ↑k • A) ≤ E * ∫ (z : Config 8), ((-1) ^ ↑k • A) z ^ 2 -/ exacts [this hA eA _, this hB eB _]
  have pc : 0 < ∑ k, ∫ z, core A B k z ^ 2 := sum_pos' (fun _ _ => by positivity) ⟨0, mem_univ _, by
    --> ⊢ 0 < ∫ (z : Config 8), core A B 0 z ^ 2
    simpa [core] using (Function.ne_iff.1 nz).elim fun _ => Energy.norm_pos hA⟩
  suffices ∀ ε > 0, states.level 99 < E + 10 * ε from le_of_forall_pos_lt_add fun ε e => by linarith [this (ε / 10) (by positivity)]
  intro ε e0
  --> ε : ℝ;  e0 : ε > 0
  obtain ⟨f, hf, kin⟩ := wide e0
  --> f : Space → ℝ;  hf : Test f;  kin : ∫ (y : Space), gradSq f y < ε * ∫ (y : Space), f y ^ 2
  have pf : 0 < ∫ y, f y ^ 2 := pos_of_mul_pos_right (lt_of_le_of_lt (by unfold gradSq; positivity) kin) e0.le
  obtain ⟨S, s, hS⟩ := bounded_support hf
  --> S : ℝ;  s : S > 0;  hS : ∀ (x : Space), f x ≠ 0 → ‖x‖ ≤ S
  let g (m : ℕ) (y : Space) := f (y - (R + 1 / ε + S + 3 * S * m) • unit 0)
  have tg (m) : Test (g m) := hf.comp (by fun_prop) (by fun_prop)
  have ng (m) : ∫ y, g m y ^ 2 = ∫ y, f y ^ 2 := integral_sub_right_eq_self (fun y => f y ^ 2) _
  have kg (m) : ∫ y, gradSq (g m) y = ∫ y, gradSq f y := by simp only [gradSq, g, pd_translate]; /-> ⊢ ∫ (y : Space), ∑ x, pd (unit x) f (y - (R + 1 / ε + S + 3 * S * ↑m) • unit 0) ^ 2 = ∫ (y : Space), ∑ k, pd (unit k) f y ^ 2 -/ exact integral_sub_right_eq_self (gradSq f) _
  have ie : 0 < 1 / ε := by positivity
  have sg {m y} (n : g m y ≠ 0) : R + 1 / ε + 3 * S * m ≤ ‖y‖ ∧ ‖y‖ ≤ R + 1 / ε + 2 * S + 3 * S * m := by
    have := (abs_norm_sub_norm_le _ _).trans (hS _ n)
    --> this : |‖y‖ - ‖(R + 1 / ε + S + 3 * S * ↑m) • unit 0‖| ≤ S
    rw [norm_smul, show ‖unit 0‖ = 1 by simp [unit], Real.norm_of_nonneg (by positivity), abs_le] at this
    --> this : -S ≤ ‖y‖ - (R + 1 / ε + S + 3 * S * ↑m) * 1 ∧ ‖y‖ - (R + 1 / ε + S + 3 * S * ↑m) * 1 ≤ S
    constructor <;> linarith
  have tp (m k) := piece_test k (tg m) (hc k).1
  --> tp : ∀ (m : ℕ) (k : Fin 9), Test (piece k (g m) (core A B k))
  have dis (m n k l) (ne : ¬ (m = n ∧ k = l)) (x) : piece k (g m) (core A B k) x * piece l (g n) (core A B l) x = 0 := by
    by_contra z
    --> z : ¬piece k (g m) (core A B k) x * piece l (g n) (core A B l) x = 0  ⊢ False
    simp only [piece, mul_eq_zero, not_or] at z
    --> z : (¬g m (x k) = 0 ∧ ¬core A B k (x ∘ k.succAbove) = 0) ∧ ¬g n (x l) = 0 ∧ ¬core A B l (x ∘ l.succAbove) = 0
    have a := sg z.1.1; have b := sg z.2.1
    --> a : R + 1 / ε + 3 * S * ↑m ≤ ‖x k‖ ∧ ‖x k‖ ≤ R + 1 / ε + 2 * S + 3 * S * ↑m
    --> b : R + 1 / ε + 3 * S * ↑n ≤ ‖x l‖ ∧ ‖x l‖ ≤ R + 1 / ε + 2 * S + 3 * S * ↑n
    rcases k.eq_self_or_eq_succAbove l with rfl | ⟨j, rfl⟩
    --> ne : ¬(m = n ∧ l = l)
    --> z : (¬g m (x l) = 0 ∧ ¬core A B l (x ∘ l.succAbove) = 0) ∧ ¬g n (x l) = 0 ∧ ¬core A B l (x ∘ l.succAbove) = 0
    --> a : R + 1 / ε + 3 * S * ↑m ≤ ‖x l‖ ∧ ‖x l‖ ≤ R + 1 / ε + 2 * S + 3 * S * ↑m
    · rcases (by omega : m + 1 ≤ n ∨ n + 1 ≤ m) with h | h <;> rify at h <;> nlinarith
    --> j : Fin 8;  ne : ¬(m = n ∧ k = k.succAbove j)
    --> z : … ∧ ¬g n (x (k.succAbove j)) = 0 ∧ ¬core A B (k.succAbove j) (x ∘ (k.succAbove j).succAbove) = 0
    --> b : R + 1 / ε + 3 * S * ↑n ≤ ‖x (k.succAbove j)‖ ∧ ‖x (k.succAbove j)‖ ≤ R + 1 / ε + 2 * S + 3 * S * ↑n
    · have : ‖x (k.succAbove j)‖ ≤ R := hR k _ z.1.2 j
      have : 0 ≤ 3 * S * n := by positivity
      linarith
  have tu (m) : Test (glue (g m) A B) := .sum _ fun k _ => (tp m k).const_mul 1
  have ov (m n) : ∫ x, glue (g m) A B x * glue (g n) A B x = if m = n then ∑ k, ∫ x, piece k (g m) (core A B k) x ^ 2 else 0 := by
    unfold glue; rw [integral_sum_mul_sum _ _ _ _ fun k _ l _ => (tp n l).integrable_mul (tp m k).continuous]
    --> ⊢ ∑ i, ∑ j, (1 * ∫ (x : Config 9), piece i (g m) (core A B i) x * piece j (g n) (core A B j) x) * 1 = …
    split_ifs with e
    --> e : m = n
    --> ⊢ ∑ i, ∑ j, (1 * ∫ (x : Config 9), piece i (g m) (core A B i) x * piece j (g n) (core A B j) x) * 1 = ∑ k, ∫ (x : Config 9), piece k (g m) (core A B k) x ^ 2
    · exact sum_congr rfl fun k _ => (sum_eq_single_of_mem k (mem_univ _) fun l _ ne => by simp only [dis m n k l (by tauto)]; simp).trans (by simp [e, sq])
    --> e : ¬m = n
    --> ⊢ ∑ i, ∑ j, (1 * ∫ (x : Config 9), piece i (g m) (core A B i) x * piece j (g n) (core A B j) x) * 1 = 0
    · simp only [fun k l => dis m n k l (by tauto)]; /-> ⊢ ∑ x, ∑ x, (1 * ∫ (x : Config 9), 0) * 1 = 0 -/ simp
  have fo (m n) : form states (glue (g m) A B) (glue (g n) A B) = if m = n then ∑ k, states.energy (piece k (g m) (core A B k)) else 0 := by
    unfold glue; rw [form_sum_sum W9 _ _ _ _ (fun k _ => (tp m k).trial) fun k _ => (tp n k).trial]
    --> ⊢ ∑ i, ∑ j, 1 * form states (piece i (g m) (core A B i)) (piece j (g n) (core A B j)) * 1 = …
    have z (k l ne) := apart states (tp m k) (tp n l) (dis m n k l ne)
    --> z : ∀ (k l : Fin 9), ¬(m = n ∧ k = l) → form states (piece k (g m) (core A B k)) (piece l (g n) (core A B l)) = 0
    split_ifs with e
    --> e : m = n
    --> ⊢ ∑ i, ∑ j, 1 * form states (piece i (g m) (core A B i)) (piece j (g n) (core A B j)) * 1 = ∑ k, states.energy (piece k (g m) (core A B k))
    · exact sum_congr rfl fun k _ => (sum_eq_single_of_mem k (mem_univ _) fun l _ ne => by simp [z k l (by tauto)]).trans (by simp [e, form_self])
    --> e : ¬m = n
    --> ⊢ ∑ i, ∑ j, 1 * form states (piece i (g m) (core A B i)) (piece j (g n) (core A B j)) * 1 = 0
    · simp only [fun k l => z k l (by tauto)]; /-> ⊢ ∑ x, ∑ x, 1 * 0 * 1 = 0 -/ simp
  have nn (m) : ∑ k, ∫ x, piece k (g m) (core A B k) x ^ 2 = (∫ y, f y ^ 2) * ∑ k, ∫ z, core A B k z ^ 2 := by
    simp only [piece_norm _ (tg m) (hc _).1, ng, mul_sum]
  have reg : Regular states := (regular_molecule 9 5 nuclei).restrict ((tu 0).admits (al _)) (by simp only [sq]; rw [ov, if_pos rfl, nn]; /-> ⊢ 0 < (∫ (y : Space), f y ^ 2) * ∑ k, ∫ (z : Config 8), core A B k z ^ 2 -/ positivity)
    fun t u v _ _ a b j hj x => by rw [sum_add_distrib, ← mul_sum, ← a j hj x, ← b j hj x]
  refine (reg.level_lt (u := fun m => glue (g m) A B) (fun m _ => (tu m).admits (al _)) (mul_pos e0 (mul_pos pf pc)) fun c => sum_nonneg fun m _ => sum_nonneg fun n _ => ?_).1
  --> c : ℕ → ℝ;  m : ℕ;  x✝¹ : m ∈ range (99 + 1);  n : ℕ;  x✝ : n ∈ range (99 + 1)
  --> ⊢ 0 ≤ c m * (fun i j => ((E + 10 * ε) * ∫ (x : Config 9), glue (g i) A B x * glue (g j) A B x) - form states (glue (g i) A B) (glue (g j) A B) - if i = j then ε * ((∫ (y : Space), f y ^ 2) * ∑ k, ∫ (z : Config 8), core A B k z ^ 2) else 0) m n * c n
  simp only [ov, fo]; split_ifs with e; swap; /-> e : ¬m = n  ⊢ 0 ≤ c m * ((E + 10 * ε) * 0 - 0 - 0) * c n -/ simp
  --> e : m = n
  --> ⊢ 0 ≤ c m * (((E + 10 * ε) * ∑ k, ∫ (x : Config 9), piece k (g m) (core A B k) x ^ 2) - ∑ k, states.energy (piece k (g m) (core A B k)) - …) * c n
  have := sum_le_sum (s := univ) fun k _ => piece_energy k (tg m) (hc k).1 e0 (hc k).2 (by rw [ng, kg]; exact kin.le) fun y z a b j => by
    --> k : Fin 9;  x✝ : k ∈ univ;  y : Space;  z : Config 8;  a : g m y ≠ 0;  b : core A B k z ≠ 0
    --> j : Fin 8  ⊢ 1 / ‖y - z j‖ ≤ ε
    have : 0 ≤ 3 * S * m := by positivity
    have : 1 / ε ≤ ‖y - z j‖ := by linarith [norm_sub_norm_le y (z j), hR k z b j, (sg a).1]
    exact (one_div_le e0 (ie.trans_le this)).1 this
  --> this : ∑ i, states.energy (piece i (g m) (core A B i)) ≤ ∑ i, (E + 9 * ε) * ∫ (x : Config 9), piece i (g m) (core A B i) x ^ 2
  rw [← mul_sum, nn] at this
  --> this : … ≤ (E + 9 * ε) * ((∫ (y : Space), f y ^ 2) * ∑ k, ∫ (z : Config 8), core A B k z ^ 2)
  rw [nn, ← e, mul_right_comm]; /-> ⊢ 0 ≤ c m * c m * ((E + 10 * ε) * … - ∑ k, states.energy (piece k (g m) (core A B k)) - ε * ((∫ (y : Space), f y ^ 2) * ∑ k, ∫ (z : Config 8), core A B k z ^ 2)) -/ exact mul_nonneg (mul_self_nonneg _) (by linarith)

theorem level_le_singlet (hA : Test A) (pA : Pauli 4 A) (sA : PureSpin 4 A) {E : ℝ} (e : M8.energy A < E * ∫ z, A z ^ 2) : states.level 99 ≤ E := by
  have z : rz 4 A = 0 := funext fun x => sub_eq_zero.2 (sA 4 le_rfl x)
  have e0 : M8.energy 0 = 0 := by simpa using Energy.energy_smul (S := M8) (ψ := A) 0
  exact level_le_core hA (z ▸ Test.zero) pA (by rintro rfl; simp [e0] at e) (by rw [z]; simp [rz]) e.le (by simp [z, e0])

theorem level_le_ground {L : ℝ} (hL : AtLeast (molecule 8 6 nuclei) L) (lt : M8.groundEnergy < L) : states.level 99 ≤ M8.groundEnergy := by
  refine (min_le_iff.1 ((regular_molecule 8 4 nuclei).le_groundEnergy_iff_states (E := min L (states.level 99)) |>.2 fun φ h => ?_)).resolve_left lt.not_ge
  --> φ : (Fin 8 → Space) → ℝ;  h : (molecule 8 4 nuclei).IsState φ
  --> ⊢ min L (states.level 99) ≤ (molecule 8 4 nuclei).energy φ
  obtain ⟨S, hS, A, mA, pA, nz⟩ := eigenspace h
  --> S : Submodule ℝ (Config 8 → ℝ)
  --> hS : ∀ v ∈ S, Test v ∧ M8.energy v ≤ M8.energy φ * ∫ (x : Config 8), v x ^ 2 ∧ ∀ (σ : Equiv.Perm (Fin 8)), (fun x => v (x ∘ ⇑σ)) ∈ S
  --> A : Config 8 → ℝ;  mA : A ∈ S;  pA : Pauli 4 A;  nz : A ≠ 0
  have m (k) {A} (mA : A ∈ S) : rz k A ∈ S := by
    convert sub_mem mA (sum_mem (t := univ.filter fun i : Fin 8 => i.val < k.val) fun i _ => (hS A mA).2.2 (Equiv.swap i k))
    --> ⊢ rz k A = A - ∑ c with ↑c < ↑k, fun x => A (x ∘ ⇑(Equiv.swap c k))
    ext; /-> x✝ : Config 8  ⊢ rz k A x✝ = (A - ∑ c with ↑c < ↑k, fun x => A (x ∘ ⇑(Equiv.swap c k))) x✝ -/ simp [rz]
  have mB := m 4 mA; have C := hS _ (m 5 mB)
  --> mB : rz 4 A ∈ S
  --> C : Test (rz 5 (rz 4 A)) ∧ M8.energy (rz 5 (rz 4 A)) ≤ M8.energy φ * ∫ (x : Config 8), rz 5 (rz 4 A) x ^ 2 ∧ ∀ (σ : Equiv.Perm (Fin 8)), (fun x => rz 5 (rz 4 A) (x ∘ ⇑σ)) ∈ S
  by_cases! z : ∀ x, rz 5 (rz 4 A) x = 0
  --> z : ∀ (x : Config 8), rz 5 (rz 4 A) x = 0
  · exact min_le_of_right_le (level_le_core (hS A mA).1 (hS _ mB).1 pA nz z (hS A mA).2.1 (hS _ mB).2.1)
  --> z : ∃ x, rz 5 (rz 4 A) x ≠ 0
  · obtain ⟨x, hx⟩ := z
    --> x : Config 8;  hx : rz 5 (rz 4 A) x ≠ 0
    exact min_le_of_left_le (le_of_mul_le_mul_right ((hL _ C.1 (pauli_rz5 (pauli_rz4 pA))).trans C.2.1) (Energy.norm_pos C.1 hx))

end HN
end
end

-- Module Fin
def Fin.Facts : Prop :=
  ((((Numerics.«ciE» / Numerics.«ciNorm»)) < (0 : ℝ)) ∧ ((Numerics.«ciE» < ((-(56.659524 : ℝ)) * Numerics.«ciNorm»)) ∧ (((-(57.588391 : ℝ)) < ((Numerics.«loE» (0 : ℕ)))) ∧ (((-(56.799606 : ℝ)) < ((Numerics.«loE» (1 : ℕ)))) ∧ ((Numerics.«loE» (0 : ℕ)) < (0 : ℝ)))))) ∧
  True
section
namespace HN
open QM Numerics

theorem bounds (h : LowFacts) (hb : UBas.Facts) (hc : _root_.Cid.Facts) (hf : _root_.Fin.Facts) : (-0.140082) ≤ quantity ∧ quantity < 0.928867 := by
  obtain ⟨-, u, l9, l8, neg⟩ := hf.1
  --> u : ciE < -56.659524 * ciNorm;  l9 : -57.588391 < loE 0;  l8 : -56.799606 < loE 1;  neg : loE 0 < 0
  obtain ⟨φ, t, p, s, e⟩ := Cid.upper hb hc.1 u
  --> φ : Config 8 → ℝ;  t : Test φ;  p : Pauli 4 φ;  s : PureSpin 4 φ
  --> e : (molecule 8 4 nuclei).energy φ < -56.659524 * ∫ (x : Config 8), φ x ^ 2
  have g := (regular_molecule 8 4 nuclei).groundEnergy_lt (t.admits p) e
  --> g : (molecule 8 4 nuclei).groundEnergy < -56.659524
  have a := level_ge h neg.le
  --> a : loE 0 ≤ states.level 99
  have b := level_le_singlet t p s e
  --> b : states.level 99 ≤ -56.659524
  unfold quantity
  --> ⊢ -0.140082 ≤ (molecule 8 4 nuclei).groundEnergy - states.level 99 ∧ (molecule 8 4 nuclei).groundEnergy - states.level 99 < 0.928867
  refine ⟨?_, by linarith⟩
  --> ⊢ -0.140082 ≤ (molecule 8 4 nuclei).groundEnergy - states.level 99
  rcases lt_or_ge M8.groundEnergy (loE 1) with c | c
  --> c : M8.groundEnergy < loE 1
  · linarith [level_le_ground (quintet_ge h) c]
  --> c : loE 1 ≤ M8.groundEnergy
  · linarith

end HN
end

-- Module Main
theorem Facts.Kern (h : _root_.Facts) : Kern.Facts :=
  ⟨h.1, h.2.1, h.2.2.1, h.2.2.2.1, trivial⟩
theorem Facts.Count (h : _root_.Facts) : Count.Facts :=
  ⟨h.2.2.2.2.1, h.2.2.2.2.2.1, h.2.2.2.2.2.2.1, trivial⟩
theorem Facts.One (h : _root_.Facts) : One.Facts :=
  ⟨h.2.2.2.2.2.2.2.1, h.2.2.2.2.2.2.2.2.1, h.2.2.2.2.2.2.2.2.2.1, trivial⟩
theorem Facts.Act (h : _root_.Facts) : Act.Facts := …  -- left out, as it's much like another proof
theorem Facts.PBas (h : _root_.Facts) : PBas.Facts :=
  ⟨h.2.2.2.2.2.2.2.2.2.2.2.2.2.2.2.1, h.2.2.2.2.2.2.2.2.2.2.2.2.2.2.2.2.1, h.2.2.2.2.2.2.2.2.2.2.2.2.2.2.2.2.2.1, h.2.2.2.2.2.2.2.2.2.2.2.2.2.2.2.2.2.2.1, trivial⟩
theorem Facts.Sos (h : _root_.Facts) : Sos.Facts :=
  ⟨h.2.2.2.2.2.2.2.2.2.2.2.2.2.2.2.2.2.2.2.1, h.2.2.2.2.2.2.2.2.2.2.2.2.2.2.2.2.2.2.2.2.1, trivial⟩
theorem Facts.Gem (h : _root_.Facts) : Gem.Facts :=
  ⟨h.2.2.2.2.2.2.2.2.2.2.2.2.2.2.2.2.2.2.2.2.2.1, trivial⟩
theorem Facts.Baz (h : _root_.Facts) : Baz.Facts := …  -- left out, as it's much like another proof
theorem Facts.Low (h : _root_.Facts) : Low.Facts :=
  ⟨h.2.2.2.2.2.2.2.2.2.2.2.2.2.2.2.2.2.2.2.2.2.2.2.2.2.2.2.1, h.2.2.2.2.2.2.2.2.2.2.2.2.2.2.2.2.2.2.2.2.2.2.2.2.2.2.2.2.1, h.2.2.2.2.2.2.2.2.2.2.2.2.2.2.2.2.2.2.2.2.2.2.2.2.2.2.2.2.2.1, h.2.2.2.2.2.2.2.2.2.2.2.2.2.2.2.2.2.2.2.2.2.2.2.2.2.2.2.2.2.2.1, trivial⟩
theorem Facts.UBas (h : _root_.Facts) : UBas.Facts := …  -- left out, as it's much like another proof
theorem Facts.Cid (h : _root_.Facts) : Cid.Facts :=
  ⟨h.2.2.2.2.2.2.2.2.2.2.2.2.2.2.2.2.2.2.2.2.2.2.2.2.2.2.2.2.2.2.2.2.2.2.2.1, trivial⟩
theorem Facts.Fin (h : _root_.Facts) : Fin.Facts :=
  ⟨h.2.2.2.2.2.2.2.2.2.2.2.2.2.2.2.2.2.2.2.2.2.2.2.2.2.2.2.2.2.2.2.2.2.2.2.2.1, trivial⟩
section
theorem main : Facts → Claim (-0.140082) ∧ ¬Claim (0.928867) := fun h =>
  have b := HN.bounds ⟨h.Kern, h.Count, h.One, h.PBas, h.Act, h.Sos, h.Gem, h.Baz, h.Low⟩ h.UBas h.Cid h.Fin
  ⟨b.1, b.2.not_ge⟩
end
```
